# Jamming coverage of 2 by 2 tiles placed at random: bounds proved in Lean

## Problem

Tiles of size 2 by 2 are placed on the square lattice by random sequential adsorption. The L² possible positions of a tile's corner are tried once each, in a uniformly random order, and a tile is placed whenever it overlaps no earlier one. The number is the fraction of the plane that is covered in the end: the limit of 4 times the expected number of tiles, divided by L².

## Result

The exact value is between 0.74793215124961 and 0.74793215125985. The gap is 1.4e-11 of its size. This result is probabilistic: some of the numerical facts use random numbers, and the proof shows that the chance of a false bound passing is at most 10⁻⁹.

## The claim in Lean 4

```lean
import Mathlib

namespace Problem

noncomputable section

abbrev Site (L : ℕ) := Fin L × Fin L

/-- Adds a tile with corner `x` to those with corners in `S`, if it fits. -/
def place {L : ℕ} (S : Finset (Site L)) (x : Site L) : Finset (Site L) :=
  if ∀ y ∈ S, 2 ≤ Nat.dist x.1 y.1 ∨ 2 ≤ Nat.dist x.2 y.2 then insert x S else S

def meanTiles (L : ℕ) : ℝ :=
  (∑ order : Fin (L * L) ≃ Site L, (((List.ofFn order).foldl place ∅).card : ℝ)) / (L * L).factorial

end

end Problem

noncomputable def value : ℝ :=
  Filter.limsup (fun L : ℕ => 4 * Problem.meanTiles L / (L : ℝ) ^ 2) Filter.atTop

def Lower (b : ℝ) : Prop := b ≤ value

def Upper (b : ℝ) : Prop := value ≤ b
```

## Numerical facts for the lower bound

The proof assumes some finite numerical facts, as the proposition `Facts`, with their definitions in the namespace `Numerics`. They were checked in ball arithmetic by a generated program, which isn't shown.

Some assertions are random. `Passes d` says that those hold for a draw `d` of independent uniform numbers, whose law is `Chance.law`. Of them, `Facts` says only that they hold with probability above 10⁻⁹.

## Proof for the lower bound

Comments that start with `-->` or `/->` are Lean's own output: what is new in the first goal and its hypotheses before the next tactic, apart from very long entries. In them, … is a subterm that hasn't changed since that goal or hypothesis was last shown.

```lean
-- Left out here: 14 repetitive declarations (rule_entry, flip_x, flip_y, …, occ_is).
section
namespace Engine
open Finset Numerics

theorem sum_lt_two_pow (p : ℕ → Prop) [DecidablePred p] (n : ℕ) :
    (∑ j ∈ range n, if p j then 2 ^ j else 0) < 2 ^ n := by
  induction n with
  --> ⊢ (∑ j ∈ range 0, if p j then 2 ^ j else 0) < 2 ^ 0
  | zero => simp
  --> ih : (∑ j ∈ range n, if p j then 2 ^ j else 0) < 2 ^ n
  --> ⊢ (∑ j ∈ range (n + 1), if p j then 2 ^ j else 0) < 2 ^ (n + 1)
  | succ n ih => rw [sum_range_succ]; /-> ⊢ ((∑ x ∈ range n, if p x then 2 ^ x else 0) + if p n then 2 ^ n else 0) < 2 ^ (n + 1) -/ split <;> omega

theorem testBit_sum (p : ℕ → Prop) [DecidablePred p] (n i : ℕ) :
    (∑ j ∈ range n, if p j then 2 ^ j else 0).testBit i ↔ i < n ∧ p i := by
  induction n with
  --> ⊢ (∑ j ∈ range 0, if p j then 2 ^ j else 0).testBit i = true ↔ i < 0 ∧ p i
  | zero => simp
  | succ n ih =>
    --> ih : (∑ j ∈ range n, if p j then 2 ^ j else 0).testBit i = true ↔ i < n ∧ p i
    --> ⊢ (∑ j ∈ range (n + 1), if p j then 2 ^ j else 0).testBit i = true ↔ i < n + 1 ∧ p i
    rw [sum_range_succ_comm]
    --> ⊢ ((if p n then 2 ^ n else 0) + ∑ x ∈ range n, if p x then 2 ^ x else 0).testBit i = true ↔ i < n + 1 ∧ p i
    split
    --> h✝ : p n  ⊢ (2 ^ n + ∑ x ∈ range n, if p x then 2 ^ x else 0).testBit i = true ↔ i < n + 1 ∧ p i
    · rw [← mul_one (2 ^ n), Nat.two_pow_add_eq_or_of_lt (sum_lt_two_pow p n)]
      --> ⊢ (2 ^ n * 1 ||| ∑ j ∈ range n, if p j then 2 ^ j else 0).testBit i = true ↔ i < n + 1 ∧ p i
      simp only [mul_one, Nat.testBit_or, Nat.testBit_two_pow, Bool.or_eq_true, ih]
      --> ⊢ decide (n = i) = true ∨ i < n ∧ p i ↔ i < n + 1 ∧ p i
      grind
    --> h✝ : ¬p n  ⊢ (0 + ∑ x ∈ range n, if p x then 2 ^ x else 0).testBit i = true ↔ i < n + 1 ∧ p i
    · rw [zero_add, ih]
      --> ⊢ i < n ∧ p i ↔ i < n + 1 ∧ p i
      grind

theorem sum_testBit (z n : ℕ) : (∑ j ∈ range n, if z.testBit j then 2 ^ j else 0) = z % 2 ^ n :=
  Nat.eq_of_testBit_eq fun i => Bool.eq_iff_iff.2 (by simp [testBit_sum])

theorem testBit_digits (f : ℕ → ℕ) (n i : ℕ) :
    (∑ j ∈ range n, f j % 2 * 2 ^ j).testBit i ↔ i < n ∧ (f i).testBit 0 := by
  rw [← testBit_sum fun i => (f i).testBit 0]
  --> ⊢ … ↔ (∑ j ∈ range n, if (f j).testBit 0 = true then 2 ^ j else 0).testBit i = true
  congr! 3 with j
  --> j : ℕ;  a✝ : j ∈ range n  ⊢ f j % 2 * 2 ^ j = if (f j).testBit 0 = true then 2 ^ j else 0
  obtain h | h := Nat.mod_two_eq_zero_or_one (f j) <;> simp [h]

theorem add_eq_or {a b : ℕ} (h : ∀ i, a.testBit i → ¬b.testBit i) : a + b = a ||| b := by
  have := @Nat.lt_two_pow_self (a + b + (a ||| b))
  --> this : a + b + (a ||| b) < 2 ^ (a + b + (a ||| b))
  generalize hn : a + b + (a ||| b) = n at this
  --> n : ℕ;  hn : a + b + (a ||| b) = n;  this : n < 2 ^ n
  have e {z} (h : z < 2 ^ n) := (sum_testBit z n).trans (Nat.mod_eq_of_lt h)
  --> e : ∀ {z : ℕ}, z < 2 ^ n → (∑ j ∈ range n, if z.testBit j = true then 2 ^ j else 0) = z
  rw [← e (z := a ||| b) (by omega)]
  --> ⊢ a + b = ∑ j ∈ range n, if (a ||| b).testBit j = true then 2 ^ j else 0
  conv_lhs => rw [← e (z := a) (by omega), ← e (z := b) (by omega), ← sum_add_distrib]
  --> ⊢ ∑ x ∈ range n, ((if a.testBit x = true then 2 ^ x else 0) + if b.testBit x = true then 2 ^ x else 0) = …
  refine sum_congr rfl fun i _ => ?_
  --> i : ℕ;  x✝ : i ∈ range n
  --> ⊢ ((if a.testBit i = true then 2 ^ i else 0) + if b.testBit i = true then 2 ^ i else 0) = if (a ||| b).testBit i = true then 2 ^ i else 0
  by_cases ha : a.testBit i <;> simp [ha, h]

noncomputable def tree (f : ℕ → ℕ) : ℕ → ℕ → ℕ
  | 0, i => f (2 ^ i)
  | n + 1, i => plus (tree f n i) (tree f n (i + 2 ^ n))

theorem tree_eq (p : ℕ → Prop) [DecidablePred p] (n i : ℕ) (h : i + 2 ^ n ≤ 64) :
    (∑ j ∈ range i, if p (2 ^ j) then 2 ^ j else 0) + tree (fun c => if p c then c else 0) n i =
      ∑ j ∈ range (i + 2 ^ n), if p (2 ^ j) then 2 ^ j else 0 := by
  induction n generalizing i with
  --> h : i + 2 ^ 0 ≤ 64
  --> ⊢ … + tree (fun c => if p c then c else 0) 0 i = ∑ j ∈ range (i + 2 ^ 0), if p (2 ^ j) then 2 ^ j else 0
  | zero => exact (sum_range_succ ..).symm
  | succ n ih =>
    --> ih : ∀ (i : ℕ), i + 2 ^ n ≤ 64 → (∑ j ∈ range i, if p (2 ^ j) then 2 ^ j else 0) + tree (fun c => if p c then c else 0) n i = ∑ j ∈ range (i + 2 ^ n), if p (2 ^ j) then 2 ^ j else 0
    --> h : i + 2 ^ (n + 1) ≤ 64
    --> ⊢ … + tree (fun c => if p c then c else 0) (n + 1) i = ∑ j ∈ range (i + 2 ^ (n + 1)), if p (2 ^ j) then 2 ^ j else 0
    rw [pow_succ, mul_two, ← add_assoc] at h ⊢
    --> h : i + 2 ^ n + 2 ^ n ≤ 64  ⊢ … = ∑ j ∈ range (i + 2 ^ n + 2 ^ n), if p (2 ^ j) then 2 ^ j else 0
    have h1 := ih i (le_self_add.trans h)
    --> h1 : (∑ j ∈ range i, if p (2 ^ j) then 2 ^ j else 0) + tree (fun c => if p c then c else 0) n i = ∑ j ∈ range (i + 2 ^ n), if p (2 ^ j) then 2 ^ j else 0
    have h2 := ih _ h
    --> h2 : (∑ j ∈ range (i + 2 ^ n), if p (2 ^ j) then 2 ^ j else 0) + tree (fun c => if p c then c else 0) n (i + 2 ^ n) = ∑ j ∈ range (i + 2 ^ n + 2 ^ n), if p (2 ^ j) then 2 ^ j else 0
    have h3 := (sum_lt_two_pow (fun j => p (2 ^ j)) _).trans_le (Nat.pow_le_pow_right two_pos h)
    --> h3 : (∑ j ∈ range (i + 2 ^ n + 2 ^ n), if p (2 ^ j) then 2 ^ j else 0) < 2 ^ 64
    rw [tree, plus]
    --> ⊢ … + (18446744073709551615 - (18446744073709551615 - tree (fun c => if p c then c else 0) n i - tree (fun c => if p c then c else 0) n (i + 2 ^ n))) = …
    omega

theorem unbounded_eq (p : ℕ → Prop) [DecidablePred p] {x y z w : ℕ} (hp : ∀ j, p (2 ^ j) ↔ z.testBit j)
    (hz : ∀ n, x < 2 ^ n → y < 2 ^ n → z < 2 ^ n) (h : w = z % 2 ^ 64) :
    (if x ≤ 2 ^ 64 - 1 ∧ y ≤ 2 ^ 64 - 1 then w else ∑ j ∈ range (x + y), if p (2 ^ j) then 2 ^ j else 0) = z := by
  simp only [h, hp, sum_testBit]
  --> ⊢ (if x ≤ 2 ^ 64 - 1 ∧ y ≤ 2 ^ 64 - 1 then z % 2 ^ 64 else z % 2 ^ (x + y)) = z
  have := @Nat.lt_two_pow_self (x + y)
  --> this : x + y < 2 ^ (x + y)
  split <;> exact Nat.mod_eq_of_lt (hz _ (by omega) (by omega))

theorem band_eq (x y : ℕ) : band x y = x &&& y := by
  have hp j : x / 2 ^ j % 2 * (y / 2 ^ j % 2) = 1 ↔ (x &&& y).testBit j := by simp [← Nat.toNat_testBit]
  have h := tree_eq (fun c => x / c % 2 * (y / c % 2) = 1) 6 0 le_rfl
  --> h : (∑ j ∈ range 0, if x / 2 ^ j % 2 * (y / 2 ^ j % 2) = 1 then 2 ^ j else 0) + tree (fun c => if x / c % 2 * (y / c % 2) = 1 then c else 0) 6 0 = ∑ j ∈ range (0 + 2 ^ 6), if x / 2 ^ j % 2 * (y / 2 ^ j % 2) = 1 then 2 ^ j else 0
  simp only [sum_range_zero, zero_add, hp, sum_testBit] at h
  --> h : tree (fun c => if x / c % 2 * (y / c % 2) = 1 then c else 0) 6 0 = (x &&& y) % 2 ^ 2 ^ 6
  refine unbounded_eq (fun c => x / c % 2 * (y / c % 2) = 1) hp (fun _ _ => Nat.and_lt_two_pow _) (.trans ?_ h)
  --> ⊢ band64 x y = tree (fun c => if x / c % 2 * (y / c % 2) = 1 then c else 0) 6 0
  simp only [band64, tree, Nat.reducePow, Nat.reduceAdd]

theorem w_add_eq {a b : ℕ} (h : a + b < 2 ^ 64) : w_add a b = a + b := by
  simp only [w_add, w_add_, w_sub, w_neg, w_neg_]
  --> ⊢ (if a < if b = 0 then 0 else 18446744073709551615 - (b - 1) then if (if b = 0 then 0 else 18446744073709551615 - (b - 1)) - a = 0 then 0 else 18446744073709551615 - ((if b = 0 then 0 else 18446744073709551615 - (b - 1)) - a - 1) else a - if b = 0 then 0 else 18446744073709551615 - (b - 1)) = a + b
  split_ifs <;> omega

/-- `f` is xor modulo `2 ^ k`, and `g` shifts by `k`. -/
def Stage (k : ℕ) (f : ℕ → ℕ → ℕ) (g : ℕ → ℕ) : Prop :=
  (∀ a b, f a b = (a ^^^ b) % 2 ^ k) ∧ ∀ a, 2 ^ k * a < 2 ^ 64 → g a = 2 ^ k * a

theorem stage_one : Stage 1 bxor1 w_shl1 := by
  refine ⟨fun a b => ?_, fun a h => (w_add_eq (a := a) (b := a) (by omega)).trans (by omega)⟩
  --> a b : ℕ  ⊢ bxor1 a b = (a ^^^ b) % 2 ^ 1
  rw [Nat.xor_mod_two_pow]
  --> ⊢ bxor1 a b = a % 2 ^ 1 ^^^ b % 2 ^ 1
  exact (by decide +kernel : ∀ a < 2, ∀ b < 2, w_differ a b = a ^^^ b) (a % 2) (by omega) (b % 2) (by omega)

theorem Stage.double {k f g} (h : Stage k f g) (c : ℕ) (f' : ℕ → ℕ → ℕ) (g' : ℕ → ℕ) (hc : c = 2 ^ k ∧ c * c ≤ 2 ^ 64 := by decide)
    (hf : ∀ a b, f' a b = w_add (f a b) (g (f (a / c) (b / c))) := by exact fun _ _ => rfl) (hg : ∀ a, g' a = g (g a) := by exact fun _ => rfl) :
    Stage (k + k) f' g' := by
  obtain ⟨rfl, hc⟩ := hc
  --> hf : ∀ (a b : ℕ), f' a b = w_add (f a b) (g (f (a / 2 ^ k) (b / 2 ^ k)));  hc : 2 ^ k * 2 ^ k ≤ 2 ^ 64
  simp only [Stage, pow_add, mul_assoc, hf, hg, h.1, ← Nat.xor_div_two_pow]
  --> ⊢ (∀ (a b : ℕ), w_add ((a ^^^ b) % 2 ^ k) (g ((a ^^^ b) / 2 ^ k % 2 ^ k)) = (a ^^^ b) % (2 ^ k * 2 ^ k)) ∧ ∀ (a : ℕ), 2 ^ k * (2 ^ k * a) < 2 ^ 64 → g (g a) = 2 ^ k * (2 ^ k * a)
  refine ⟨fun a b => ?_, fun a ha => ?_⟩
  --> a b : ℕ  ⊢ w_add ((a ^^^ b) % 2 ^ k) (g ((a ^^^ b) / 2 ^ k % 2 ^ k)) = (a ^^^ b) % (2 ^ k * 2 ^ k)
  · have := (Nat.mod_lt (a ^^^ b) (by positivity)).trans_le hc
    --> this : (a ^^^ b) % (2 ^ k * 2 ^ k) < 2 ^ 64
    rw [Nat.mod_mul] at this ⊢
    --> this : (a ^^^ b) % 2 ^ k + 2 ^ k * ((a ^^^ b) / 2 ^ k % 2 ^ k) < 2 ^ 64
    --> ⊢ … = (a ^^^ b) % 2 ^ k + 2 ^ k * ((a ^^^ b) / 2 ^ k % 2 ^ k)
    rw [h.2 _ (le_add_self.trans_lt this), w_add_eq this]
  --> a : ℕ;  ha : 2 ^ k * (2 ^ k * a) < 2 ^ 64
  · rw [h.2 a ((Nat.le_mul_of_pos_left _ k.two_pow_pos).trans_lt ha), h.2 _ ha]

theorem bxor_eq (x y : ℕ) : bxor x y = x ^^^ y := by
  have h := stage_one |>.double 2 bxor2 w_shl2 |>.double 4 bxor4 w_shl4 |>.double 16 bxor8 w_shl8 |>.double 256 bxor16 w_shl16
    |>.double 65536 bxor32 w_shl32 |>.double 4294967296 bxor64 fun a => w_shl32 (w_shl32 a)
  --> h : Stage (1 + 1 + (1 + 1) + (1 + 1 + (1 + 1)) + (1 + 1 + (1 + 1) + (1 + 1 + (1 + 1))) + (1 + 1 + (1 + 1) + (1 + 1 + (1 + 1)) + (1 + 1 + (1 + 1) + (1 + 1 + (1 + 1)))) + (1 + 1 + (1 + 1) + (1 + 1 + (1 + 1)) + (1 + 1 + (1 + 1) + (1 + 1 + (1 + 1))) + (1 + 1 + (1 + 1) + (1 + 1 + (1 + 1)) + (1 + 1 + (1 + 1) + (1 + 1 + (1 + 1)))))) bxor64 fun a => w_shl32 (w_shl32 a)
  refine unbounded_eq (fun c => x / c % 2 ≠ y / c % 2) (fun j => ?_) (fun _ => Nat.xor_lt_two_pow) (h.1 x y)
  --> j : ℕ  ⊢ x / 2 ^ j % 2 ≠ y / 2 ^ j % 2 ↔ (x ^^^ y).testBit j = true
  simp only [← Nat.toNat_testBit, Nat.testBit_xor]
  --> ⊢ (x.testBit j).toNat ≠ (y.testBit j).toNat ↔ (x.testBit j ^^ y.testBit j) = true
  cases x.testBit j <;> cases y.testBit j <;> decide

/-- Proves `f x = x &&& m`, for a function made by `masked`. -/
macro "unmask" f:ident : tactic => `(tactic| (
  simp only [$f:ident, w_low, bxor_eq, $(Lean.mkIdent `Engine.two64_eq):ident, ← Nat.and_two_pow_sub_one_eq_mod, Nat.zero_xor, ← Nat.and_xor_distrib_left]
  exact congrArg _ (by decide +kernel)))

/-- The complement of a word. -/
theorem testBit_max_sub {x : ℕ} (h : x < 2 ^ 64) (i : ℕ) :
    (18446744073709551615 - x).testBit i = (i < 64 && !x.testBit i) := by
  simp [← Nat.testBit_two_pow_sub_succ h]

theorem lt_of_testBit {x n i : ℕ} (h : x < 2 ^ n) (hi : x.testBit i) : i < n :=
  (Nat.pow_lt_pow_iff_right one_lt_two).1 ((Nat.ge_two_pow_of_testBit hi).trans_lt h)

theorem bor_eq (x y : ℕ) : bor x y = x ||| y := by
  refine Nat.eq_of_testBit_eq fun i => ?_
  --> i : ℕ  ⊢ (bor x y).testBit i = (x ||| y).testBit i
  unfold bor
  --> ⊢ (if x ≤ 18446744073709551615 ∧ y ≤ 18446744073709551615 then 18446744073709551615 - band64 (18446744073709551615 - x) (18446744073709551615 - y) else bxor (bxor x y) (band x y)).testBit i = (x ||| y).testBit i
  split
  --> h✝ : x ≤ 18446744073709551615 ∧ y ≤ 18446744073709551615
  --> ⊢ (18446744073709551615 - …).testBit i = (x ||| y).testBit i
  · have h := band_eq (18446744073709551615 - x) (18446744073709551615 - y)
    --> h : band (18446744073709551615 - x) (18446744073709551615 - y) = 18446744073709551615 - x &&& 18446744073709551615 - y
    have hx : x < 2 ^ 64 := by omega
    have hy : y < 2 ^ 64 := by omega
    rw [band, if_pos (by omega)] at h
    --> h : band64 (18446744073709551615 - x) (18446744073709551615 - y) = …
    rw [h, testBit_max_sub (Nat.and_lt_two_pow _ (by omega)), Nat.testBit_and, testBit_max_sub hx, testBit_max_sub hy]
    --> ⊢ (decide (i < 64) && !(decide (i < 64) && !x.testBit i && (decide (i < 64) && !y.testBit i))) = (x ||| y).testBit i
    have := @lt_of_testBit _ _ i hx
    --> this : x.testBit i = true → i < 64
    have := @lt_of_testBit _ _ i hy
    --> this : y.testBit i = true → i < 64
    clear h
    grind only [Nat.testBit_or]
  --> h✝ : ¬(x ≤ 18446744073709551615 ∧ y ≤ 18446744073709551615)
  --> ⊢ (bxor (bxor x y) (band x y)).testBit i = (x ||| y).testBit i
  · simp only [band_eq, bxor_eq, Nat.testBit_xor, Nat.testBit_and, Nat.testBit_or]
    --> ⊢ (x.testBit i ^^ y.testBit i ^^ x.testBit i && y.testBit i) = (x.testBit i || y.testBit i)
    cases x.testBit i <;> cases y.testBit i <;> rfl

theorem two64_eq (k : ℕ) : two64 k = 2 ^ (k % 64) :=
  (by decide +kernel : ∀ k < 64, two64_ k = 2 ^ k) _ (by omega)

theorem two_eq (k : ℕ) : two k = 2 ^ k :=
  ite_eq_right_iff.2 fun h => by rw [two64_eq, Nat.mod_eq_of_lt h]

theorem bit_eq (x i : ℕ) : bit x i = (x.testBit i).toNat := by rw [bit, two_eq, Nat.toNat_testBit]

theorem pop8_eq (x : ℕ) : pop8 x = ∑ i ∈ range 8, if x.testBit i then 1 else 0 := by
  refine ((by decide +kernel : ∀ k < 256, pop8_ k = ∑ i ∈ range 8, if k.testBit i then 1 else 0)
    (x % 2 ^ 8) (Nat.mod_lt x (Nat.two_pow_pos 8))).trans (sum_congr rfl fun i hi => ?_)
  --> i : ℕ;  hi : i ∈ range 8
  --> ⊢ (if (x % 2 ^ 8).testBit i = true then 1 else 0) = if x.testBit i = true then 1 else 0
  simp only [Nat.testBit_mod_two_pow, mem_range.1 hi, decide_true, Bool.true_and]

theorem pop_eq (x : ℕ) : pop x = #{i ∈ range 64 | x.testBit i} := by
  have h n : #{i ∈ range (8 * n) | x.testBit i} = ∑ j ∈ range n, pop8 (x / 2 ^ (8 * j)) := by
    induction n with
    --> ⊢ #({i ∈ range (8 * 0) | x.testBit i = true}) = ∑ j ∈ range 0, pop8 (x / 2 ^ (8 * j))
    | zero => rfl
    | succ n ih =>
      --> ih : #({i ∈ range (8 * n) | x.testBit i = true}) = ∑ j ∈ range n, pop8 (x / 2 ^ (8 * j))
      --> ⊢ #({i ∈ range (8 * (n + 1)) | x.testBit i = true}) = ∑ j ∈ range (n + 1), pop8 (x / 2 ^ (8 * j))
      rw [sum_range_succ, ← ih, card_filter, card_filter, mul_add_one, sum_range_add, pop8_eq]
      --> ⊢ ((∑ x_1 ∈ range (8 * n), if x.testBit x_1 = true then 1 else 0) + ∑ x_1 ∈ range 8, if x.testBit (8 * n + x_1) = true then 1 else 0) = (∑ i ∈ range (8 * n), if x.testBit i = true then 1 else 0) + ∑ i ∈ range 8, if (x / 2 ^ (8 * n)).testBit i = true then 1 else 0
      simp only [Nat.testBit_div_two_pow, add_comm]
  simp [h 8, pop, sum_range_succ]

/-- For `simp only [bits]`. -/
theorem bits : (∀ x y, band x y = x &&& y) ∧ (∀ x y, bor x y = x ||| y) ∧ (∀ x y, bxor x y = x ^^^ y) ∧
    (∀ k, two k = 2 ^ k) ∧ (∀ k, two64 k = 2 ^ (k % 64)) ∧ (∀ x i, bit x i = (x.testBit i).toNat) ∧
    (∀ b : Bool, b.toNat = 1 ↔ b) ∧ ∀ (p : Prop) {_ : Decidable p}, (if p then 1 else 0) = 1 ↔ p :=
  ⟨band_eq, bor_eq, bxor_eq, two_eq, two64_eq, bit_eq, by decide, fun _ _ => by simp⟩

end Engine

end

section -- Engine.Word



/-! A word as an 8 by 8 board. -/

namespace Engine

open Finset Numerics

def Bit (w : ℕ) (n : ℤ) : Prop := 0 ≤ n ∧ w.testBit n.toNat

def Cell (w : ℕ) (i j : ℤ) : Prop := 0 ≤ i ∧ i < 8 ∧ Bit w (i + 8 * j)

variable {a b w m s t : ℕ} {i j n : ℤ}

theorem bit_cast {n : ℕ} : Bit w n ↔ w.testBit n := by simp [Bit]

theorem bit_mul : Bit (w * 2 ^ s) n ↔ Bit w (n - s) := by
  simp only [Bit, Nat.testBit_mul_two_pow, Int.toNat_sub']
  --> ⊢ 0 ≤ n ∧ (decide (s ≤ n.toNat) && w.testBit (n.toNat - s)) = true ↔ 0 ≤ n - ↑s ∧ w.testBit (n.toNat - s) = true
  grind only

theorem bit_div : Bit (w / 2 ^ s) n ↔ 0 ≤ n ∧ Bit w (n + s) := by
  refine and_congr_right fun h => ?_
  --> h : 0 ≤ n  ⊢ (w / 2 ^ s).testBit n.toNat = true ↔ Bit w (n + ↑s)
  lift n to ℕ using h
  --> n : ℕ  ⊢ (w / 2 ^ s).testBit (↑n).toNat = true ↔ Bit w (↑n + ↑s)
  rw [← Nat.cast_add, bit_cast, Int.toNat_natCast, Nat.testBit_div_two_pow]

theorem cell_iff : Cell w i j ↔ ∃ n : ℕ, w.testBit n ∧ i = n % 8 ∧ j = n / 8 :=
  ⟨fun ⟨_, _, _, h⟩ => ⟨_, h, by omega⟩, fun ⟨n, h, _⟩ => ⟨by omega, by omega, by convert bit_cast.2 h; /-> ⊢ i + 8 * j = ↑n -/ omega⟩⟩

theorem Cell.bounds (h : Cell w i j) : 0 ≤ i ∧ i < 8 ∧ 0 ≤ j := by
  obtain ⟨_, _, _, -⟩ := h
  --> left✝² : 0 ≤ i;  left✝¹ : i < 8;  left✝ : 0 ≤ i + 8 * j
  omega

theorem cell_zero : ¬Cell 0 i j := by simp [cell_iff]

theorem cell_and : Cell (a &&& b) i j ↔ Cell a i j ∧ Cell b i j := by grind only [Cell, Bit, Nat.testBit_and]

theorem cell_or : Cell (a ||| b) i j ↔ Cell a i j ∨ Cell b i j := by grind only [Cell, Bit, Nat.testBit_or]

theorem cell_xor : Cell (a ^^^ b) i j ↔ ¬(Cell a i j ↔ Cell b i j) := by
  simp only [Cell, Bit, Nat.testBit_xor]
  --> ⊢ 0 ≤ i ∧ i < 8 ∧ 0 ≤ i + 8 * j ∧ (a.testBit (i + 8 * j).toNat ^^ b.testBit (i + 8 * j).toNat) = true ↔ ¬(0 ≤ i ∧ i < 8 ∧ 0 ≤ i + 8 * j ∧ a.testBit (i + 8 * j).toNat = true ↔ 0 ≤ i ∧ i < 8 ∧ 0 ≤ i + 8 * j ∧ b.testBit (i + 8 * j).toNat = true)
  cases a.testBit _ <;> cases b.testBit _ <;> simp

/-- A shift is a translation, if nothing wraps around. -/
theorem cell_shift (h : a * 2 ^ s = b * 2 ^ t) (x y : ℤ) (e : t - s = x + 8 * y)
    (hb : ∀ i j, Cell b i j → 0 ≤ i + x ∧ i + x < 8) : Cell b i j ↔ Cell a (i + x) (j + y) := by
  have key : Bit b (i + 8 * j) ↔ Bit a (i + x + 8 * (j + y)) := by
    rw [← add_sub_cancel_right (i + 8 * j) t, ← bit_mul, ← h, bit_mul]
    --> ⊢ Bit a (i + 8 * j + ↑t - ↑s) ↔ Bit a (i + x + 8 * (j + y))
    exact iff_of_eq (congrArg _ (by omega))
  refine ⟨fun h => ⟨(hb i j h).1, (hb i j h).2, key.1 h.2.2⟩, fun ⟨_, _, h⟩ => ?_⟩
  --> x✝ : Cell a (i + x) (j + y);  left✝¹ : 0 ≤ i + x;  left✝ : i + x < 8;  h : Bit a (i + x + 8 * (j + y))
  --> ⊢ Cell b i j
  have := hb (i % 8) (j + i / 8) ⟨by omega, by omega, by convert key.2 h using 1; /-> ⊢ i % 8 + 8 * (j + i / 8) = i + 8 * j -/ omega⟩
  --> this : 0 ≤ i % 8 + x ∧ i % 8 + x < 8
  exact ⟨by omega, by omega, key.2 h⟩

theorem cell_mul (h : ∀ i j, Cell w i j → i + a < 8) : Cell (w * 2 ^ (a + 8 * b)) i j ↔ Cell w (i - a) (j - b) := by
  rw [cell_shift (s := 0) (mul_one (w * 2 ^ (a + 8 * b))) a b (by omega) fun i j c => ⟨by have := c.1; omega, h i j c⟩,
    sub_add_cancel, sub_add_cancel]

theorem cell_right (h : ∀ i j, Cell w i j → i + 1 < 8) (i j) : Cell (w * 2) i j ↔ Cell w (i + -1) j := by
  simpa [sub_eq_add_neg] using cell_mul (a := 1) (b := 0) h

theorem cell_left (h : ∀ j, ¬Cell w 0 j) (i j) : Cell (w / 2) i j ↔ Cell w (i + 1) j := by
  have h1 := h j
  --> h1 : ¬Cell w 0 j
  have h2 := h (j + 1)
  --> h2 : ¬Cell w 0 (j + 1)
  have h3 := @bit_div w 1 (i + 8 * j)
  --> h3 : Bit (w / 2 ^ 1) (i + 8 * j) ↔ 0 ≤ i + 8 * j ∧ Bit w (i + 8 * j + ↑1)
  have h4 : Bit w (i + 1 + 8 * j) → _ := And.left
  --> h4 : Bit w (i + 1 + 8 * j) → 0 ≤ i + 1 + 8 * j
  clear h
  grind only [Cell]

theorem cell_up : Cell (w * 256) i j ↔ Cell w i (j + -1) := by
  simpa [sub_eq_add_neg] using cell_mul (w := w) (a := 0) (b := 1) fun _ _ h => by simpa using h.2.1

theorem cell_down (h : 0 ≤ j) : Cell (w / 256) i j ↔ Cell w i (j + 1) := by
  have := @bit_div w 8 (i + 8 * j)
  --> this : Bit (w / 2 ^ 8) (i + 8 * j) ↔ 0 ≤ i + 8 * j ∧ Bit w (i + 8 * j + ↑8)
  grind only [Cell]

theorem Cell.of_mask (h : Cell w i j) (p : ℤ → ℤ → Prop) (hp : w < 2 ^ 64 ∧ ∀ n < 64, w.testBit n → p (n % 8) (n / 8)) :
    p i j := by
  obtain ⟨n, b, rfl, rfl⟩ := cell_iff.1 h
  --> n : ℕ;  b : w.testBit n = true;  h : Cell w (↑n % 8) (↑n / 8)  ⊢ p (↑n % 8) (↑n / 8)
  exact hp.2 n (lt_of_testBit hp.1 b) b

theorem Cell.no_wrap (h : Cell w i j) (hw : w < 2 ^ 64) (hs : s < 17) (e : w &&& wrapping s = 0) :
    8 ≤ i + s ∧ i + s < 16 := by
  obtain ⟨n, b, rfl, rfl⟩ := cell_iff.1 h
  --> n : ℕ;  b : w.testBit n = true;  h : Cell w (↑n % 8) (↑n / 8)  ⊢ 8 ≤ ↑n % 8 + ↑s ∧ ↑n % 8 + ↑s < 16
  have := (by decide +kernel : ∀ s < 17, ∀ n < 64, (wrapping s).testBit n = false → (n % 8 + s) / 8 = 1)
    s hs n (lt_of_testBit hw b) (by simpa [b] using congr(Nat.testBit $e n))
  --> this : (n % 8 + s) / 8 = 1
  omega

/-- `b` is the word `a` with its bits permuted. -/
def Moved (π : ℕ → ℕ) (a b : ℕ) : Prop := b < 2 ^ 64 ∧ ∀ n, b.testBit n = a.testBit (π n)

def swapped (m s n : ℕ) : ℕ := if m.testBit n then n + s else if (m * 2 ^ s).testBit n then n - s else n

theorem masks (w : ℕ) : mask1 w = w &&& 0x5555555555555555 ∧ mask2 w = w &&& 0x3333333333333333 ∧ mask4 w = w &&& 0x0f0f0f0f0f0f0f0f ∧
    mask8 w = w &&& 0x00ff00ff00ff00ff ∧ mask16 w = w &&& 0x0000ffff0000ffff ∧ mask32 w = w &&& 0xffffffff ∧
    mask7 w = w &&& 0x00aa00aa00aa00aa ∧ mask14 w = w &&& 0x0000cccc0000cccc ∧ mask28 w = w &&& 0xf0f0f0f0 := by
  and_intros <;> [unmask mask1; unmask mask2; unmask mask4; unmask mask8; unmask mask16;
    simp only [mask32, w_low, bits, ← Nat.and_two_pow_sub_one_eq_mod, Nat.zero_xor]; unmask mask7; unmask mask14; unmask mask28]

theorem div_and_mul : (w / 2 ^ s &&& m) * 2 ^ s = w &&& m * 2 ^ s := Nat.eq_of_testBit_eq fun n => by
  --> ⊢ ((w / 2 ^ s &&& m) * 2 ^ s).testBit n = (w &&& m * 2 ^ s).testBit n
  by_cases h : s ≤ n <;> simp [Nat.testBit_mul_two_pow, Nat.testBit_div_two_pow, h]

variable {π : ℕ → ℕ}

theorem Moved.swap (h : Moved π a w) (m s : ℕ) (hm : m &&& m * 2 ^ s = 0 ∧ m < 2 ^ 64 ∧ m * 2 ^ s < 2 ^ 64 := by decide) :
    Moved (π ∘ swapped m s) a
      ((w &&& m) * 2 ^ s + (w / 2 ^ s &&& m) + (w ^^^ (w &&& m) + (w / 2 ^ s &&& m) * 2 ^ s)) := by
  generalize hb : _ + (w ^^^ _) = b
  --> b : ℕ;  hb : (w &&& m) * 2 ^ s + (w / 2 ^ s &&& m) + (w ^^^ (w &&& m) + (w / 2 ^ s &&& m) * 2 ^ s) = b
  --> ⊢ Moved (π ∘ swapped m s) a b
  suffices key : ∀ n, b.testBit n = w.testBit (swapped m s n) by
    --> key : ∀ (n : ℕ), b.testBit n = w.testBit (swapped m s n)
    refine ⟨Nat.lt_pow_two_of_testBit _ fun n hn => ?_, fun n => (key n).trans (h.2 _)⟩
    --> n : ℕ;  hn : n ≥ 64  ⊢ b.testBit n = false
    have e {x} (h : x < 2 ^ 64) := Nat.testBit_lt_two_pow (h.trans_le (Nat.pow_le_pow_right two_pos hn))
    --> e : ∀ {x : ℕ}, x < 2 ^ 64 → x.testBit n = false
    simp [key, swapped, e h.1, e hm.2.1, e hm.2.2]
  have h0 n : ¬(m.testBit n ∧ (m * 2 ^ s).testBit n) := by simpa using congr(Nat.testBit $(hm.1) n)
  have h1 n : ((w &&& m) * 2 ^ s).testBit n = ((m * 2 ^ s).testBit n && w.testBit (n - s)) := by
    simp only [Nat.testBit_mul_two_pow, Nat.testBit_and]
    --> ⊢ (decide (s ≤ n) && (w.testBit (n - s) && m.testBit (n - s))) = (decide (s ≤ n) && m.testBit (n - s) && w.testBit (n - s))
    ac_rfl
  have h2 : (w / 2 ^ s &&& m) * 2 ^ s = w &&& m * 2 ^ s := div_and_mul
  rw [← hb, h2, add_eq_or (a := w &&& m), add_eq_or (a := _ * _), add_eq_or]
  --> ⊢ ∀ (n : ℕ), ((w &&& m) * 2 ^ s ||| w / 2 ^ s &&& m ||| w ^^^ (w &&& m ||| w &&& m * 2 ^ s)).testBit n = w.testBit (swapped m s n)
  all_goals
    intro n
    specialize h0 n
    simp only [Nat.testBit_or, Nat.testBit_xor, Nat.testBit_and, Nat.testBit_div_two_pow, h1, swapped]
    revert h0
    cases m.testBit n <;> cases (m * 2 ^ s).testBit n <;> simp

theorem Moved.swap_all (h : Moved π a w) (m s : ℕ)
    (hm : m &&& m * 2 ^ s = 0 ∧ m < 2 ^ 64 ∧ m * 2 ^ s < 2 ^ 64 := by decide) (e : m * 2 ^ s = 18446744073709551615 - m := by decide) :
    Moved (π ∘ swapped m s) a ((w &&& m) * 2 ^ s + (w / 2 ^ s &&& m)) := by
  have : w &&& (m ||| m * 2 ^ s) = w := Nat.eq_of_testBit_eq fun n => by
    --> n : ℕ  ⊢ (w &&& (m ||| m * 2 ^ s)).testBit n = w.testBit n
    rw [e, Nat.testBit_and, Nat.testBit_or, testBit_max_sub hm.2.1]
    --> ⊢ (w.testBit n && (m.testBit n || decide (n < 64) && !m.testBit n)) = w.testBit n
    by_cases b : w.testBit n <;> simp [b, lt_of_testBit h.1]
  have key := h.swap m s hm
  --> key : Moved (π ∘ swapped m s) a ((w &&& m) * 2 ^ s + (w / 2 ^ s &&& m) + (w ^^^ (w &&& m) + (w / 2 ^ s &&& m) * 2 ^ s))
  rwa [div_and_mul, add_eq_or (a := w &&& m), ← Nat.and_or_distrib_left, this, Nat.xor_self] at key
  --> key : Moved (π ∘ swapped m s) a ((w &&& m) * 2 ^ s + (w / 2 ^ s &&& m) + (w ^^^ (w &&& m) + (w &&& m * 2 ^ s)))
  --> ⊢ ∀ (i : ℕ), (w &&& m).testBit i = true → ¬(w &&& m * 2 ^ s).testBit i = true
  simp +contextual [e, testBit_max_sub hm.2.1]

theorem Moved.cell (h : Moved π a b) (ha : a < 2 ^ 64) (x y : ℤ → ℤ → ℤ)
    (e : ∀ n < 64, π n = x (n % 8) (n / 8) + 8 * y (n % 8) (n / 8) := by decide +kernel)
    (hs : ∀ i j, x i j / 8 = 0 ∧ y i j / 8 = 0 ↔ i / 8 = 0 ∧ j / 8 = 0 := by intros; omega) :
    b < 2 ^ 64 ∧ ∀ i j, Cell b i j ↔ Cell a (x i j) (y i j) := by
  refine ⟨h.1, fun i j => ?_⟩
  --> i j : ℤ
  have hc {w i j} (hw : w < 2 ^ 64) (c : Cell w i j) :=
    c.of_mask (fun i j => i / 8 = 0 ∧ j / 8 = 0) ⟨hw, fun _ _ _ => by omega⟩
  --> hc : ∀ {w : ℕ} {i j : ℤ}, w < 2 ^ 64 → Cell w i j → i / 8 = 0 ∧ j / 8 = 0
  by_cases hi : i / 8 = 0 ∧ j / 8 = 0
  --> hi : i / 8 = 0 ∧ j / 8 = 0
  · obtain ⟨n, hn, rfl, rfl⟩ : ∃ n : ℕ, n < 64 ∧ i = n % 8 ∧ j = n / 8 := ⟨(i + 8 * j).toNat, by omega⟩
    --> ⊢ Cell b (↑n % 8) (↑n / 8) ↔ Cell a (x (↑n % 8) (↑n / 8)) (y (↑n % 8) (↑n / 8))
    have := (hs _ _).2 hi
    --> this : x (↑n % 8) (↑n / 8) / 8 = 0 ∧ y (↑n % 8) (↑n / 8) / 8 = 0
    refine and_congr (by omega) (and_congr (by omega) ?_)
    --> ⊢ Bit b (↑n % 8 + 8 * (↑n / 8)) ↔ Bit a (x (↑n % 8) (↑n / 8) + 8 * y (↑n % 8) (↑n / 8))
    rw [← e n hn, Int.emod_add_mul_ediv, bit_cast, bit_cast, h.2]
  --> hi : ¬(i / 8 = 0 ∧ j / 8 = 0)
  · exact iff_of_false (mt (hc h.1) hi) (mt (hc ha) ((hs i j).not.2 hi))

theorem Moved.refl (h : w < 2 ^ 64) : Moved id w w := ⟨h, fun _ => rfl⟩

theorem cell_flip_x (h : w < 2 ^ 64) : flip_x w < 2 ^ 64 ∧ ∀ i j, Cell (flip_x w) i j ↔ Cell w (7 - i) j := by
  simpa only [flip_x, masks, Nat.reducePow] using Moved.refl h |>.swap_all 0x5555555555555555 1
    |>.swap_all 0x3333333333333333 2 |>.swap_all 0x0f0f0f0f0f0f0f0f 4 |>.cell h (fun i _ => 7 - i) (fun _ j => j)

theorem cell_flip_y (h : w < 2 ^ 64) : flip_y w < 2 ^ 64 ∧ ∀ i j, Cell (flip_y w) i j ↔ Cell w i (7 - j) := by
  simpa only [flip_y, masks, Nat.reducePow] using Moved.refl h |>.swap_all 0x00ff00ff00ff00ff 8
    |>.swap_all 0x0000ffff0000ffff 16 |>.swap_all 0xffffffff 32 |>.cell h (fun i _ => i) (fun _ j => 7 - j)

theorem cell_transpose (h : w < 2 ^ 64) : transpose w < 2 ^ 64 ∧ ∀ i j, Cell (transpose w) i j ↔ Cell w j i := by
  simpa only [transpose, masks, Nat.reducePow, bits] using Moved.refl h |>.swap 0x00aa00aa00aa00aa 7
    |>.swap 0x0000cccc0000cccc 14 |>.swap 0xf0f0f0f0 28 |>.cell h (fun _ j => j) (fun i _ => i)

/-- A symmetry of the square `[0, n]²`. -/
def turn (n : ℤ) (g : ℕ) (p : ℤ × ℤ) : ℤ × ℤ :=
  let x := if g % 2 = 1 then n - p.1 else p.1
  let y := if g / 2 % 2 = 1 then n - p.2 else p.2
  if g / 4 % 2 = 1 then (y, x) else (x, y)

theorem cell_turned (h : w < 2 ^ 64) (g : ℕ) : Cell (turned g w) i j ↔ Cell w (turn 7 g (i, j)).1 (turn 7 g (i, j)).2 := by
  have : turned g w =
    let a := if g / 4 % 2 = 1 then transpose w else w
    let b := if g % 2 = 1 then flip_x a else a
    if g / 2 % 2 = 1 then flip_y b else b := rfl
  simp only [this, turn]
  split_ifs <;> simp (maxDischargeDepth := 3) only [cell_flip_x, cell_flip_y, cell_transpose, h]

/-- The low bytes of `a` and `b`, interleaved. -/
def weave (a b : ℕ) : ℕ := ∑ n ∈ range 16, (if n % 2 = 0 then a else b) / 2 ^ (n / 2) % 2 * 2 ^ n

theorem spread8_eq (a : ℕ) : spread8 a = ∑ i ∈ range 8, a / 2 ^ i % 2 * 4 ^ i := by
  refine ((by decide +kernel : ∀ k < 256, spread8_ k = ∑ i ∈ range 8, k / 2 ^ i % 2 * 4 ^ i)
    (a % 2 ^ 8) (Nat.mod_lt a (Nat.two_pow_pos 8))).trans (sum_congr rfl fun i hi => ?_)
  --> i : ℕ;  hi : i ∈ range 8  ⊢ a % 2 ^ 8 / 2 ^ i % 2 * 4 ^ i = a / 2 ^ i % 2 * 4 ^ i
  simp only [← Nat.toNat_testBit, Nat.testBit_mod_two_pow, mem_range.1 hi, decide_true, Bool.true_and]

theorem weave_lt (a b : ℕ) : weave a b < 2 ^ 16 := Nat.lt_pow_two_of_testBit _ fun n hn => by
  --> ⊢ (weave a b).testBit n = false
  rw [← Bool.not_eq_true, weave, testBit_digits]
  --> ⊢ ¬(n < 16 ∧ ((if n % 2 = 0 then a else b) / 2 ^ (n / 2)).testBit 0 = true)
  omega

theorem four_rows_weave (a b c d : ℕ) : four_rows a b c d =
    weave a b + 2 ^ 16 * weave c d + 2 ^ 32 * weave (a / 256) (b / 256) + 2 ^ 48 * weave (c / 256) (d / 256) := by
  have e a b : weave a b = spread8 a + spread8 b * 2 := by
    simp only [weave, spread8_eq, sum_range_succ, sum_range_zero, Nat.reduceMod, Nat.reduceDiv, one_ne_zero, ↓reduceIte]
    ring
  simp only [four_rows, e]
  --> ⊢ 1 * spread8 a + 2 * spread8 b + 65536 * spread8 c + 131072 * spread8 d + 4294967296 * spread8 (a / 256) + 8589934592 * spread8 (b / 256) + 281474976710656 * spread8 (c / 256) + 562949953421312 * spread8 (d / 256) = spread8 a + spread8 b * 2 + 2 ^ 16 * (spread8 c + spread8 d * 2) + 2 ^ 32 * (spread8 (a / 256) + spread8 (b / 256) * 2) + 2 ^ 48 * (spread8 (c / 256) + spread8 (d / 256) * 2)
  ring

theorem four_rows_eq (w : ℕ → ℕ) (h : t < 4) : four_rows (w 0) (w 1) (w 2) (w 3) / 2 ^ (16 * t) % 2 ^ 16 =
    weave (w (2 * (t % 2)) / 2 ^ (8 * (t / 2))) (w (1 + 2 * (t % 2)) / 2 ^ (8 * (t / 2))) := by
  have := weave_lt (w 0) (w 1)
  --> this : weave (w 0) (w 1) < 2 ^ 16
  have := weave_lt (w 2) (w 3)
  --> this : weave (w 2) (w 3) < 2 ^ 16
  have := weave_lt (w 0 / 256) (w 1 / 256)
  --> this : weave (w 0 / 256) (w 1 / 256) < 2 ^ 16
  have := weave_lt (w 2 / 256) (w 3 / 256)
  --> this : weave (w 2 / 256) (w 3 / 256) < 2 ^ 16
  rw [four_rows_weave]
  --> ⊢ (weave (w 0) (w 1) + 2 ^ 16 * weave (w 2) (w 3) + 2 ^ 32 * weave (w 0 / 256) (w 1 / 256) + 2 ^ 48 * weave (w 2 / 256) (w 3 / 256)) / 2 ^ (16 * t) % 2 ^ 16 = …
  interval_cases t <;> norm_num <;> omega

end Engine

end

section -- Base.Greedy


/-! The greedy independent set of a region `S` of a graph `G`, when the sites are tried in the order of
their times `t`. Nothing here is random. The region may be infinite. -/

namespace RSA

variable {V W α β : Type*} [LinearOrder α] [LinearOrder β]

/-- The candidate set `σ` obeys the greedy recursion at the site `v`. -/
def Rule (G : SimpleGraph V) (S : Set V) (t : V → α) (σ : V → Prop) (v : V) : Prop :=
  σ v ↔ v ∈ S ∧ ∀ w, G.Adj v w → t w < t v → ¬ σ w

/-- The greedy recursion, cut off at depth `n`. -/
def OccN (G : SimpleGraph V) (S : Set V) (t : V → α) : ℕ → V → Prop
  | 0, _ => False
  | n + 1, v => v ∈ S ∧ ∀ w, G.Adj v w → t w < t v → ¬ OccN G S t n w

/-- The site `v` is occupied in the end. See `occ_iff` and `Good.occ_iff`. -/
def Occ (G : SimpleGraph V) (S : Set V) (t : V → α) (v : V) : Prop :=
  ∃ n, ∀ m, n ≤ m → OccN G S t m v

/-- Some path in `S` of `n` steps from `v` has strictly decreasing times. -/
def Desc (G : SimpleGraph V) (S : Set V) (t : V → α) : ℕ → V → Prop
  | 0, v => v ∈ S
  | n + 1, v => v ∈ S ∧ ∃ w, G.Adj v w ∧ t w < t v ∧ Desc G S t n w

/-- The recursion ends. This always holds in a finite region, and almost surely if degrees are bounded. -/
def Good (G : SimpleGraph V) (S : Set V) (t : V → α) : Prop := ∀ v, ∃ n, ¬ Desc G S t n v

variable {G : SimpleGraph V} {H : SimpleGraph W} {S S' : Set V} {t : V → α} {σ σ' : V → Prop}
  {v w : V} {n m : ℕ}

theorem OccN.mem (h : OccN G S t n v) : v ∈ S := by
  cases n
  --> h : OccN G S t 0 v
  exacts [h.elim, h.1]

theorem Occ.mem (h : Occ G S t v) : v ∈ S := h.elim fun n h => (h n le_rfl).mem

theorem Desc.mem (h : Desc G S t n v) : v ∈ S := by
  cases n
  --> h : Desc G S t 0 v
  exacts [h, h.1]

theorem Desc.mono (h : Desc G S t n v) (hS : S ⊆ S') : Desc G S' t n v := by
  induction n generalizing v with
  --> h : Desc G S t 0 v  ⊢ Desc G S' t 0 v
  | zero => exact hS h
  | succ n ih =>
    --> ih : ∀ {v : V}, Desc G S t n v → Desc G S' t n v;  h : Desc G S t (n + 1) v  ⊢ Desc G S' t (n + 1) v
    obtain ⟨hv, w, ha, hl, h⟩ := h
    --> hv : v ∈ S;  w : V;  ha : G.Adj v w;  hl : t w < t v;  h : Desc G S t n w
    exact ⟨hS hv, w, ha, hl, ih h⟩

theorem Desc.of_le (h : Desc G S t m v) (hn : n ≤ m) : Desc G S t n v := by
  induction n generalizing v m with
  --> hn : 0 ≤ m  ⊢ Desc G S t 0 v
  | zero => exact h.mem
  | succ n ih =>
    --> ih : ∀ {v : V} {m : ℕ}, Desc G S t m v → n ≤ m → Desc G S t n v;  hn : n + 1 ≤ m
    --> ⊢ Desc G S t (n + 1) v
    obtain ⟨m, rfl⟩ : ∃ k, m = k + 1 := ⟨m - 1, by omega⟩
    obtain ⟨hv, w, ha, hl, h⟩ := h
    --> hv : v ∈ S;  w : V;  ha : G.Adj v w;  hl : t w < t v;  h : Desc G S t m w
    exact ⟨hv, w, ha, hl, ih h (by omega)⟩

theorem Good.mono (h : Good G S' t) (hS : S ⊆ S') : Good G S t :=
  fun v => (h v).imp fun _ hn hd => hn (hd.mono hS)

theorem Desc.le_ncard (hS : S.Finite) (h : Desc G S t n v) : n ≤ {w ∈ S | t w < t v}.ncard := by
  induction n generalizing v with
  --> h : Desc G S t 0 v  ⊢ 0 ≤ {w | w ∈ S ∧ t w < t v}.ncard
  | zero => omega
  | succ n ih =>
    --> ih : ∀ {v : V}, Desc G S t n v → n ≤ {w | w ∈ S ∧ t w < t v}.ncard;  h : Desc G S t (n + 1) v
    --> ⊢ n + 1 ≤ {w | w ∈ S ∧ t w < t v}.ncard
    obtain ⟨-, w, -, hl, h⟩ := h
    --> w : V;  hl : t w < t v;  h : Desc G S t n w
    exact (ih h).trans_lt (Set.ncard_lt_ncard
      ⟨fun u hu => ⟨hu.1, hu.2.trans hl⟩, fun hs => (hs ⟨h.mem, hl⟩).2.false⟩ (hS.sep _))

theorem good_of_finite (G : SimpleGraph V) (hS : S.Finite) (t : V → α) : Good G S t :=
  fun _ => ⟨S.ncard + 1, fun h => by
    --> ⊢ False
    have := (h.le_ncard hS).trans (Set.ncard_le_ncard (Set.sep_subset _ _) hS)
    --> this : S.ncard + 1 ≤ S.ncard
    omega⟩

/-- Induction over earlier neighbours. -/
@[elab_as_elim] theorem Good.induction (h : Good G S t) {P : V → Prop} (v : V)
    (step : ∀ v, (v ∈ S → ∀ w, G.Adj v w → t w < t v → P w) → P v) : P v := by
  obtain ⟨n, hn⟩ := h v
  --> n : ℕ;  hn : ¬Desc G S t n v
  induction n generalizing v with
  --> hn : ¬Desc G S t 0 v
  | zero => exact step v fun hv => (hn hv).elim
  --> ih : ∀ (v : V), ¬Desc G S t n v → P v;  hn : ¬Desc G S t (n + 1) v
  | succ n ih => exact step v fun hv w ha hl => ih w fun hd => hn ⟨hv, w, ha, hl, hd⟩

theorem occN_stable (h : ¬ Desc G S t n v) (hm : n ≤ m) : OccN G S t m v ↔ OccN G S t n v := by
  induction n generalizing v m with
  --> h : ¬Desc G S t 0 v;  hm : 0 ≤ m  ⊢ OccN G S t m v ↔ OccN G S t 0 v
  | zero => exact ⟨fun ho => h ho.mem, False.elim⟩
  | succ n ih =>
    --> ih : ∀ {v : V} {m : ℕ}, ¬Desc G S t n v → n ≤ m → (OccN G S t m v ↔ OccN G S t n v)
    --> h : ¬Desc G S t (n + 1) v;  hm : n + 1 ≤ m  ⊢ OccN G S t m v ↔ OccN G S t (n + 1) v
    obtain ⟨m, rfl⟩ : ∃ k, m = k + 1 := ⟨m - 1, by omega⟩
    --> ⊢ OccN G S t (m + 1) v ↔ OccN G S t (n + 1) v
    exact and_congr_right fun hv => forall₃_congr fun w ha hl =>
      (ih (fun hd => h ⟨hv, w, ha, hl, hd⟩) (by omega)).not

theorem occ_iff_occN (h : ¬ Desc G S t n v) : Occ G S t v ↔ OccN G S t n v :=
  ⟨fun ⟨k, hk⟩ => (occN_stable h (le_max_right k n)).1 (hk _ (le_max_left k n)),
    fun ho => ⟨n, fun _ hm => (occN_stable h hm).2 ho⟩⟩

theorem Good.occ_iff (h : Good G S t) :
    Occ G S t v ↔ v ∈ S ∧ ∀ w, G.Adj v w → t w < t v → ¬ Occ G S t w := by
  obtain ⟨n, hn⟩ := h v
  --> n : ℕ;  hn : ¬Desc G S t n v
  replace hn : ¬ Desc G S t (n + 1) v := fun hd => hn (hd.of_le n.le_succ)
  exact (occ_iff_occN hn).trans (and_congr_right fun hv => forall₃_congr fun w ha hl =>
    (occ_iff_occN fun hd => hn ⟨hv, w, ha, hl, hd⟩).symm.not)

theorem Good.rule (h : Good G S t) (v : V) : Rule G S t (Occ G S t) v := h.occ_iff

/-- The recursion in a finite region. -/
theorem occ_iff (hS : S.Finite) :
    Occ G S t v ↔ v ∈ S ∧ ∀ w, G.Adj v w → t w < t v → ¬ Occ G S t w :=
  (good_of_finite G hS t).occ_iff

/-- Two solutions that disagree at a site disagree at an earlier neighbour. -/
theorem Rule.congr (h : Rule G S t σ v) (h' : Rule G S t σ' v)
    (hw : v ∈ S → ∀ w, G.Adj v w → t w < t v → (σ w ↔ σ' w)) : σ v ↔ σ' v :=
  Iff.trans h (Iff.trans (and_congr_right fun hv => forall₃_congr fun w ha hl => (hw hv w ha hl).not) (Iff.symm h'))

/-- The recursion has only one solution. -/
theorem Good.unique (h : Good G S t) (hσ : ∀ v, Rule G S t σ v) (v : V) : σ v ↔ Occ G S t v :=
  h.induction v fun v ih => (hσ v).congr (h.rule v) ih

theorem occ_unique (hS : S.Finite) (hσ : ∀ v, Rule G S t σ v) (v : V) : σ v ↔ Occ G S t v :=
  (good_of_finite G hS t).unique hσ v

theorem Good.eq_occ_iff (h : Good G S t) : σ = Occ G S t ↔ ∀ v, Rule G S t σ v :=
  ⟨fun e => e ▸ h.rule, fun hσ => funext fun v => propext (h.unique hσ v)⟩

/-- Neighbours are both occupied only in a tie. -/
theorem Good.indep (h : Good G S t) (hv : Occ G S t v) (hw : Occ G S t w) (ha : G.Adj v w) : t v = t w :=
  le_antisymm (not_lt.1 fun hl => (h.occ_iff.1 hv).2 w ha hl hw)
    (not_lt.1 fun hl => (h.occ_iff.1 hw).2 v ha.symm hl hv)

theorem Good.not_occ_iff (h : Good G S t) (hv : v ∈ S) :
    ¬ Occ G S t v ↔ ∃ w, G.Adj v w ∧ t w < t v ∧ Occ G S t w := by
  rw [h.occ_iff]
  --> ⊢ ¬(v ∈ S ∧ ∀ (w : V), G.Adj v w → t w < t v → ¬Occ G S t w) ↔ ∃ w, G.Adj v w ∧ t w < t v ∧ Occ G S t w
  simp [hv]

/-- Without ties, the greedy set is the only independent set that blocks every other site in time. -/
theorem Good.eq_occ_iff_indep (h : Good G S t) (ht : ∀ v ∈ S, ∀ w ∈ S, G.Adj v w → t v ≠ t w) :
    σ = Occ G S t ↔ (∀ v, σ v → v ∈ S) ∧ (∀ v w, σ v → σ w → ¬ G.Adj v w) ∧
      ∀ v ∈ S, ¬ σ v → ∃ w, G.Adj v w ∧ t w < t v ∧ σ w := by
  constructor
  --> ⊢ σ = Occ G S t → …
  · rintro rfl
    --> ⊢ (∀ (v : V), Occ G S t v → v ∈ S) ∧ (∀ (v w : V), Occ G S t v → Occ G S t w → ¬G.Adj v w) ∧ ∀ v ∈ S, ¬Occ G S t v → ∃ w, G.Adj v w ∧ t w < t v ∧ Occ G S t w
    exact ⟨fun _ => Occ.mem, fun v w hv hw ha => ht v hv.mem w hw.mem ha (h.indep hv hw ha),
      fun v hv => (h.not_occ_iff hv).1⟩
  --> ⊢ ((∀ (v : V), σ v → v ∈ S) ∧ …) → σ = Occ G S t
  · rintro ⟨h1, h2, h3⟩
    --> h1 : ∀ (v : V), σ v → v ∈ S;  h2 : ∀ (v w : V), σ v → σ w → ¬G.Adj v w
    --> h3 : ∀ v ∈ S, ¬σ v → ∃ w, G.Adj v w ∧ t w < t v ∧ σ w
    refine h.eq_occ_iff.2 fun v => ⟨fun hv => ⟨h1 v hv, fun w ha _ hw => h2 v w hv hw ha⟩, fun hv => ?_⟩
    --> v : V;  hv : v ∈ S ∧ ∀ (w : V), G.Adj v w → t w < t v → ¬σ w  ⊢ σ v
    by_contra hn
    --> hn : ¬σ v  ⊢ False
    obtain ⟨w, ha, hl, hw⟩ := h3 v hv.1 hn
    --> w : V;  ha : G.Adj v w;  hl : t w < t v;  hw : σ w
    exact hv.2 w ha hl hw

/-- A disagreement can be traced, back in time through disagreements, to a site where a rule fails. -/
theorem Good.disagree (h : Good G S t) (hv : ¬ (σ v ↔ σ' v)) :
    ∃ u, Relation.ReflTransGen (fun a b => G.Adj a b ∧ t b < t a ∧ ¬ (σ b ↔ σ' b)) v u ∧
      ¬ (Rule G S t σ u ∧ Rule G S t σ' u) := by
  revert hv
  --> ⊢ ¬(σ v ↔ σ' v) → …
  refine h.induction v fun v ih hv => ?_
  --> ih : v ∈ S → ∀ (w : V), G.Adj v w → t w < t v → ¬(σ w ↔ σ' w) → ∃ u, Relation.ReflTransGen (fun a b => G.Adj a b ∧ t b < t a ∧ ¬(σ b ↔ σ' b)) w u ∧ ¬(Rule G S t σ u ∧ Rule G S t σ' u)
  by_contra hn
  --> hn : ¬∃ u, Relation.ReflTransGen (fun a b => G.Adj a b ∧ t b < t a ∧ ¬(σ b ↔ σ' b)) v u ∧ ¬(Rule G S t σ u ∧ Rule G S t σ' u)
  --> ⊢ False
  replace hn := fun u hp => not_not.1 fun hu => hn ⟨u, hp, hu⟩
  --> hn : ∀ (u : V), … → Rule G S t σ u ∧ Rule G S t σ' u
  refine hv ((hn v .refl).1.congr (hn v .refl).2 fun hs w ha hl => ?_)
  --> hs : v ∈ S;  w : V;  ha : G.Adj v w;  hl : t w < t v  ⊢ σ w ↔ σ' w
  by_contra hw
  --> hw : ¬(σ w ↔ σ' w)  ⊢ False
  obtain ⟨u, hp, hu⟩ := ih hs w ha hl hw
  --> u : V;  hp : Relation.ReflTransGen (fun a b => G.Adj a b ∧ t b < t a ∧ ¬(σ b ↔ σ' b)) w u
  --> hu : ¬(Rule G S t σ u ∧ Rule G S t σ' u)
  exact hu (hn u (hp.head ⟨ha, hl, hw⟩))

/-! ### Invariance -/

theorem occN_image {f : V → W} {t' : W → β}
    (hf : ∀ a ∈ S, ∀ b ∈ S, (H.Adj (f a) (f b) ∧ t' (f b) < t' (f a) ↔ G.Adj a b ∧ t b < t a))
    (hv : v ∈ S) : OccN H (f '' S) t' n (f v) ↔ OccN G S t n v := by
  induction n generalizing v with
  --> ⊢ OccN H (f '' S) t' 0 (f v) ↔ OccN G S t 0 v
  | zero => rfl
  | succ n ih =>
    --> ih : ∀ {v : V}, v ∈ S → (OccN H (f '' S) t' n (f v) ↔ OccN G S t n v)
    --> ⊢ OccN H (f '' S) t' (n + 1) (f v) ↔ OccN G S t (n + 1) v
    refine ⟨fun h => ⟨hv, fun w ha hl hw => ?_⟩, fun h => ⟨⟨v, hv, rfl⟩, fun w ha hl hw => ?_⟩⟩
    --> h : OccN H (f '' S) t' (n + 1) (f v);  w : V;  ha : G.Adj v w;  hl : t w < t v;  hw : OccN G S t n w
    --> ⊢ False
    · have := (hf v hv w hw.mem).2 ⟨ha, hl⟩
      --> this : H.Adj (f v) (f w) ∧ t' (f w) < t' (f v)
      exact h.2 _ this.1 this.2 ((ih hw.mem).2 hw)
    --> h : OccN G S t (n + 1) v;  w : W;  ha : H.Adj (f v) w;  hl : t' w < t' (f v)
    --> hw : OccN H (f '' S) t' n w  ⊢ False
    · obtain ⟨w, hs, rfl⟩ := hw.mem
      --> w : V;  hs : w ∈ S;  ha : H.Adj (f v) (f w);  hl : t' (f w) < t' (f v)
      --> hw : OccN H (f '' S) t' n (f w)
      have := (hf v hv w hs).1 ⟨ha, hl⟩
      --> this : G.Adj v w ∧ t w < t v
      exact h.2 _ this.1 this.2 ((ih hs).1 hw)

/-- Only the orientation of the edges inside the region matters. -/
theorem occ_image {f : V → W} {t' : W → β}
    (hf : ∀ a ∈ S, ∀ b ∈ S, (H.Adj (f a) (f b) ∧ t' (f b) < t' (f a) ↔ G.Adj a b ∧ t b < t a))
    (hv : v ∈ S) : Occ H (f '' S) t' (f v) ↔ Occ G S t v := by
  simp only [Occ, occN_image hf hv]

theorem occ_congr {t' : V → β} (ht : ∀ a ∈ S, ∀ b ∈ S, G.Adj a b → (t' b < t' a ↔ t b < t a)) :
    Occ G S t' v ↔ Occ G S t v := by
  by_cases hv : v ∈ S
  --> hv : v ∈ S
  · simpa using occ_image (f := id) (fun a ha b hb => and_congr_right (ht a ha b hb)) hv
  --> hv : v ∉ S
  · exact iff_of_false (fun h => hv h.mem) fun h => hv h.mem

theorem occ_embedding (f : G ↪g H) (t : W → α) : Occ H (f '' S) t (f v) ↔ Occ G S (t ∘ f) v := by
  by_cases hv : v ∈ S
  --> hv : v ∈ S
  · exact occ_image (by simp) hv
  --> hv : v ∉ S
  · exact iff_of_false (fun h => hv (f.injective.mem_set_image.1 h.mem)) fun h => hv h.mem

/-- The rule can be pulled back along a map that sends the neighbours of `v` onto those of `f v`. -/
theorem Rule.comap {f : V → W} {T : Set W} {t : W → α} {σ : W → Prop} (h : Rule H T t σ (f v))
    (hσ : ∀ y, σ y → y ∈ T) (h1 : ∀ w, G.Adj v w → H.Adj (f v) (f w))
    (h2 : ∀ y ∈ T, H.Adj (f v) y → ∃ w, G.Adj v w ∧ f w = y) (hv : f v ∈ T ↔ v ∈ S) :
    Rule G S (t ∘ f) (σ ∘ f) v := by
  refine Iff.trans h (and_congr hv ⟨fun h w ha => h _ (h1 w ha), fun h y ha hl hy => ?_⟩)
  --> h : ∀ (w : V), G.Adj v w → (t ∘ f) w < (t ∘ f) v → ¬(σ ∘ f) w;  y : W;  ha : H.Adj (f v) y
  --> hl : t y < t (f v);  hy : σ y  ⊢ False
  obtain ⟨w, hw, rfl⟩ := h2 y (hσ y hy) ha
  --> w : V;  hw : G.Adj v w;  ha : H.Adj (f v) (f w);  hl : t (f w) < t (f v);  hy : σ (f w)
  exact h w hw hl hy

/-! ### Locality. `G.ball v n` is the set of sites at distance `< n` from `v`. -/

theorem ball_subset_of_adj (h : G.Adj v w) (n : ℕ) : G.ball w n ⊆ G.ball v (n + 1 : ℕ) := by
  intro u hu
  --> u : V;  hu : u ∈ G.ball w ↑n  ⊢ u ∈ G.ball v ↑(n + 1)
  rw [SimpleGraph.mem_ball] at hu ⊢
  --> hu : G.edist u w < ↑n  ⊢ G.edist u v < ↑(n + 1)
  refine (G.edist_triangle (v := w)).trans_lt ?_
  --> ⊢ G.edist u w + G.edist w v < ↑(n + 1)
  rw [SimpleGraph.edist_eq_one_iff_adj.2 h.symm, Nat.cast_succ]
  --> ⊢ G.edist u w + 1 < ↑n + 1
  exact (ENat.add_lt_add_iff_right (by simp)).2 hu

theorem mem_ball_succ (G : SimpleGraph V) (v : V) (n : ℕ) : v ∈ G.ball v (n + 1 : ℕ) := by
  simp

/-- With no long descending path, whatever obeys the rule near `v` agrees with the truncated recursion. -/
theorem iff_occN_of_rule (hσ : ∀ w ∈ G.ball v n, Rule G S t σ w) (hS : ∀ w, σ w → w ∈ S)
    (h : ¬ Desc G S t n v) : σ v ↔ OccN G S t n v := by
  induction n generalizing v with
  --> hσ : ∀ w ∈ G.ball v ↑0, Rule G S t σ w;  h : ¬Desc G S t 0 v  ⊢ σ v ↔ OccN G S t 0 v
  | zero => exact ⟨fun ho => h (hS v ho), False.elim⟩
  | succ n ih =>
    --> ih : ∀ {v : V}, (∀ w ∈ G.ball v ↑n, Rule G S t σ w) → ¬Desc G S t n v → (σ v ↔ OccN G S t n v)
    --> hσ : ∀ w ∈ G.ball v ↑(n + 1), Rule G S t σ w;  h : ¬Desc G S t (n + 1) v
    --> ⊢ σ v ↔ OccN G S t (n + 1) v
    exact Iff.trans (hσ v (mem_ball_succ G v n)) (and_congr_right fun hv => forall₃_congr fun w ha hl =>
      (ih (fun u hu => hσ u (ball_subset_of_adj ha n hu)) fun hd => h ⟨hv, w, ha, hl, hd⟩).not)

theorem occN_local {t' : V → α} (ht : ∀ w ∈ G.ball v (n + 1 : ℕ), t' w = t w) :
    OccN G S t' n v ↔ OccN G S t n v := by
  induction n generalizing v with
  --> ht : ∀ w ∈ G.ball v ↑(0 + 1), t' w = t w  ⊢ OccN G S t' 0 v ↔ OccN G S t 0 v
  | zero => rfl
  | succ n ih =>
    --> ih : ∀ {v : V}, (∀ w ∈ G.ball v ↑(n + 1), t' w = t w) → (OccN G S t' n v ↔ OccN G S t n v)
    --> ht : ∀ w ∈ G.ball v ↑(n + 1 + 1), t' w = t w  ⊢ OccN G S t' (n + 1) v ↔ OccN G S t (n + 1) v
    refine and_congr_right fun _ => forall₂_congr fun w ha => ?_
    --> x✝ : v ∈ S;  w : V;  ha : G.Adj v w  ⊢ t' w < t' v → ¬OccN G S t' n w ↔ t w < t v → ¬OccN G S t n w
    have hw := fun u hu => ht u (ball_subset_of_adj ha _ hu)
    --> hw : ∀ u ∈ G.ball w ↑(n + 1), t' u = t u
    rw [ht v (mem_ball_succ ..), hw w (mem_ball_succ ..), ih hw]

theorem desc_local {t' : V → α} (ht : ∀ w ∈ G.ball v (n + 1 : ℕ), t' w = t w) :
    Desc G S t' n v ↔ Desc G S t n v := by
  induction n generalizing v with
  --> ht : ∀ w ∈ G.ball v ↑(0 + 1), t' w = t w  ⊢ Desc G S t' 0 v ↔ Desc G S t 0 v
  | zero => rfl
  | succ n ih =>
    --> ih : ∀ {v : V}, (∀ w ∈ G.ball v ↑(n + 1), t' w = t w) → (Desc G S t' n v ↔ Desc G S t n v)
    --> ht : ∀ w ∈ G.ball v ↑(n + 1 + 1), t' w = t w  ⊢ Desc G S t' (n + 1) v ↔ Desc G S t (n + 1) v
    refine and_congr_right fun _ => exists_congr fun w => and_congr_right fun ha => ?_
    --> x✝ : v ∈ S;  w : V;  ha : G.Adj v w  ⊢ t' w < t' v ∧ Desc G S t' n w ↔ t w < t v ∧ Desc G S t n w
    have hw := fun u hu => ht u (ball_subset_of_adj ha _ hu)
    --> hw : ∀ u ∈ G.ball w ↑(n + 1), t' u = t u
    rw [ht v (mem_ball_succ ..), hw w (mem_ball_succ ..), ih hw]

end RSA

end

section -- Base.Order


/-! Independent (or just exchangeable) times without ties put the sites in a uniformly random order. -/

namespace RSA

open MeasureTheory Function

/-- The uniform law on `[0, 1]`. -/
noncomputable def unif : Measure ℝ := volume.restrict (Set.Icc 0 1)

instance isProbabilityMeasure_unif : IsProbabilityMeasure unif := ⟨by simp [unif]⟩

instance nullSingletonClass_unif : NullSingletonClass unif := by unfold unif; /-> ⊢ NullSingletonClass (volume.restrict (Set.Icc 0 1)) -/ infer_instance

/-- An independent time with law `ν` for each site. -/
noncomputable def iid (V : Type*) (ν : Measure ℝ) : Measure (V → ℝ) := Measure.infinitePi fun _ => ν

/-- An independent uniform time in `[0, 1]` for each site. -/
noncomputable abbrev times (V : Type*) : Measure (V → ℝ) := iid V unif

variable {V W : Type*} {ν : Measure ℝ} [IsProbabilityMeasure ν] {n : ℕ}

instance isProbabilityMeasure_iid : IsProbabilityMeasure (iid V ν) := by unfold iid; /-> ⊢ IsProbabilityMeasure (Measure.infinitePi fun x => ν) -/ infer_instance

theorem iid_eq_pi [Fintype V] : iid V ν = Measure.pi fun _ => ν := Measure.infinitePi_eq_pi _

theorem iid_eval (v : V) : MeasurePreserving (fun t => t v) (iid V ν) ν :=
  measurePreserving_eval_infinitePi (fun _ : V => ν) v

theorem iid_comp {f : V → W} (hf : Injective f) : MeasurePreserving (· ∘ f) (iid W ν) (iid V ν) :=
  ⟨measurable_pi_iff.2 fun _ => measurable_pi_apply _, Measure.map_infinitePi_infinitePi_of_inj hf⟩

theorem ae_times_mem [Countable V] : ∀ᵐ t ∂times V, ∀ v, t v ∈ Set.Ioo 0 1 := by
  refine ae_all_iff.2 fun v => (iid_eval v).quasiMeasurePreserving.ae (p := (· ∈ Set.Ioo (0 : ℝ) 1)) ?_
  --> v : V  ⊢ ∀ᵐ (x : ℝ) ∂unif, x ∈ Set.Ioo 0 1
  rw [unif, ← restrict_Ioo_eq_restrict_Icc]
  --> ⊢ ∀ᵐ (x : ℝ) ∂volume.restrict (Set.Ioo 0 1), x ∈ Set.Ioo 0 1
  exact ae_restrict_mem measurableSet_Ioo

theorem ae_injective [Countable V] [NullSingletonClass ν] : ∀ᵐ t ∂iid V ν, Injective t := by
  refine ae_all_iff.2 fun v => ae_all_iff.2 fun w => ?_
  --> v w : V  ⊢ ∀ᵐ (a : V → ℝ) ∂iid V ν, a v = a w → v = w
  by_cases h : v = w
  --> h : v = w
  · simp [h]
  --> h : ¬v = w
  have hp : MeasurePreserving (fun t : V → ℝ => (t v, t w)) (iid V ν) (ν.prod ν) :=
    ⟨by fun_prop, Measure.infinitePi_map_eval_prod h⟩
  have : ∀ᵐ p ∂ν.prod ν, p.2 ≠ p.1 :=
    (Measure.ae_prod_iff_ae_ae (by measurability)).2 (.of_forall ν.ae_ne)
  exact (hp.quasiMeasurePreserving.ae this).mono fun t ht e => (ht e.symm).elim

/-- An event that depends only on the times in `B` has the same probability for all random times that
are independent with law `ν` on `B`. -/
theorem measureReal_of_local {Ω : Type*} [MeasurableSpace Ω] {P : Measure Ω} {T : Ω → V → ℝ} {B : Set V}
    (hT : MeasurePreserving (fun ω (w : B) => T ω w) P (iid B ν)) {E : (V → ℝ) → Prop} (hE : Measurable E)
    (hB : ∀ t t', (∀ w ∈ B, t' w = t w) → (E t' ↔ E t)) :
    P.real {ω | E (T ω)} = (iid V ν).real {t | E t} := by
  classical
  let g (s : B → ℝ) (w : V) : ℝ := if h : w ∈ B then s ⟨w, h⟩ else 0
  have hg : Measurable g := measurable_pi_iff.2 fun w => by
    --> w : V  ⊢ Measurable fun x => g x w
    by_cases h : w ∈ B <;> simp only [g, h, dite_true, dite_false] <;> fun_prop
  have he (t : V → ℝ) : E (g fun w => t w) ↔ E t := hB _ _ fun w hw => dif_pos hw
  have h1 := hT.measureReal_preimage (hE.comp hg).setOf.nullMeasurableSet
  --> h1 : P.real ((fun ω w => T ω ↑w) ⁻¹' {a | (E ∘ g) a}) = (iid (↑B) ν).real {a | (E ∘ g) a}
  have h2 := (iid_comp (ν := ν) (Subtype.val_injective (p := (· ∈ B)))).measureReal_preimage
    (hE.comp hg).setOf.nullMeasurableSet
  --> h2 : (iid V ν).real ((fun x => x ∘ Subtype.val) ⁻¹' {a | (E ∘ g) a}) = (iid { x // x ∈ B } ν).real {a | (E ∘ g) a}
  simpa [comp_def, he] using h1.trans h2.symm

/-- The times are exchangeable and have no ties. -/
structure Exch (μ : Measure (V → ℝ)) : Prop where
  isProb : IsProbabilityMeasure μ
  perm (π : Equiv.Perm V) : MeasurePreserving (· ∘ π) μ μ
  inj : ∀ᵐ t ∂μ, Injective t

theorem exch_iid [Countable V] [NullSingletonClass ν] : Exch (iid V ν) :=
  ⟨inferInstance, fun π => iid_comp π.injective, ae_injective⟩

theorem measurableSet_strictMono (p : Fin n → V) : MeasurableSet {t : V → ℝ | StrictMono (t ∘ p)} := by
  simp only [StrictMono, comp]
  --> ⊢ MeasurableSet {t | ∀ ⦃a b : Fin n⦄, a < b → t (p a) < t (p b)}
  measurability

theorem equiv_eq_of_strictMono {t : V → ℝ} {e e' : Fin n ≃ V} (h : StrictMono (t ∘ e))
    (h' : StrictMono (t ∘ e')) : e' = e := by
  have : StrictMono (e'.trans e.symm) := fun i j hij => h.lt_iff_lt.1 (by simpa using h' hij)
  ext i
  --> i : Fin n  ⊢ e' i = e i
  exact e.symm_apply_eq.1 (Equiv.congr_fun ((Equiv.Perm.monotone_iff _).1 this.monotone) i)

theorem exists_strictMono [Fintype V] (hn : Fintype.card V = n) {t : V → ℝ} (ht : Injective t) :
    ∃ e : Fin n ≃ V, StrictMono (t ∘ e) :=
  let e := (Fintype.equivFinOfCardEq hn).symm
  ⟨(Tuple.sort (t ∘ e)).trans e,
    (Tuple.monotone_sort (t ∘ e)).strictMono_of_injective ((ht.comp e.injective).comp (Equiv.injective _))⟩

section finite

variable [Fintype V] {μ : Measure (V → ℝ)} {F : (V → ℝ) → ℝ} {Φ : (Fin n ≃ V) → ℝ}

theorem Exch.integral_eq_sum [DecidableEq V] (hμ : Exch μ) (hn : Fintype.card V = n)
    (h : ∀ t (e : Fin n ≃ V), StrictMono (t ∘ e) → F t = Φ e) :
    ∫ t, F t ∂μ = ∑ e : Fin n ≃ V, μ.real {t | StrictMono (t ∘ e)} * Φ e := by
  have := hμ.isProb
  --> this : IsProbabilityMeasure μ
  simp only [← smul_eq_mul, ← integral_indicator_const _ (measurableSet_strictMono _)]
  --> ⊢ ∫ (t : V → ℝ), F t ∂μ = ∑ x, ∫ (x_1 : V → ℝ), {t | StrictMono (t ∘ ⇑x)}.indicator (fun x_2 => Φ x) x_1 ∂μ
  rw [← integral_finsetSum _ fun e _ => (integrable_const _).indicator (measurableSet_strictMono _)]
  --> ⊢ ∫ (t : V → ℝ), F t ∂μ = ∫ (a : V → ℝ), ∑ i, {t | StrictMono (t ∘ ⇑i)}.indicator (fun x => Φ i) a ∂μ
  refine integral_congr_ae (hμ.inj.mono fun t ht => ?_)
  --> t : V → ℝ;  ht : Injective t
  --> ⊢ F t = (fun a => ∑ i, {t | StrictMono (t ∘ ⇑i)}.indicator (fun x => Φ i) a) t
  obtain ⟨e, he⟩ := exists_strictMono hn ht
  --> e : Fin n ≃ V;  he : StrictMono (t ∘ ⇑e)
  dsimp only
  --> ⊢ F t = ∑ i, {t | StrictMono (t ∘ ⇑i)}.indicator (fun x => Φ i) t
  rw [Fintype.sum_eq_single e fun e' hne =>
    Set.indicator_of_notMem (fun he' => hne (equiv_eq_of_strictMono he he')) _]
  --> ⊢ F t = {t | StrictMono (t ∘ ⇑e)}.indicator (fun x => Φ e) t
  simp [he, h t e he]

/-- Each order has probability `1 / n!`. -/
theorem Exch.measureReal_strictMono (hμ : Exch μ) (e : Fin n ≃ V) :
    μ.real {t | StrictMono (t ∘ e)} = 1 / n.factorial := by
  classical
  have := hμ.isProb
  --> this : IsProbabilityMeasure μ
  have hc (e' : Fin n ≃ V) : μ.real {t | StrictMono (t ∘ e')} = μ.real {t | StrictMono (t ∘ e)} := by
    rw [← (hμ.perm (e'.symm.trans e)).measureReal_preimage (measurableSet_strictMono e').nullMeasurableSet]
    --> ⊢ μ.real ((fun x => x ∘ ⇑(e'.symm.trans e)) ⁻¹' {t | StrictMono (t ∘ ⇑e')}) = μ.real {t | StrictMono (t ∘ ⇑e)}
    simp [comp_def]
  have := hμ.integral_eq_sum (F := fun _ => 1) (Φ := fun _ => 1) (n := n)
    (by simp [← Fintype.card_congr e]) (by simp)
  --> this : ∫ (t : V → ℝ), 1 ∂μ = ∑ e, μ.real {t | StrictMono (t ∘ ⇑e)} * 1
  simp [hc, Fintype.card_equiv e] at this
  --> this : 1 = ↑n.factorial * μ.real {t | StrictMono (t ∘ ⇑e)}
  exact eq_one_div_of_mul_eq_one_right this.symm

/-- The mean of a function of the order of the times is its average over all orders. -/
theorem Exch.integral_eq [DecidableEq V] (hμ : Exch μ) (hn : Fintype.card V = n)
    (h : ∀ t (e : Fin n ≃ V), StrictMono (t ∘ e) → F t = Φ e) :
    ∫ t, F t ∂μ = (∑ e, Φ e) / n.factorial := by
  simp only [hμ.integral_eq_sum hn h, hμ.measureReal_strictMono, ← Finset.mul_sum]
  --> ⊢ 1 / ↑n.factorial * ∑ i, Φ i = (∑ i, Φ i) / ↑n.factorial
  ring

theorem lt_iff_of_strictMono {V : Type*} {t : V → ℝ} {e : Fin n ≃ V} (h : StrictMono (t ∘ e)) (a b : V) :
    t a < t b ↔ e.symm a < e.symm b := by
  simp [← h.lt_iff_lt]

/-- So it doesn't depend on the law of the times. -/
theorem Exch.integral_eq_times (hμ : Exch μ)
    (h : ∀ t t' : V → ℝ, (∀ a b, t a < t b ↔ t' a < t' b) → F t = F t') :
    ∫ t, F t ∂μ = ∫ t, F t ∂times V := by
  classical
  have (t) (e : Fin (Fintype.card V) ≃ V) (he : StrictMono (t ∘ e)) : F t = F fun v => (e.symm v : ℕ) :=
    h _ _ fun a b => by simp [lt_iff_of_strictMono he]
  rw [hμ.integral_eq rfl this, exch_iid.integral_eq rfl this]

end finite

variable [NullSingletonClass ν]

/-- A fixed path of `n` distinct sites has increasing times with probability `1 / n!`. -/
theorem iid_strictMono {p : Fin n → V} (hp : Injective p) :
    (iid V ν).real {t | StrictMono (t ∘ p)} = 1 / n.factorial :=
  ((iid_comp hp).measureReal_preimage (measurableSet_strictMono (Equiv.refl _)).nullMeasurableSet).trans
    (exch_iid.measureReal_strictMono (Equiv.refl _))

theorem iid_strictAnti {p : Fin n → V} (hp : Injective p) :
    (iid V ν).real {t | StrictAnti (t ∘ p)} = 1 / n.factorial := by
  rw [← iid_strictMono (ν := ν) (hp.comp Fin.rev_injective)]
  --> ⊢ (iid V ν).real {t | StrictAnti (t ∘ p)} = (iid V ν).real {t | StrictMono (t ∘ p ∘ Fin.rev)}
  congr 1
  --> ⊢ {t | StrictAnti (t ∘ p)} = {t | StrictMono (t ∘ p ∘ Fin.rev)}
  ext t
  --> t : V → ℝ  ⊢ t ∈ {t | StrictAnti (t ∘ p)} ↔ t ∈ {t | StrictMono (t ∘ p ∘ Fin.rev)}
  exact ⟨fun h => StrictAnti.comp (g := t ∘ p) h Fin.rev_strictAnti,
    fun h => by simpa [comp_def] using StrictMono.comp_strictAnti h Fin.rev_strictAnti⟩

theorem iid_strictAnti_le (p : Fin n → V) : (iid V ν).real {t | StrictAnti (t ∘ p)} ≤ 1 / n.factorial := by
  by_cases hp : Injective p
  --> hp : Injective p
  · exact (iid_strictAnti hp).le
  --> hp : ¬Injective p
  · have (t : V → ℝ) : ¬ StrictAnti (t ∘ p) := fun h => hp h.injective.of_comp
    simp [this]

end RSA

end

section -- Base.Prob



/-! The probability that a site is occupied, and its locality. -/

namespace RSA

open MeasureTheory Function Filter Topology

variable {V W : Type*} {G : SimpleGraph V} {H : SimpleGraph W} {S : Set V} {v : V} {n Δ : ℕ}

/-- The probability that `v` is occupied, when only the sites of `S` are tried. -/
noncomputable def prob (G : SimpleGraph V) (S : Set V) (v : V) : ℝ := (times V).real {t | Occ G S t v}

open Classical in
/-- The indicator of `Occ`. -/
noncomputable def occ (G : SimpleGraph V) (S : Set V) (t : V → ℝ) (v : V) : ℝ := if Occ G S t v then 1 else 0

/-- No site has more than `Δ` neighbours. -/
def DegLE (G : SimpleGraph V) (Δ : ℕ) : Prop := ∀ v, ∃ s : Finset V, s.card ≤ Δ ∧ ∀ w, G.Adj v w → w ∈ s

theorem prob_nonneg : 0 ≤ prob G S v := measureReal_nonneg

theorem prob_le_one : prob G S v ≤ 1 := measureReal_le_one

theorem prob_of_notMem (h : v ∉ S) : prob G S v = 0 := by
  have (t : V → ℝ) : ¬ Occ G S t v := fun ho => h ho.mem
  simp [prob, this]

theorem occ_nonneg {t : V → ℝ} : 0 ≤ occ G S t v := by unfold occ; /-> ⊢ 0 ≤ if Occ G S t v then 1 else 0 -/ split <;> simp

theorem occ_le_one {t : V → ℝ} : occ G S t v ≤ 1 := by unfold occ; /-> ⊢ (if Occ G S t v then 1 else 0) ≤ 1 -/ split <;> simp

theorem DegLE.paths (hG : DegLE G Δ) (S : Set V) (n : ℕ) (v : V) :
    ∃ P : Finset (Fin (n + 1) → V), P.card ≤ Δ ^ n ∧
      ∀ t : V → ℝ, Desc G S t n v → ∃ p ∈ P, p 0 = v ∧ StrictAnti (t ∘ p) := by
  classical
  induction n generalizing v with
  --> ⊢ ∃ P, P.card ≤ Δ ^ 0 ∧ ∀ (t : V → ℝ), Desc G S t 0 v → ∃ p ∈ P, p 0 = v ∧ StrictAnti (t ∘ p)
  | zero => exact ⟨{fun _ => v}, by simp, fun t _ => ⟨fun _ => v, by simp, rfl, fun i j h => by omega⟩⟩
  | succ n ih =>
    --> ih : ∀ (v : V), ∃ P, P.card ≤ Δ ^ n ∧ ∀ (t : V → ℝ), Desc G S t n v → ∃ p ∈ P, p 0 = v ∧ StrictAnti (t ∘ p)
    --> ⊢ ∃ P, P.card ≤ Δ ^ (n + 1) ∧ ∀ (t : V → ℝ), Desc G S t (n + 1) v → ∃ p ∈ P, p 0 = v ∧ StrictAnti (t ∘ p)
    choose P hc hP using ih
    --> P : V → Finset (Fin (n + 1) → V);  hc : ∀ (v : V), (P v).card ≤ Δ ^ n
    --> hP : ∀ (v : V) (t : V → ℝ), Desc G S t n v → ∃ p ∈ P v, p 0 = v ∧ StrictAnti (t ∘ p)
    obtain ⟨s, hs, hN⟩ := hG v
    --> s : Finset V;  hs : s.card ≤ Δ;  hN : ∀ (w : V), G.Adj v w → w ∈ s
    refine ⟨(s.biUnion P).image (Matrix.vecCons v), ?_, ?_⟩
    --> ⊢ (Finset.image (Matrix.vecCons v) (s.biUnion P)).card ≤ Δ ^ (n + 1)
    · grw [Finset.card_image_le, Finset.card_biUnion_le_card_mul _ _ _ fun w _ => hc w, hs, pow_succ']
    --> ⊢ ∀ (t : V → ℝ), Desc G S t (n + 1) v → ∃ p ∈ Finset.image (Matrix.vecCons v) (s.biUnion P), p 0 = v ∧ StrictAnti (t ∘ p)
    · rintro t ⟨-, w, ha, hl, hd⟩
      --> t : V → ℝ;  w : V;  ha : G.Adj v w;  hl : t w < t v;  hd : Desc G S t n w
      obtain ⟨p, hp, h0, ht⟩ := hP w t hd
      --> p : Fin (n + 1) → V;  hp : p ∈ P w;  h0 : p 0 = w;  ht : StrictAnti (t ∘ p)
      refine ⟨_, Finset.mem_image_of_mem _ (Finset.mem_biUnion.2 ⟨w, hN w ha, hp⟩), rfl, ?_⟩
      --> ⊢ StrictAnti (t ∘ Matrix.vecCons v p)
      rw [Matrix.vecCons, Fin.comp_cons]
      --> ⊢ StrictAnti (Fin.cons (t v) (t ∘ p))
      exact ht.vecCons (by simpa [h0] using hl)

theorem tendsto_pathBound (Δ : ℕ) : Tendsto (fun n : ℕ => (Δ : ℝ) ^ n / (n + 1).factorial) atTop (𝓝 0) :=
  squeeze_zero (fun _ => by positivity) (fun n => by gcongr; /-> ⊢ n ≤ n + 1 -/ omega)
    (FloorSemiring.tendsto_pow_div_factorial_atTop (Δ : ℝ))

section anyLaw

variable {ν : Measure ℝ} [IsProbabilityMeasure ν] [NullSingletonClass ν]

theorem DegLE.measureReal_desc (hG : DegLE G Δ) (S : Set V) (n : ℕ) (v : V) :
    (iid V ν).real {t | Desc G S t n v} ≤ Δ ^ n / (n + 1).factorial := by
  obtain ⟨P, hc, hP⟩ := hG.paths S n v
  --> P : Finset (Fin (n + 1) → V);  hc : P.card ≤ Δ ^ n
  --> hP : ∀ (t : V → ℝ), Desc G S t n v → ∃ p ∈ P, p 0 = v ∧ StrictAnti (t ∘ p)
  calc _ ≤ (iid V ν).real (⋃ p ∈ P, {t | StrictAnti (t ∘ p)}) := measureReal_mono (fun t ht =>
        let ⟨_, hp, _, h⟩ := hP t ht
        Set.mem_biUnion hp h) (measure_ne_top _ _)
    _ ≤ ∑ _p ∈ P, (1 / (n + 1).factorial : ℝ) :=
      (measureReal_biUnion_finset_le _ _).trans (Finset.sum_le_sum fun p _ => iid_strictAnti_le p)
    _ ≤ _ := by
      rw [Finset.sum_const, nsmul_eq_mul, mul_one_div]
      --> ⊢ ↑P.card / ↑(n + 1).factorial ≤ ↑Δ ^ n / ↑(n + 1).factorial
      gcongr
      --> ⊢ ↑P.card ≤ ↑Δ ^ n
      exact_mod_cast hc

theorem DegLE.ae_good [Countable V] (hG : DegLE G Δ) : ∀ᵐ t ∂iid V ν, ∀ S, Good G S t := by
  suffices ∀ᵐ t ∂iid V ν, Good G .univ t from this.mono fun t h S => h.mono (Set.subset_univ S)
  refine ae_all_iff.2 fun v => ?_
  --> v : V  ⊢ ∀ᵐ (a : V → ℝ) ∂iid V ν, ∃ n, ¬Desc G Set.univ a n v
  rw [ae_iff, ← measureReal_eq_zero_iff]
  --> ⊢ (iid V ν).real {a | ¬∃ n, ¬Desc G Set.univ a n v} = 0
  refine le_antisymm (ge_of_tendsto' (tendsto_pathBound Δ) fun n => ?_) measureReal_nonneg
  --> n : ℕ  ⊢ (iid V ν).real {a | ¬∃ n, ¬Desc G Set.univ a n v} ≤ ↑Δ ^ n / ↑(n + 1).factorial
  refine le_trans ?_ (hG.measureReal_desc (ν := ν) .univ n v)
  --> ⊢ (iid V ν).real {a | ¬∃ n, ¬Desc G Set.univ a n v} ≤ (iid V ν).real {t | Desc G Set.univ t n v}
  exact measureReal_mono fun t ht => not_exists_not.1 ht n

end anyLaw

variable [Countable V] [Countable W]

@[fun_prop] theorem measurable_occN : Measurable fun t : V → ℝ => OccN G S t n v := by
  induction n generalizing v with
  --> ⊢ Measurable fun t => OccN G S t 0 v
  | zero => exact measurable_const
  --> ih : ∀ {v : V}, Measurable fun t => OccN G S t n v  ⊢ Measurable fun t => OccN G S t (n + 1) v
  | succ n ih => unfold OccN; /-> ⊢ Measurable fun t => v ∈ S ∧ ∀ (w : V), G.Adj v w → t w < t v → ¬OccN G S t n w -/ fun_prop

@[fun_prop] theorem measurable_desc : Measurable fun t : V → ℝ => Desc G S t n v := by
  induction n generalizing v with
  --> ⊢ Measurable fun t => Desc G S t 0 v
  | zero => exact measurable_const (a := v ∈ S)
  --> ih : ∀ {v : V}, Measurable fun t => Desc G S t n v  ⊢ Measurable fun t => Desc G S t (n + 1) v
  | succ n ih => unfold Desc; /-> ⊢ Measurable fun t => v ∈ S ∧ ∃ w, G.Adj v w ∧ t w < t v ∧ Desc G S t n w -/ fun_prop

@[fun_prop] theorem measurable_Occ : Measurable fun t : V → ℝ => Occ G S t v := by
  unfold Occ; /-> ⊢ Measurable fun t => ∃ n, ∀ (m : ℕ), n ≤ m → OccN G S t m v -/ fun_prop

omit [Countable V] in
theorem occ_eq_indicator : (occ G S · v) = {t | Occ G S t v}.indicator 1 := by
  ext t
  --> t : V → ℝ  ⊢ occ G S t v = {t | Occ G S t v}.indicator 1 t
  simp [occ, Set.indicator]

@[fun_prop] theorem measurable_occ : Measurable (occ G S · v) :=
  occ_eq_indicator (G := G) ▸ measurable_const.indicator measurable_Occ.setOf

theorem integrable_occ {μ : Measure (V → ℝ)} [IsFiniteMeasure μ] : Integrable (occ G S · v) μ :=
  occ_eq_indicator (G := G) ▸ (integrable_const _).indicator measurable_Occ.setOf

theorem integral_occ_eq (μ : Measure (V → ℝ)) : ∫ t, occ G S t v ∂μ = μ.real {t | Occ G S t v} := by
  rw [occ_eq_indicator, integral_indicator_one measurable_Occ.setOf]

theorem integral_occ : ∫ t, occ G S t v ∂times V = prob G S v := integral_occ_eq _

/-- Any exchangeable times give the same probability. -/
theorem Exch.measureReal_occ [Fintype V] {μ : Measure (V → ℝ)} (hμ : Exch μ) :
    μ.real {t | Occ G S t v} = prob G S v := by
  rw [← integral_occ_eq, ← integral_occ]
  --> ⊢ ∫ (t : V → ℝ), occ G S t v ∂μ = ∫ (t : V → ℝ), occ G S t v ∂times V
  refine hμ.integral_eq_times fun t t' h => ?_
  --> t t' : V → ℝ;  h : ∀ (a b : V), t a < t b ↔ t' a < t' b  ⊢ occ G S t v = occ G S t' v
  rw [occ, occ, propext (occ_congr fun a _ b _ _ => h b a)]

open Classical in
/-- The probability as a share of the orders. -/
theorem prob_eq_card [Fintype V] [DecidableEq V] (hn : Fintype.card V = n) :
    prob G S v = (Finset.univ.filter fun e : Fin n ≃ V => Occ G S e.symm v).card / n.factorial := by
  rw [← integral_occ, Finset.natCast_card_filter]
  --> ⊢ ∫ (t : V → ℝ), occ G S t v ∂times V = (∑ a, if Occ G S (⇑a.symm) v then 1 else 0) / ↑n.factorial
  exact exch_iid.integral_eq hn fun t e he =>
    if_congr (occ_congr fun a _ b _ _ => lt_iff_of_strictMono he b a) rfl rfl

omit [Countable W] in
theorem prob_embedding (f : G ↪g H) (S : Set V) (v : V) : prob H (f '' S) (f v) = prob G S v := by
  simp only [prob, occ_embedding]
  --> ⊢ (times W).real {t | Occ G S (t ∘ ⇑f) v} = (times V).real {t | Occ G S t v}
  exact (iid_comp f.injective).measureReal_preimage measurable_Occ.setOf.nullMeasurableSet

omit [Countable W] in
theorem prob_iso (f : G ≃g H) (v : V) : prob H .univ (f v) = prob G .univ v := by
  simpa using prob_embedding f.toEmbedding .univ v

omit [Countable W] in
theorem prob_range {f : V → W} (hf : Injective f) (ha : ∀ a b, H.Adj (f a) (f b) ↔ G.Adj a b) (v : V) :
    prob H (Set.range f) (f v) = prob G .univ v := by
  simpa using prob_embedding (G := G) (H := H) ⟨⟨f, hf⟩, ha _ _⟩ .univ v

theorem prob_induce (v : S) : prob (G.induce S) .univ v = prob G S v := by
  simpa using (prob_range (G := G.induce S) (H := G) Subtype.val_injective (by simp) v).symm

omit [Countable W] in
/-- Invariance under isomorphisms of the induced graph. -/
theorem prob_image {f : V → W} (hf : S.InjOn f) (ha : ∀ a ∈ S, ∀ b ∈ S, (H.Adj (f a) (f b) ↔ G.Adj a b))
    (hv : v ∈ S) : prob H (f '' S) (f v) = prob G S v := by
  rw [← prob_induce ⟨v, hv⟩, Set.image_eq_range]
  --> ⊢ prob H (Set.range fun x => f ↑x) (f v) = prob (SimpleGraph.induce S G) Set.univ ⟨v, hv⟩
  exact prob_range (f := fun a : S => f a) hf.injective (fun a b => ha a a.2 b b.2) ⟨v, hv⟩

/-- Locality, in its general form: any random set that obeys the greedy rule at distances `< n` from `v`,
for times that are independent and uniform at distances `≤ n`, contains `v` with nearly probability
`prob G S v`. -/
theorem DegLE.abs_sub_prob_le (hG : DegLE G Δ) {Ω : Type*} [MeasurableSpace Ω] {P : Measure Ω}
    [IsFiniteMeasure P] {T : Ω → V → ℝ} {σ : Ω → V → Prop} {B : Set V} (hB : G.ball v (n + 1 : ℕ) ⊆ B)
    (hT : MeasurePreserving (fun ω (w : B) => T ω w) P (times B))
    (hσ : ∀ᵐ ω ∂P, (∀ w ∈ G.ball v n, Rule G S (T ω) (σ ω) w) ∧ ∀ w, σ ω w → w ∈ S) :
    |P.real {ω | σ ω v} - prob G S v| ≤ Δ ^ n / (n + 1).factorial := by
  have mono {s s' : Set Ω} (h : ∀ᵐ ω ∂P, ω ∈ s → ω ∈ s') : P.real s ≤ P.real s' :=
    ENNReal.toReal_mono (by finiteness) (measure_mono_ae h)
  let lo (t : V → ℝ) := OccN G S t n v ∧ ¬ Desc G S t n v
  let hi (t : V → ℝ) := OccN G S t n v ∨ Desc G S t n v
  have e1 := measureReal_of_local hT (E := lo) (by fun_prop) fun t t' h =>
    and_congr (occN_local fun w hw => h w (hB hw)) (desc_local fun w hw => h w (hB hw)).not
  --> e1 : P.real {ω | lo (T ω)} = (iid V unif).real {t | lo t}
  have e2 := measureReal_of_local hT (E := hi) (by fun_prop) fun t t' h =>
    or_congr (occN_local fun w hw => h w (hB hw)) (desc_local fun w hw => h w (hB hw))
  --> e2 : P.real {ω | hi (T ω)} = (iid V unif).real {t | hi t}
  have a1 : P.real {ω | lo (T ω)} ≤ P.real {ω | σ ω v} :=
    mono (hσ.mono fun ω h hl => (iff_occN_of_rule h.1 h.2 hl.2).2 hl.1)
  have a2 : P.real {ω | σ ω v} ≤ P.real {ω | hi (T ω)} :=
    mono (hσ.mono fun ω h hs => or_iff_not_imp_right.2 fun hd => (iff_occN_of_rule h.1 h.2 hd).1 hs)
  have b1 : (times V).real {t | lo t} ≤ prob G S v := measureReal_mono fun t hl => (occ_iff_occN hl.2).2 hl.1
  have b2 : prob G S v ≤ (times V).real {t | hi t} :=
    measureReal_mono fun t hs => or_iff_not_imp_right.2 fun hd => (occ_iff_occN hd).1 hs
  have c : (times V).real {t | hi t} ≤ (times V).real ({t | lo t} ∪ {t | Desc G S t n v}) :=
    measureReal_mono fun t h => or_iff_not_imp_right.2 fun hd => ⟨Or.resolve_right h hd, hd⟩
  grw [measureReal_union_le, hG.measureReal_desc] at c
  --> c : (times V).real {t | hi t} ≤ (times V).real {t | lo t} + ↑Δ ^ n / ↑(n + 1).factorial
  rw [abs_le]
  --> ⊢ -(↑Δ ^ n / ↑(n + 1).factorial) ≤ P.real {ω | σ ω v} - prob G S v ∧ P.real {ω | σ ω v} - prob G S v ≤ ↑Δ ^ n / ↑(n + 1).factorial
  constructor <;> linarith

omit [Countable W] in
/-- Locality for a region `T` of another graph that looks like `G` around `f v`. -/
theorem DegLE.abs_prob_sub_le (hG : DegLE G Δ) {T : Set W} (hH : ∀ᵐ t ∂times W, Good H T t) {f : V → W}
    (hf : (G.ball v (n + 1 : ℕ)).InjOn f)
    (h : ∀ w ∈ G.ball v n, f w ∈ T ∧ (∀ u, G.Adj w u → H.Adj (f w) (f u)) ∧
      ∀ y ∈ T, H.Adj (f w) y → ∃ u, G.Adj w u ∧ f u = y) :
    |prob H T (f v) - prob G .univ v| ≤ Δ ^ n / (n + 1).factorial :=
  hG.abs_sub_prob_le (T := (· ∘ f)) (σ := fun t => Occ H T t ∘ f) subset_rfl (iid_comp hf.injective)
    (hH.mono fun _ ht => ⟨fun w hw => (ht.rule (f w)).comap (fun _ => Occ.mem) (h w hw).2.1 (h w hw).2.2
      (iff_of_true (h w hw).1 trivial), fun _ _ => trivial⟩)

end RSA

end

section -- Base.King


/-! The king graph, the density `rho` of tiles, and its approximation by regions, tori and cylinders. -/

namespace RSA

open MeasureTheory Function Filter Topology

/-- Two corners are adjacent when their tiles overlap. -/
def king : SimpleGraph (ℤ × ℤ) where
  Adj v w := (v.1 ≠ w.1 ∨ v.2 ≠ w.2) ∧ v.1 ≤ w.1 + 1 ∧ w.1 ≤ v.1 + 1 ∧ v.2 ≤ w.2 + 1 ∧ w.2 ≤ v.2 + 1
  symm := ⟨fun _ _ h => by omega⟩
  loopless := ⟨fun _ h => by omega⟩

variable {v w : ℤ × ℤ} {n : ℕ}

/-- In a form that `omega` can use. -/
theorem king_adj : king.Adj v w ↔
    (v.1 ≠ w.1 ∨ v.2 ≠ w.2) ∧ v.1 ≤ w.1 + 1 ∧ w.1 ≤ v.1 + 1 ∧ v.2 ≤ w.2 + 1 ∧ w.2 ≤ v.2 + 1 := Iff.rfl

instance decidableKingAdj : DecidableRel king.Adj := fun _ _ => decidable_of_iff _ king_adj.symm

/-- The probability that a given site of the infinite lattice is the corner of a tile. -/
noncomputable def rho : ℝ := prob king .univ 0

/-- Bounds the probability of a descending path of `n` steps from a given site. -/
noncomputable def pathErr (n : ℕ) : ℝ := 8 ^ n / (n + 1).factorial

theorem pathErr_nonneg : 0 ≤ pathErr n := by unfold pathErr; /-> ⊢ 0 ≤ 8 ^ n / ↑(n + 1).factorial -/ positivity

theorem tendsto_pathErr : Tendsto pathErr atTop (𝓝 0) := tendsto_pathBound 8

def kingSteps : Finset (ℤ × ℤ) := {(-1, -1), (0, -1), (1, -1), (-1, 0), (1, 0), (-1, 1), (0, 1), (1, 1)}

theorem mem_kingSteps : v ∈ kingSteps ↔ king.Adj 0 v := by
  simp only [kingSteps, king_adj, Finset.mem_insert, Finset.mem_singleton, Prod.ext_iff, Prod.fst_zero, Prod.snd_zero]
  --> ⊢ v.1 = -1 ∧ v.2 = -1 ∨ v.1 = 0 ∧ v.2 = -1 ∨ v.1 = 1 ∧ v.2 = -1 ∨ v.1 = -1 ∧ v.2 = 0 ∨ v.1 = 1 ∧ v.2 = 0 ∨ v.1 = -1 ∧ v.2 = 1 ∨ v.1 = 0 ∧ v.2 = 1 ∨ v.1 = 1 ∧ v.2 = 1 ↔ (0 ≠ v.1 ∨ 0 ≠ v.2) ∧ 0 ≤ v.1 + 1 ∧ v.1 ≤ 0 + 1 ∧ 0 ≤ v.2 + 1 ∧ v.2 ≤ 0 + 1
  omega

theorem king_adj_add (a : ℤ × ℤ) : king.Adj (a + v) (a + w) ↔ king.Adj v w := by
  simp only [king_adj, Prod.fst_add, Prod.snd_add]
  --> ⊢ (a.1 + v.1 ≠ a.1 + w.1 ∨ a.2 + v.2 ≠ a.2 + w.2) ∧ a.1 + v.1 ≤ a.1 + w.1 + 1 ∧ a.1 + w.1 ≤ a.1 + v.1 + 1 ∧ a.2 + v.2 ≤ a.2 + w.2 + 1 ∧ a.2 + w.2 ≤ a.2 + v.2 + 1 ↔ (v.1 ≠ w.1 ∨ v.2 ≠ w.2) ∧ v.1 ≤ w.1 + 1 ∧ w.1 ≤ v.1 + 1 ∧ v.2 ≤ w.2 + 1 ∧ w.2 ≤ v.2 + 1
  omega

theorem king_adj_iff_sub : king.Adj v w ↔ w - v ∈ kingSteps := by
  simpa [mem_kingSteps] using king_adj_add (v := 0) (w := w - v) v

theorem neg_mem_kingSteps : ∀ d ∈ kingSteps, -d ∈ kingSteps := by decide

theorem degLE_king : DegLE king 8 := fun v =>
  ⟨kingSteps.image (v + ·), Finset.card_image_le, fun w h => Finset.mem_image.2 ⟨_, king_adj_iff_sub.1 h, by simp⟩⟩

/-- The sites at distance `< n` from `v`: a square of side `2n - 1`. -/
noncomputable def box (v : ℤ × ℤ) (n : ℕ) : Finset (ℤ × ℤ) :=
  Finset.Ioo (v.1 - n) (v.1 + n) ×ˢ Finset.Ioo (v.2 - n) (v.2 + n)

theorem mem_box : w ∈ box v n ↔ (v.1 - n < w.1 ∧ w.1 < v.1 + n) ∧ v.2 - n < w.2 ∧ w.2 < v.2 + n := by
  simp [box]

theorem king_ball_subset : king.ball v n ⊆ box v n := by
  intro w hw
  --> w : ℤ × ℤ;  hw : w ∈ king.ball v ↑n  ⊢ w ∈ ↑(box v n)
  obtain ⟨p, hp⟩ := SimpleGraph.exists_walk_of_edist_ne_top (SimpleGraph.mem_ball.1 hw).ne_top
  --> p : king.Walk w v;  hp : ↑p.length = king.edist w v
  rw [SimpleGraph.mem_ball, ← hp, Nat.cast_lt] at hw
  --> hw : p.length < n
  have : w ∈ box v (p.length + 1) := by
    clear hp hw
    induction p with
    --> ⊢ u✝ ∈ box u✝ (SimpleGraph.Walk.nil.length + 1)
    | nil => simp [mem_box]
    | cons h p ih =>
      --> h : king.Adj u✝ v✝;  p : king.Walk v✝ w✝;  ih : v✝ ∈ box w✝ (p.length + 1)
      --> ⊢ u✝ ∈ box w✝ ((SimpleGraph.Walk.cons h p).length + 1)
      have := king_adj.1 h
      --> this : (u✝.1 ≠ v✝.1 ∨ u✝.2 ≠ v✝.2) ∧ u✝.1 ≤ v✝.1 + 1 ∧ v✝.1 ≤ u✝.1 + 1 ∧ u✝.2 ≤ v✝.2 + 1 ∧ v✝.2 ≤ u✝.2 + 1
      simp only [mem_box, SimpleGraph.Walk.length_cons] at *
      --> ih : (w✝.1 - ↑(p.length + 1) < v✝.1 ∧ v✝.1 < w✝.1 + ↑(p.length + 1)) ∧ w✝.2 - ↑(p.length + 1) < v✝.2 ∧ v✝.2 < w✝.2 + ↑(p.length + 1)
      --> ⊢ (w✝.1 - ↑(p.length + 1 + 1) < u✝.1 ∧ u✝.1 < w✝.1 + ↑(p.length + 1 + 1)) ∧ w✝.2 - ↑(p.length + 1 + 1) < u✝.2 ∧ u✝.2 < w✝.2 + ↑(p.length + 1 + 1)
      omega
  simp only [Finset.mem_coe, mem_box] at *
  --> this : (v.1 - ↑(p.length + 1) < w.1 ∧ w.1 < v.1 + ↑(p.length + 1)) ∧ v.2 - ↑(p.length + 1) < w.2 ∧ w.2 < v.2 + ↑(p.length + 1)
  --> ⊢ (v.1 - ↑n < w.1 ∧ w.1 < v.1 + ↑n) ∧ v.2 - ↑n < w.2 ∧ w.2 < v.2 + ↑n
  omega

/-- Translation invariance. -/
theorem prob_add (a : ℤ × ℤ) (S : Set (ℤ × ℤ)) (v : ℤ × ℤ) : prob king ((a + ·) '' S) (a + v) = prob king S v :=
  prob_embedding (G := king) (H := king) ⟨addLeftEmbedding a, king_adj_add a⟩ S v

theorem prob_swap (S : Set (ℤ × ℤ)) (v : ℤ × ℤ) : prob king (Prod.swap '' S) v.swap = prob king S v :=
  prob_embedding (G := king) (H := king) ⟨⟨Prod.swap, Prod.swap_injective⟩, by
    --> ⊢ ∀ {a b : ℤ × ℤ}, king.Adj ({ toFun := Prod.swap, inj' := ⋯ } a) ({ toFun := Prod.swap, inj' := ⋯ } b) ↔ king.Adj a b
    intros
    --> ⊢ king.Adj ({ toFun := Prod.swap, inj' := ⋯ } a✝) ({ toFun := Prod.swap, inj' := ⋯ } b✝) ↔ king.Adj a✝ b✝
    simp only [king_adj, Embedding.coeFn_mk, Prod.fst_swap, Prod.snd_swap]
    --> ⊢ (a✝.2 ≠ b✝.2 ∨ a✝.1 ≠ b✝.1) ∧ a✝.2 ≤ b✝.2 + 1 ∧ b✝.2 ≤ a✝.2 + 1 ∧ a✝.1 ≤ b✝.1 + 1 ∧ b✝.1 ≤ a✝.1 + 1 ↔ (a✝.1 ≠ b✝.1 ∨ a✝.2 ≠ b✝.2) ∧ a✝.1 ≤ b✝.1 + 1 ∧ b✝.1 ≤ a✝.1 + 1 ∧ a✝.2 ≤ b✝.2 + 1 ∧ b✝.2 ≤ a✝.2 + 1
    omega⟩ S v

theorem prob_reflect (S : Set (ℤ × ℤ)) (v : ℤ × ℤ) :
    prob king ((fun w => (-w.1, w.2)) '' S) (-v.1, v.2) = prob king S v :=
  prob_embedding (G := king) (H := king) ⟨⟨fun w => (-w.1, w.2), neg_injective.prodMap injective_id⟩, by
    --> ⊢ ∀ {a b : ℤ × ℤ}, king.Adj ({ toFun := fun w => (-w.1, w.2), inj' := ⋯ } a) ({ toFun := fun w => (-w.1, w.2), inj' := ⋯ } b) ↔ king.Adj a b
    intros
    --> ⊢ king.Adj (… a✝) (… b✝) ↔ king.Adj a✝ b✝
    simp only [king_adj, Embedding.coeFn_mk]
    --> ⊢ (-a✝.1 ≠ -b✝.1 ∨ a✝.2 ≠ b✝.2) ∧ -a✝.1 ≤ -b✝.1 + 1 ∧ -b✝.1 ≤ -a✝.1 + 1 ∧ a✝.2 ≤ b✝.2 + 1 ∧ b✝.2 ≤ a✝.2 + 1 ↔ (a✝.1 ≠ b✝.1 ∨ a✝.2 ≠ b✝.2) ∧ a✝.1 ≤ b✝.1 + 1 ∧ b✝.1 ≤ a✝.1 + 1 ∧ a✝.2 ≤ b✝.2 + 1 ∧ b✝.2 ≤ a✝.2 + 1
    omega⟩ S v

theorem prob_univ (v : ℤ × ℤ) : prob king .univ v = rho := by
  simpa [rho, (add_left_surjective v).range_eq] using prob_add v .univ 0

/-- Any region, finite or not, that contains a box around `v`. -/
theorem abs_prob_sub_rho {S : Set (ℤ × ℤ)} (hS : ∀ w ∈ box v n, w ∈ S) : |prob king S v - rho| ≤ pathErr n :=
  prob_univ v ▸ degLE_king.abs_prob_sub_le (f := id) (degLE_king.ae_good.mono fun _ h => h S) (Set.injOn_id _)
    fun w hw => ⟨hS w (king_ball_subset hw), fun _ h => h, fun y _ h => ⟨y, h, rfl⟩⟩

theorem tendsto_rho_of_le {ι : Type*} {l : Filter ι} {f : ι → ℝ} (h : ∀ n, ∀ᶠ i in l, |f i - rho| ≤ pathErr n) :
    Tendsto f l (𝓝 rho) :=
  Metric.tendsto_nhds.2 fun _ hε =>
    let ⟨n, hn⟩ := (tendsto_pathErr.eventually_lt_const hε).exists
    (h n).mono fun _ hi => hi.trans_lt hn

/-- `rho` is the limit along any family of regions in which the site gets far from the boundary. -/
theorem tendsto_prob {ι : Type*} {l : Filter ι} {S : ι → Set (ℤ × ℤ)} {v : ι → ℤ × ℤ}
    (h : ∀ n, ∀ᶠ i in l, ∀ w ∈ box (v i) n, w ∈ S i) : Tendsto (fun i => prob king (S i) (v i)) l (𝓝 rho) :=
  tendsto_rho_of_le fun n => (h n).mono fun _ => abs_prob_sub_rho

theorem tendsto_prob_box : Tendsto (fun n => prob king (box 0 n) 0) atTop (𝓝 rho) :=
  tendsto_prob fun n => (eventually_ge_atTop n).mono fun m hm w hw => by
    --> ⊢ w ∈ ↑(box 0 m)
    simp only [Finset.mem_coe, mem_box] at *
    --> hw : (0.1 - ↑n < w.1 ∧ w.1 < 0.1 + ↑n) ∧ 0.2 - ↑n < w.2 ∧ w.2 < 0.2 + ↑n
    --> ⊢ (0.1 - ↑m < w.1 ∧ w.1 < 0.1 + ↑m) ∧ 0.2 - ↑m < w.2 ∧ w.2 < 0.2 + ↑m
    omega

/-- Arbitrary boundary conditions: a random set need only obey the rule inside `box v n`, for times that
are independent and uniform on a set containing `box v (n + 1)`. -/
theorem abs_sub_rho {Ω : Type*} [MeasurableSpace Ω] {P : Measure Ω} [IsFiniteMeasure P] {T : Ω → ℤ × ℤ → ℝ}
    {σ : Ω → ℤ × ℤ → Prop} {B : Set (ℤ × ℤ)} (hB : ∀ w ∈ box v (n + 1), w ∈ B)
    (hT : MeasurePreserving (fun ω (w : B) => T ω w) P (times B))
    (hσ : ∀ᵐ ω ∂P, ∀ w ∈ box v n, (σ ω w ↔ ∀ u, king.Adj w u → T ω u < T ω w → ¬ σ ω u)) :
    |P.real {ω | σ ω v} - rho| ≤ pathErr n :=
  prob_univ v ▸ degLE_king.abs_sub_prob_le (king_ball_subset.trans hB) hT (hσ.mono fun _ h =>
    ⟨fun w hw => (h w (king_ball_subset hw)).trans (by simp), fun _ _ => trivial⟩)

/-! ### Quotients: tori, cylinders and helices -/

variable {A : Type*} [AddCommGroup A] {φ : ℤ × ℤ →+ A}

/-- The king graph wrapped by `φ`. -/
def kingOn (φ : ℤ × ℤ →+ A) : SimpleGraph A where
  Adj a b := a ≠ b ∧ ∃ d ∈ kingSteps, a + φ d = b
  symm := ⟨fun _ _ ⟨h, d, hd, e⟩ => ⟨h.symm, -d, neg_mem_kingSteps d hd, by simp [← e]⟩⟩
  loopless := ⟨fun _ h => h.1 rfl⟩

theorem kingOn_adj {a b : A} : (kingOn φ).Adj a b ↔ a ≠ b ∧ ∃ d ∈ kingSteps, a + φ d = b := Iff.rfl

theorem degLE_kingOn : DegLE (kingOn φ) 8 := by
  classical
  exact fun a => ⟨kingSteps.image (a + φ ·), Finset.card_image_le, fun _ h => Finset.mem_image.2 h.2⟩

theorem rule_kingOn {α : Type*} [LinearOrder α] {S : Set A} {t : A → α} {σ : A → Prop} {a : A} :
    Rule (kingOn φ) S t σ a ↔ (σ a ↔ a ∈ S ∧ ∀ d ∈ kingSteps, t (a + φ d) < t a → ¬ σ (a + φ d)) :=
  iff_congr Iff.rfl (and_congr_right' ⟨fun h d hd hl => h _ ⟨ne_of_apply_ne t hl.ne', d, hd, rfl⟩ hl,
    fun h _ ⟨_, d, hd, e⟩ => e ▸ h d hd⟩)

variable [Countable A]

theorem prob_kingOn_univ (a : A) : prob (kingOn φ) .univ a = prob (kingOn φ) .univ 0 := by
  rw [← prob_iso (G := kingOn φ) (H := kingOn φ) ⟨Equiv.addLeft a, by simp [kingOn_adj, add_assoc]⟩ 0]
  --> ⊢ prob (kingOn φ) Set.univ a = prob (kingOn φ) Set.univ ({ toEquiv := Equiv.addLeft a, map_rel_iff' := ⋯ } 0)
  exact congrArg _ (add_zero a).symm

/-- Any region of a quotient whose periods are all longer than `2n`. -/
theorem abs_prob_kingOn_sub_rho (hφ : ∀ d ∈ box 0 (2 * n + 1), φ d = 0 → d = 0) {S : Set A} {a : A}
    (hS : ∀ d ∈ box 0 n, a + φ d ∈ S) : |prob (kingOn φ) S a - rho| ≤ pathErr n := by
  have hi : Set.InjOn (a + φ ·) (box 0 (n + 1)) := fun x hx y hy e =>
    sub_eq_zero.1 (hφ _ (by simp [mem_box] at *; omega) (by simpa [sub_eq_zero] using e))
  have := degLE_king.abs_prob_sub_le (H := kingOn φ) (degLE_kingOn.ae_good.mono fun _ h => h S)
    (hi.mono king_ball_subset) fun w hw => by
      --> w : ℤ × ℤ;  hw : w ∈ king.ball 0 ↑n
      --> ⊢ a + φ w ∈ S ∧ (∀ (u : ℤ × ℤ), king.Adj w u → (kingOn φ).Adj (a + φ w) (a + φ u)) ∧ ∀ y ∈ S, (kingOn φ).Adj (a + φ w) y → ∃ u, king.Adj w u ∧ a + φ u = y
      replace hw := king_ball_subset hw
      --> hw : w ∈ ↑(box 0 n)
      refine ⟨hS w hw, fun u hu => ⟨fun e => hu.ne (hi ?_ ?_ e), _, king_adj_iff_sub.1 hu, by simp⟩, ?_⟩
      --> u : ℤ × ℤ;  hu : king.Adj w u;  e : a + φ w = a + φ u  ⊢ w ∈ ↑(box 0 (n + 1))
      · simp [mem_box] at hw ⊢; /-> hw : (-↑n < w.1 ∧ w.1 < ↑n) ∧ -↑n < w.2 ∧ w.2 < ↑n  ⊢ (-1 < w.1 + ↑n ∧ w.1 ≤ ↑n) ∧ -1 < w.2 + ↑n ∧ w.2 ≤ ↑n -/ omega
      --> u : ℤ × ℤ;  hu : king.Adj w u;  e : a + φ w = a + φ u  ⊢ u ∈ ↑(box 0 (n + 1))
      · simp [mem_box, king_adj] at hw hu ⊢; /-> hw : (-↑n < w.1 ∧ w.1 < ↑n) ∧ -↑n < w.2 ∧ w.2 < ↑n;  hu : (¬w.1 = u.1 ∨ ¬w.2 = u.2) ∧ w.1 ≤ u.1 + 1 ∧ u.1 ≤ w.1 + 1 ∧ w.2 ≤ u.2 + 1 ∧ u.2 ≤ w.2 + 1  ⊢ (-1 < u.1 + ↑n ∧ u.1 ≤ ↑n) ∧ -1 < u.2 + ↑n ∧ u.2 ≤ ↑n -/ omega
      --> ⊢ ∀ y ∈ S, (kingOn φ).Adj (a + φ w) y → ∃ u, king.Adj w u ∧ a + φ u = y
      · rintro _ - ⟨-, d, hd, rfl⟩
        --> d : ℤ × ℤ;  hd : d ∈ kingSteps  ⊢ ∃ u, king.Adj w u ∧ a + φ u = a + φ w + φ d
        exact ⟨w + d, by simpa [king_adj_iff_sub], by simp [add_assoc]⟩
  --> this : |prob (kingOn φ) S (a + φ 0) - prob king Set.univ 0| ≤ ↑8 ^ n / ↑(n + 1).factorial
  simpa [rho, pathErr] using this

/-- The torus with sides `a` and `b`. A side 0 is infinite, since `ZMod 0` is `ℤ`. -/
def torusMap (a b : ℕ) : ℤ × ℤ →+ ZMod a × ZMod b := (Int.castAddHom _).prodMap (Int.castAddHom _)

def cylinderMap (a : ℕ) : ℤ × ℤ →+ ZMod a × ℤ := (Int.castAddHom _).prodMap (.id ℤ)

/-- Helical boundary conditions, with `R` being `ℤ` or `ZMod N`. -/
def helixMap (R : Type*) [CommRing R] (a : ℕ) : ℤ × ℤ →+ R :=
  .mk' (fun d => (d.1 + a * d.2 : ℤ)) fun _ _ => by simp only [Prod.fst_add, Prod.snd_add]; push_cast; /-> ⊢ ↑x✝¹.1 + ↑x✝.1 + ↑a * (↑x✝¹.2 + ↑x✝.2) = ↑x✝¹.1 + ↑a * ↑x✝¹.2 + (↑x✝.1 + ↑a * ↑x✝.2) -/ ring

theorem int_eq_zero_of_dvd {a m : ℕ} {x : ℤ} (h : (a : ℤ) ∣ x) (ha : a = 0 ∨ m ≤ a) (hx : 0 - m < x ∧ x < 0 + m) :
    x = 0 := by
  obtain rfl | ha := ha
  --> h : ↑0 ∣ x
  · simpa using h
  --> ha : m ≤ a
  · exact Int.eq_zero_of_abs_lt_dvd h (abs_lt.2 (by omega))

theorem torusMap_ker {a b m : ℕ} (ha : a = 0 ∨ m ≤ a) (hb : b = 0 ∨ m ≤ b) :
    ∀ d ∈ box 0 m, torusMap a b d = 0 → d = 0 := fun _ hd e => Prod.ext
  (int_eq_zero_of_dvd ((ZMod.intCast_zmod_eq_zero_iff_dvd _ _).1 (congrArg Prod.fst e)) ha (mem_box.1 hd).1)
  (int_eq_zero_of_dvd ((ZMod.intCast_zmod_eq_zero_iff_dvd _ _).1 (congrArg Prod.snd e)) hb (mem_box.1 hd).2)

theorem cylinderMap_ker {a m : ℕ} (ha : m ≤ a) : ∀ d ∈ box 0 m, cylinderMap a d = 0 → d = 0 :=
  torusMap_ker (b := 0) (.inr ha) (.inl rfl)

theorem helixMap_ker {a m : ℕ} (ha : m ≤ a) : ∀ d ∈ box 0 m, helixMap ℤ a d = 0 → d = 0 := by
  intro d hd (e : d.1 + a * d.2 = 0)
  --> d : ℤ × ℤ;  hd : d ∈ box 0 m;  e : d.1 + ↑a * d.2 = 0
  rw [mem_box] at hd
  --> hd : (0.1 - ↑m < d.1 ∧ d.1 < 0.1 + ↑m) ∧ 0.2 - ↑m < d.2 ∧ d.2 < 0.2 + ↑m
  have h1 : d.1 = 0 := int_eq_zero_of_dvd ⟨-d.2, by linarith⟩ (.inr ha) hd.1
  have : a ≠ 0 := by omega
  exact Prod.ext h1 (by simpa [h1, this] using e)

theorem helixMap_zmod_ker {a m N : ℕ} (ha : m ≤ a) (hN : a * m ≤ N) :
    ∀ d ∈ box 0 m, helixMap (ZMod N) a d = 0 → d = 0 := by
  refine fun d hd e => helixMap_ker ha d hd
    (int_eq_zero_of_dvd (x := d.1 + a * d.2) ((ZMod.intCast_zmod_eq_zero_iff_dvd _ _).1 e) (.inr hN) ?_)
  --> d : ℤ × ℤ;  hd : d ∈ box 0 m;  e : (helixMap (ZMod N) a) d = 0
  --> ⊢ 0 - ↑(a * m) < d.1 + ↑a * d.2 ∧ d.1 + ↑a * d.2 < 0 + ↑(a * m)
  simp only [mem_box, Prod.fst_zero, Prod.snd_zero] at hd
  --> hd : (0 - ↑m < d.1 ∧ d.1 < 0 + ↑m) ∧ 0 - ↑m < d.2 ∧ d.2 < 0 + ↑m
  have h1 : a * d.2 ≤ a * (m - 1 : ℤ) := by gcongr; /-> ⊢ d.2 ≤ ↑m - 1 -/ omega
  have h2 : a * (1 - m : ℤ) ≤ a * d.2 := by gcongr; /-> ⊢ 1 - ↑m ≤ d.2 -/ omega
  zify at ha
  --> ha : ↑m ≤ ↑a
  push_cast
  --> ⊢ 0 - ↑a * ↑m < d.1 + ↑a * d.2 ∧ d.1 + ↑a * d.2 < 0 + ↑a * ↑m
  constructor <;> linarith

theorem abs_prob_torus_sub_rho {a b : ℕ} (ha : 2 * n < a) (hb : 2 * n < b) (x : ZMod a × ZMod b) :
    |prob (kingOn (torusMap a b)) .univ x - rho| ≤ pathErr n :=
  have : NeZero a := ⟨by omega⟩
  have : NeZero b := ⟨by omega⟩
  abs_prob_kingOn_sub_rho (torusMap_ker (.inr ha) (.inr hb)) fun _ _ => trivial

theorem abs_prob_cylinder_sub_rho {a : ℕ} (ha : 2 * n < a) {S : Set (ZMod a × ℤ)} {x : ZMod a × ℤ}
    (hS : ∀ y : ZMod a × ℤ, x.2 - n < y.2 → y.2 < x.2 + n → y ∈ S) :
    |prob (kingOn (cylinderMap a)) S x - rho| ≤ pathErr n := by
  have : NeZero a := ⟨by omega⟩
  refine abs_prob_kingOn_sub_rho (cylinderMap_ker ha) fun d hd => hS _ ?_ ?_ <;>
    simp [mem_box, cylinderMap] at hd ⊢ <;> omega

end RSA

end

section -- Base.Value


/-! The number in the problem is `4 * rho`. -/

namespace RSA

open MeasureTheory Function Filter Topology Problem

variable {L : ℕ}

def siteEmb (x : Site L) : ℤ × ℤ := (x.1.val, x.2.val)

theorem siteEmb_injective : Injective (siteEmb (L := L)) := fun a b h => by
  simpa [siteEmb, Prod.ext_iff, Fin.ext_iff] using h

/-- The king graph on the problem's sites. -/
def kingSite (L : ℕ) : SimpleGraph (Site L) := king.comap siteEmb

theorem far_iff {x y : Site L} :
    (2 ≤ Nat.dist x.1 y.1 ∨ 2 ≤ Nat.dist x.2 y.2) ↔ x ≠ y ∧ ¬ (kingSite L).Adj x y := by
  simp only [kingSite, SimpleGraph.comap_adj, king_adj, siteEmb, Nat.dist, ne_eq, Prod.ext_iff, Fin.ext_iff]
  --> ⊢ 2 ≤ ↑x.1 - ↑y.1 + (↑y.1 - ↑x.1) ∨ 2 ≤ ↑x.2 - ↑y.2 + (↑y.2 - ↑x.2) ↔ ¬(↑x.1 = ↑y.1 ∧ ↑x.2 = ↑y.2) ∧ ¬((¬↑↑x.1 = ↑↑y.1 ∨ ¬↑↑x.2 = ↑↑y.2) ∧ ↑↑x.1 ≤ ↑↑y.1 + 1 ∧ ↑↑y.1 ≤ ↑↑x.1 + 1 ∧ ↑↑x.2 ≤ ↑↑y.2 + 1 ∧ ↑↑y.2 ≤ ↑↑x.2 + 1)
  omega

theorem mem_place {S : Finset (Site L)} {x v : Site L} :
    v ∈ place S x ↔ v ∈ S ∨ v = x ∧ ∀ y ∈ S, ¬ (kingSite L).Adj x y := by
  unfold place
  --> ⊢ (v ∈ if ∀ y ∈ S, 2 ≤ (↑x.1).dist ↑y.1 ∨ 2 ≤ (↑x.2).dist ↑y.2 then insert x S else S) ↔ …
  split_ifs with h <;> simp only [far_iff] at h <;> grind

theorem mem_foldl_place {α : Type*} [LinearOrder α] {t : Site L → α} {l : List (Site L)}
    (h : l.Pairwise (t · < t ·)) (v : Site L) : v ∈ l.foldl place ∅ ↔ Occ (kingSite L) {x | x ∈ l} t v := by
  refine occ_unique (σ := (· ∈ l.foldl place ∅)) (Set.toFinite _) ?_ v
  --> ⊢ ∀ (v : Site L), Rule (kingSite L) {x | x ∈ l} t (fun x => x ∈ List.foldl place ∅ l) v
  simp only [Rule, Set.mem_ofPred]
  --> ⊢ ∀ (v : Site L), v ∈ List.foldl place ∅ l ↔ v ∈ l ∧ ∀ (w : Site L), (kingSite L).Adj v w → t w < t v → w ∉ List.foldl place ∅ l
  induction l using List.reverseRecOn with
  --> h : List.Pairwise (fun x1 x2 => t x1 < t x2) []
  --> ⊢ ∀ (v : Site L), v ∈ List.foldl place ∅ [] ↔ v ∈ [] ∧ ∀ (w : Site L), (kingSite L).Adj v w → t w < t v → w ∉ List.foldl place ∅ []
  | nil => simp
  | append_singleton l x ih =>
    --> x : Site L
    --> ih : List.Pairwise (fun x1 x2 => t x1 < t x2) l → ∀ (v : Site L), v ∈ List.foldl place ∅ l ↔ v ∈ l ∧ ∀ (w : Site L), (kingSite L).Adj v w → t w < t v → w ∉ List.foldl place ∅ l
    --> h : List.Pairwise (fun x1 x2 => t x1 < t x2) (l ++ [x])
    --> ⊢ ∀ (v : Site L), v ∈ List.foldl place ∅ (l ++ [x]) ↔ v ∈ l ++ [x] ∧ ∀ (w : Site L), (kingSite L).Adj v w → t w < t v → w ∉ List.foldl place ∅ (l ++ [x])
    rw [List.pairwise_append] at h
    --> h : List.Pairwise (fun x1 x2 => t x1 < t x2) l ∧ List.Pairwise (fun x1 x2 => t x1 < t x2) [x] ∧ ∀ a ∈ l, ∀ b ∈ [x], t a < t b
    replace ih := ih h.1
    --> ih : ∀ (v : Site L), v ∈ List.foldl place ∅ l ↔ v ∈ l ∧ ∀ (w : Site L), (kingSite L).Adj v w → t w < t v → w ∉ List.foldl place ∅ l
    replace h : ∀ a ∈ l, t a < t x := fun a ha => h.2.2 a ha x (by simp)
    simp only [List.foldl_concat, mem_place, List.mem_append, List.mem_singleton]
    --> ⊢ ∀ (v : Site L), (v ∈ List.foldl place ∅ l ∨ v = x ∧ ∀ y ∈ List.foldl place ∅ l, ¬(kingSite L).Adj x y) ↔ (v ∈ l ∨ v = x) ∧ ∀ (w : Site L), (kingSite L).Adj v w → t w < t v → ¬(w ∈ List.foldl place ∅ l ∨ w = x ∧ ∀ y ∈ List.foldl place ∅ l, ¬(kingSite L).Adj x y)
    generalize l.foldl place ∅ = S at *
    --> S : Finset (Site L)
    --> ih : ∀ (v : Site L), v ∈ S ↔ v ∈ l ∧ ∀ (w : Site L), (kingSite L).Adj v w → t w < t v → w ∉ S
    --> ⊢ ∀ (v : Site L), (v ∈ S ∨ v = x ∧ ∀ y ∈ S, ¬(kingSite L).Adj x y) ↔ (v ∈ l ∨ v = x) ∧ ∀ (w : Site L), (kingSite L).Adj v w → t w < t v → ¬(w ∈ S ∨ w = x ∧ ∀ y ∈ S, ¬(kingSite L).Adj x y)
    have hS : ∀ a ∈ S, t a < t x := fun a ha => h a ((ih a).1 ha).1
    intro v
    specialize ih v
    --> ih : v ∈ S ↔ v ∈ l ∧ ∀ (w : Site L), (kingSite L).Adj v w → t w < t v → w ∉ S
    specialize h v
    --> h : v ∈ l → t v < t x
    grind

theorem meanTiles_eq_sum (L : ℕ) : meanTiles L = ∑ v, prob (kingSite L) .univ v := by
  simp only [← integral_occ]
  --> ⊢ meanTiles L = ∑ x, ∫ (t : Site L → ℝ), occ (kingSite L) Set.univ t x ∂times (Site L)
  rw [← integral_finsetSum _ fun _ _ => integrable_occ]
  --> ⊢ meanTiles L = ∫ (a : Site L → ℝ), ∑ i, occ (kingSite L) Set.univ a i ∂times (Site L)
  refine (exch_iid.integral_eq (by simp) fun t e he => ?_).symm
  --> t : Site L → ℝ;  e : Fin (L * L) ≃ Site L;  he : StrictMono (t ∘ ⇑e)
  --> ⊢ ∑ i, occ (kingSite L) Set.univ t i = ↑(List.foldl place ∅ (List.ofFn ⇑e)).card
  have := mem_foldl_place (t := t) (l := List.ofFn e) (List.pairwise_ofFn.2 he)
  --> this : ∀ (v : Site L), v ∈ List.foldl place ∅ (List.ofFn ⇑e) ↔ Occ (kingSite L) {x | x ∈ List.ofFn ⇑e} t v
  rw [show {x | x ∈ List.ofFn e} = .univ from Set.eq_univ_of_forall fun x => List.mem_ofFn.2 (e.surjective x)] at this
  --> this : ∀ (v : Site L), v ∈ List.foldl place ∅ (List.ofFn ⇑e) ↔ Occ (kingSite L) Set.univ t v
  simp [occ, ← this]

theorem abs_meanTiles_sub (L n : ℕ) : |meanTiles L - L ^ 2 * rho| ≤ L ^ 2 * pathErr n + 4 * n * L := by
  let e (i : Fin L) : ℝ := if i.val < n then 1 else 0
  have he (i) : 0 ≤ e i := by positivity
  have hs : ∑ i, e i ≤ n := by
    simp only [e, Finset.sum_boole, Nat.cast_le, Fin.card_filter_val_lt, min_le_right]
  have hr : ∑ i : Fin L, e i.rev = ∑ i, e i := Fin.rev_bijective.sum_comp e
  have hv (v : Site L) : |prob (kingSite L) .univ v - rho| ≤ pathErr n + e v.1 + e v.1.rev + e v.2 + e v.2.rev := by
    have := he v.1; have := he v.2; have := he v.1.rev; have := he v.2.rev
    --> this✝² : 0 ≤ e v.1;  this✝¹ : 0 ≤ e v.2;  this✝ : 0 ≤ e v.1.rev;  this : 0 ≤ e v.2.rev
    by_cases h : v.1.val < n ∨ v.1.rev.val < n ∨ v.2.val < n ∨ v.2.rev.val < n
    --> h : ↑v.1 < n ∨ ↑v.1.rev < n ∨ ↑v.2 < n ∨ ↑v.2.rev < n
    · have := pathErr_nonneg (n := n)
      --> this : 0 ≤ pathErr n
      have : |prob (kingSite L) .univ v - rho| ≤ 1 :=
        abs_sub_le_of_nonneg_of_le prob_nonneg prob_le_one prob_nonneg prob_le_one
      have h1 {i : Fin L} (h : i.val < n) : e i = 1 := if_pos h
      rcases h with h | h | h | h <;> linarith [h1 h]
    --> h : ¬(↑v.1 < n ∨ ↑v.1.rev < n ∨ ↑v.2 < n ∨ ↑v.2.rev < n)
    · rw [← prob_range (G := kingSite L) (H := king) siteEmb_injective fun _ _ => Iff.rfl]
      --> ⊢ |prob king (Set.range siteEmb) (siteEmb v) - rho| ≤ pathErr n + e v.1 + e v.1.rev + e v.2 + e v.2.rev
      refine (abs_prob_sub_rho (n := n) fun w hw => ?_).trans (by linarith)
      --> w : ℤ × ℤ;  hw : w ∈ box (siteEmb v) n  ⊢ w ∈ Set.range siteEmb
      simp only [mem_box, siteEmb, Fin.val_rev] at hw h
      --> h : ¬(↑v.1 < n ∨ L - (↑v.1 + 1) < n ∨ ↑v.2 < n ∨ L - (↑v.2 + 1) < n)
      --> hw : (↑↑v.1 - ↑n < w.1 ∧ w.1 < ↑↑v.1 + ↑n) ∧ ↑↑v.2 - ↑n < w.2 ∧ w.2 < ↑↑v.2 + ↑n
      exact ⟨(⟨w.1.toNat, by omega⟩, ⟨w.2.toNat, by omega⟩), by simp only [siteEmb, Prod.ext_iff]; /-> ⊢ ↑w.1.toNat = w.1 ∧ ↑w.2.toNat = w.2 -/ omega⟩
  calc _ = |∑ v : Site L, (prob (kingSite L) .univ v - rho)| := by simp [meanTiles_eq_sum, sq]
    _ ≤ _ := (Finset.abs_sum_le_sum_abs _ _).trans (Finset.sum_le_sum fun v _ => hv v)
    _ = L ^ 2 * pathErr n + 4 * (∑ i, e i) * L := by
      simp only [Fintype.sum_prod_type, Finset.sum_add_distrib, Finset.sum_const, Finset.card_univ,
        Fintype.card_fin, Fintype.card_prod, nsmul_eq_mul, ← Finset.mul_sum, hr, Nat.cast_mul]
      --> ⊢ ↑L * ↑L * pathErr n + ↑L * ∑ i, e i + ↑L * ∑ i, e i + ↑L * ∑ i, e i + ↑L * ∑ i, e i = …
      ring
    _ ≤ _ := by gcongr

theorem tendsto_meanTiles : Tendsto (fun L : ℕ => meanTiles L / (L : ℝ) ^ 2) atTop (𝓝 rho) := by
  refine Metric.tendsto_nhds.2 fun ε hε => ?_
  --> ε : ℝ;  hε : ε > 0  ⊢ ∀ᶠ (x : ℕ) in atTop, dist (meanTiles x / ↑x ^ 2) rho < ε
  obtain ⟨n, hn⟩ := (tendsto_pathErr.eventually_lt_const hε).exists
  --> n : ℕ;  hn : pathErr n < ε
  filter_upwards [eventually_gt_atTop 0,
    (tendsto_const_div_atTop_nhds_zero_nat (4 * n : ℝ)).eventually_lt_const (sub_pos.2 hn)] with L h0 hL
  --> L : ℕ;  h0 : 0 < L;  hL : 4 * ↑n / ↑L < ε - pathErr n  ⊢ dist (meanTiles L / ↑L ^ 2) rho < ε
  calc _ = |(meanTiles L - L ^ 2 * rho) / L ^ 2| := by rw [Real.dist_eq]; congr 1; /-> ⊢ meanTiles L / ↑L ^ 2 - rho = (meanTiles L - ↑L ^ 2 * rho) / ↑L ^ 2 -/ field_simp
    _ ≤ (L ^ 2 * pathErr n + 4 * n * L) / L ^ 2 := by grw [abs_div, abs_sq, abs_meanTiles_sub L n]
    _ = pathErr n + 4 * n / L := by field_simp
    _ < ε := by linarith

theorem value_eq : value = 4 * rho := by
  simpa only [value, mul_div_assoc] using (tendsto_meanTiles.const_mul 4).limsup_eq

theorem upper_of_rho {b : ℝ} (h : 4 * rho ≤ b) : Upper b := by rwa [Upper, value_eq]

theorem lower_of_rho {b : ℝ} (h : b ≤ 4 * rho) : Lower b := by rwa [Lower, value_eq]

end RSA

end

section -- Theory.State


/-! States `(U, J)`: the tiles with corners in `U` are exactly those of `J`. Nothing here is random. -/

namespace RSA

abbrev Pt := ℤ × ℤ

/-- Equal or adjacent. Unfold it for `omega`. -/
def Near (v w : Pt) : Prop := v.1 ≤ w.1 + 1 ∧ w.1 ≤ v.1 + 1 ∧ v.2 ≤ w.2 + 1 ∧ w.2 ≤ v.2 + 1

/-- The 3 by 3 block around `y`. -/
def blk (y : Pt) : Set Pt := {w | Near y w}

/-- The union of the blocks around the sites of `K`. -/
def nbhd (K : Set Pt) : Set Pt := {w | ∃ z ∈ K, Near z w}

/-- An independent set of the king graph. -/
def Packing (J : Set Pt) : Prop := ∀ v ∈ J, ∀ w ∈ J, Near v w → v = w

structure Valid (U J : Set Pt) : Prop where
  finite : U.Finite
  packing : Packing J
  nbhd_sub : nbhd J ⊆ U
  hole : ∃ a, blk a ⊆ U \ J

/-- Translations, the symmetries of the square, and their compositions. -/
inductive Rigid : (Pt → Pt) → Prop
  | shift (a b : ℤ) : Rigid fun v => (v.1 + a, v.2 + b)
  | flipX (a : ℤ) : Rigid fun v => (a - v.1, v.2)
  | swap : Rigid fun v => (v.2, v.1)
  | comp {f g : Pt → Pt} : Rigid f → Rigid g → Rigid fun v => f (g v)

variable {U J U' J' X K : Set Pt} {v w y z : Pt} {f g : Pt → Pt}

instance decidableNear : DecidableRel Near := fun _ _ => by unfold Near; /-> ⊢ Decidable (x✝¹.1 ≤ x✝.1 + 1 ∧ x✝.1 ≤ x✝¹.1 + 1 ∧ x✝¹.2 ≤ x✝.2 + 1 ∧ x✝.2 ≤ x✝¹.2 + 1) -/ infer_instance

@[simp] theorem Near.refl (v : Pt) : Near v v := by unfold Near; /-> ⊢ v.1 ≤ v.1 + 1 ∧ v.1 ≤ v.1 + 1 ∧ v.2 ≤ v.2 + 1 ∧ v.2 ≤ v.2 + 1 -/ omega

theorem Near.symm (h : Near v w) : Near w v := by unfold Near at *; /-> h : v.1 ≤ w.1 + 1 ∧ w.1 ≤ v.1 + 1 ∧ v.2 ≤ w.2 + 1 ∧ w.2 ≤ v.2 + 1  ⊢ w.1 ≤ v.1 + 1 ∧ v.1 ≤ w.1 + 1 ∧ w.2 ≤ v.2 + 1 ∧ v.2 ≤ w.2 + 1 -/ omega

theorem near_comm : Near v w ↔ Near w v := ⟨.symm, .symm⟩

theorem near_iff_adj : Near v w ↔ v = w ∨ king.Adj v w := by
  simp only [Near, king_adj, Prod.ext_iff]
  --> ⊢ v.1 ≤ w.1 + 1 ∧ w.1 ≤ v.1 + 1 ∧ v.2 ≤ w.2 + 1 ∧ w.2 ≤ v.2 + 1 ↔ v.1 = w.1 ∧ v.2 = w.2 ∨ (v.1 ≠ w.1 ∨ v.2 ≠ w.2) ∧ v.1 ≤ w.1 + 1 ∧ w.1 ≤ v.1 + 1 ∧ v.2 ≤ w.2 + 1 ∧ w.2 ≤ v.2 + 1
  omega

@[simp] theorem mem_blk : w ∈ blk y ↔ Near y w := Iff.rfl

theorem mem_nbhd : w ∈ nbhd K ↔ ∃ z ∈ K, Near z w := Iff.rfl

theorem nbhd_eq_iUnion : nbhd K = ⋃ z ∈ K, blk z := by
  ext
  --> x✝ : Pt  ⊢ x✝ ∈ nbhd K ↔ x✝ ∈ ⋃ z ∈ K, blk z
  simp only [mem_nbhd, Set.mem_iUnion, mem_blk, exists_prop]

@[simp] theorem nbhd_empty : nbhd ∅ = ∅ := by simp [nbhd_eq_iUnion]

@[simp] theorem nbhd_singleton : nbhd {y} = blk y := by simp [nbhd_eq_iUnion]

theorem nbhd_union : nbhd (J ∪ K) = nbhd J ∪ nbhd K := by simp only [nbhd_eq_iUnion, Set.biUnion_union]

theorem subset_nbhd : K ⊆ nbhd K := fun z h => ⟨z, h, .refl z⟩

theorem nbhd_mono (h : K ⊆ J) : nbhd K ⊆ nbhd J := fun _ ⟨z, hz, hn⟩ => ⟨z, h hz, hn⟩

theorem finite_blk (y : Pt) : (blk y).Finite :=
  (box y 2).finite_toSet.subset fun w (h : _ ∧ _) => mem_box.2 (by omega)

theorem finite_nbhd (h : K.Finite) : (nbhd K).Finite := nbhd_eq_iUnion ▸ h.biUnion fun z _ => finite_blk z

@[simp] theorem packing_empty : Packing ∅ := fun _ h => h.elim

@[simp] theorem packing_singleton : Packing {y} := fun _ hv _ hw _ => hv.trans hw.symm

theorem Packing.mono (h : Packing J) (hK : K ⊆ J) : Packing K := fun v hv w hw => h v (hK hv) w (hK hw)

theorem valid_root (a : Pt) : Valid (blk a) ∅ := ⟨finite_blk a, packing_empty, by simp, a, by simp⟩

theorem Valid.sub (h : Valid U J) : J ⊆ U := subset_nbhd.trans h.nbhd_sub

/-- Some active site is available for certain. -/
theorem Valid.exists_active (h : Valid U J) : ∃ a ∈ U \ nbhd J, blk a ⊆ U :=
  h.hole.imp fun a ha => ⟨⟨(ha (Near.refl a)).1, fun ⟨_, hz, hn⟩ => (ha hn.symm).2 hz⟩, fun _ hw => (ha hw).1⟩

theorem Valid.mono (h : Valid U J) (hJ : J' ⊆ J) : Valid U J' :=
  ⟨h.finite, h.packing.mono hJ, (nbhd_mono hJ).trans h.nbhd_sub,
    h.hole.imp fun _ ha _ hw => ⟨(ha hw).1, fun e => (ha hw).2 (hJ e)⟩⟩

theorem Valid.remove (h : Valid U J) (z : Pt) : Valid U (J \ {z}) := h.mono fun _ e => e.1

theorem Valid.extend (h : Valid U J) (hf : U'.Finite) (hU : U ⊆ U') (hN : nbhd K ⊆ U') (hK : ∀ z ∈ K, z ∉ U)
    (hP : Packing K) : Valid U' (J ∪ K) := by
  refine ⟨hf, ?_, nbhd_union ▸ Set.union_subset (h.nbhd_sub.trans hU) hN,
    h.hole.imp fun _ ha w hw => ⟨hU (ha hw).1, fun e => e.elim (ha hw).2 fun e => hK w e (ha hw).1⟩⟩
  --> ⊢ Packing (J ∪ K)
  rintro v (hv | hv) w (hw | hw) hn
  --> v : Pt;  hv : v ∈ J;  w : Pt;  hw : w ∈ J;  hn : Near v w  ⊢ v = w
  exacts [h.packing v hv w hw hn, (hK w hw (h.nbhd_sub ⟨v, hv, hn⟩)).elim,
    (hK v hv (h.nbhd_sub ⟨w, hw, hn.symm⟩)).elim, hP v hv w hw hn]

theorem Valid.child (h : Valid U J) (hX : X ⊆ blk y) (hK : K ⊆ blk y \ U) (hP : Packing K) :
    Valid (U ∪ X ∪ nbhd K) (J ∪ K) :=
  h.extend ((h.finite.union ((finite_blk y).subset hX)).union (finite_nbhd ((finite_blk y).subset fun _ e => (hK e).1)))
    (fun _ e => .inl (.inl e)) Set.subset_union_right (fun _ e => (hK e).2) hP

theorem Valid.grow (h : Valid U J) (hX : X.Finite) : Valid (U ∪ X) J := by
  simpa using h.extend (K := ∅) (h.finite.union hX) (by simp) (by simp) (by simp) (by simp)

theorem Rigid.congr (h : Rigid f) (e : ∀ v, f v = g v) : Rigid g := funext e ▸ h

theorem Rigid.refl : Rigid fun v => v := (Rigid.shift 0 0).congr (by simp)

theorem Rigid.flipY (b : ℤ) : Rigid fun v => (v.1, b - v.2) := Rigid.swap.comp ((Rigid.flipX b).comp .swap)

theorem Rigid.inv (h : Rigid f) : ∃ g, Rigid g ∧ (∀ v, g (f v) = v) ∧ ∀ v, f (g v) = v := by
  induction h with
  --> a b : ℤ
  --> ⊢ ∃ g, Rigid g ∧ (∀ (v : Pt), g ((fun v => (v.1 + a, v.2 + b)) v) = v) ∧ ∀ (v : Pt), (fun v => (v.1 + a, v.2 + b)) (g v) = v
  | shift a b => exact ⟨_, .shift (-a) (-b), by simp⟩
  --> a : ℤ
  --> ⊢ ∃ g, Rigid g ∧ (∀ (v : Pt), g ((fun v => (a - v.1, v.2)) v) = v) ∧ ∀ (v : Pt), (fun v => (a - v.1, v.2)) (g v) = v
  | flipX a => exact ⟨_, .flipX a, by simp⟩
  --> ⊢ ∃ g, Rigid g ∧ (∀ (v : Pt), g ((fun v => (v.2, v.1)) v) = v) ∧ ∀ (v : Pt), (fun v => (v.2, v.1)) (g v) = v
  | swap => exact ⟨_, .swap, by simp⟩
  | comp _ _ hf hg =>
    --> a✝¹ : Rigid f✝;  a✝ : Rigid g✝
    --> hf : ∃ g, Rigid g ∧ (∀ (v : Pt), g (f✝ v) = v) ∧ ∀ (v : Pt), f✝ (g v) = v
    --> hg : ∃ g, Rigid g ∧ (∀ (v : Pt), g (g✝ v) = v) ∧ ∀ (v : Pt), g✝ (g v) = v
    --> ⊢ ∃ g, Rigid g ∧ (∀ (v : Pt), g ((fun v => f✝ (g✝ v)) v) = v) ∧ ∀ (v : Pt), (fun v => f✝ (g✝ v)) (g v) = v
    obtain ⟨f', hf, h1, h2⟩ := hf
    --> f' : Pt → Pt;  hf : Rigid f';  h1 : ∀ (v : Pt), f' (f✝ v) = v;  h2 : ∀ (v : Pt), f✝ (f' v) = v
    obtain ⟨g', hg, h3, h4⟩ := hg
    --> g' : Pt → Pt;  hg : Rigid g';  h3 : ∀ (v : Pt), g' (g✝ v) = v;  h4 : ∀ (v : Pt), g✝ (g' v) = v
    exact ⟨_, hg.comp hf, by simp [h1, h2, h3, h4]⟩

theorem Rigid.bijective (h : Rigid f) : f.Bijective :=
  Function.bijective_iff_has_inverse.2 (h.inv.imp fun _ e => e.2)

theorem Rigid.near_iff (h : Rigid f) : Near (f v) (f w) ↔ Near v w := by
  induction h generalizing v w with
  --> a✝¹ : Rigid f✝;  a✝ : Rigid g✝;  hf : ∀ {v w : Pt}, Near (f✝ v) (f✝ w) ↔ Near v w
  --> hg : ∀ {v w : Pt}, Near (g✝ v) (g✝ w) ↔ Near v w
  --> ⊢ Near ((fun v => f✝ (g✝ v)) v) ((fun v => f✝ (g✝ v)) w) ↔ Near v w
  | comp _ _ hf hg => exact hf.trans hg
  | _ => simp only [Near]; omega

theorem Valid.preimage (h : Valid U J) (hf : Rigid f) : Valid (f ⁻¹' U) (f ⁻¹' J) := by
  obtain ⟨a, ha⟩ := hf.bijective.2.exists.1 h.hole
  --> a : Pt;  ha : blk (f a) ⊆ U \ J
  exact ⟨h.finite.preimage hf.bijective.1.injOn,
    fun v hv w hw hn => hf.bijective.1 (h.packing _ hv _ hw (hf.near_iff.2 hn)),
    fun w ⟨z, hz, hn⟩ => h.nbhd_sub ⟨_, hz, hf.near_iff.2 hn⟩, a, fun w hw => ha (hf.near_iff.2 hw)⟩

theorem Rigid.valid_iff (hf : Rigid f) (hU : ∀ v, v ∈ U' ↔ f v ∈ U) (hJ : ∀ v, v ∈ J' ↔ f v ∈ J) :
    Valid U' J' ↔ Valid U J := by
  obtain rfl : U' = f ⁻¹' U := Set.ext hU
  --> ⊢ Valid (f ⁻¹' U) J' ↔ Valid U J
  obtain rfl : J' = f ⁻¹' J := Set.ext hJ
  --> ⊢ Valid (f ⁻¹' U) (f ⁻¹' J) ↔ Valid U J
  obtain ⟨g, hg, -, e⟩ := hf.inv
  --> g : Pt → Pt;  hg : Rigid g;  e : ∀ (v : Pt), f (g v) = v
  exact ⟨fun h => by simpa [Set.preimage_preimage, e] using h.preimage hg, fun h => h.preimage hf⟩

end RSA

end

section -- Theory.Time


/-! The process on a finite graph, in Poisson time: each free site gets a tile at rate 1. -/

namespace RSA

open MeasureTheory ProbabilityTheory Function Classical

variable {V : Type*} [Fintype V] {G : SimpleGraph V} {S : Finset V} {v y : V}

/-- `y` is tried before the other sites of `S`. -/
def triedFirst (S : Finset V) (y : V) : Set (V → ℝ) := {t | ∀ w ∈ S, w ≠ y → t y < t w}

theorem measurableSet_triedFirst : MeasurableSet (triedFirst S y) := by unfold triedFirst; /-> ⊢ MeasurableSet {t | ∀ w ∈ S, w ≠ y → t y < t w} -/ measurability

theorem sum_triedFirst (hS : S.Nonempty) {E : Set (V → ℝ)} (hE : MeasurableSet E) :
    ∑ y ∈ S, (times V).real (triedFirst S y ∩ E) = (times V).real E := by
  rw [← measureReal_biUnion_finset (fun a ha b hb h => Set.disjoint_left.2 fun t h1 h2 =>
    (h1.1 b hb h.symm).asymm (h2.1 a ha h)) fun _ _ => measurableSet_triedFirst.inter hE]
  --> ⊢ (times V).real (⋃ b ∈ S, triedFirst S b ∩ E) = (times V).real E
  refine measureReal_congr (Filter.eventuallyEq_set.2 (ae_injective.mono fun t ht => ?_))
  --> t : V → ℝ;  ht : Injective t  ⊢ t ∈ ⋃ b ∈ S, triedFirst S b ∩ E ↔ t ∈ E
  obtain ⟨y, hy, h⟩ := S.exists_min_image t hS
  --> y : V;  hy : y ∈ S;  h : ∀ x' ∈ S, t y ≤ t x'
  simp only [Set.mem_iUnion]
  --> ⊢ (∃ i, ∃ (_ : i ∈ S), t ∈ triedFirst S i ∩ E) ↔ t ∈ E
  exact ⟨fun ⟨_, _, h⟩ => h.2, fun e => ⟨y, hy, fun w hw hn => (h w hw).lt_of_ne (ht.ne hn.symm), e⟩⟩

theorem measureReal_triedFirst (hy : y ∈ S) : S.card * (times V).real (triedFirst S y) = 1 := by
  rw [← probReal_univ (μ := times V), ← sum_triedFirst ⟨y, hy⟩ .univ, ← nsmul_eq_mul, ← Finset.sum_const]
  --> ⊢ ∑ _x ∈ S, (times V).real (triedFirst S y) = ∑ y ∈ S, (times V).real (triedFirst S y ∩ Set.univ)
  refine Finset.sum_congr rfl fun z hz => ?_
  --> z : V;  hz : z ∈ S  ⊢ (times V).real (triedFirst S y) = (times V).real (triedFirst S z ∩ Set.univ)
  rw [← (iid_comp (Equiv.swap y z).injective).measureReal_preimage measurableSet_triedFirst.nullMeasurableSet]
  --> ⊢ (iid V unif).real ((fun x => x ∘ ⇑(Equiv.swap y z)) ⁻¹' triedFirst S y) = …
  congr 1
  --> ⊢ (fun x => x ∘ ⇑(Equiv.swap y z)) ⁻¹' triedFirst S y = triedFirst S z ∩ Set.univ
  ext t
  --> t : V → ℝ  ⊢ t ∈ (fun x => x ∘ ⇑(Equiv.swap y z)) ⁻¹' triedFirst S y ↔ t ∈ triedFirst S z ∩ Set.univ
  simp only [triedFirst, Set.inter_univ, Set.mem_preimage, Set.mem_ofPred, comp, Equiv.swap_apply_left]
  --> ⊢ (∀ w ∈ S, w ≠ y → t z < t ((Equiv.swap y z) w)) ↔ ∀ w ∈ S, w ≠ z → t z < t w
  refine (Equiv.swap y z).forall_congr fun w => ?_
  --> w : V  ⊢ w ∈ S → … ↔ (Equiv.swap y z) w ∈ S → (Equiv.swap y z) w ≠ z → t z < t ((Equiv.swap y z) w)
  rw [Equiv.swap_apply_def]
  --> ⊢ w ∈ S → w ≠ y → t z < t (if w = y then z else if w = z then y else w) ↔ (if w = y then z else if w = z then y else w) ∈ S → (if w = y then z else if w = z then y else w) ≠ z → t z < t (if w = y then z else if w = z then y else w)
  grind

/-- An event that is symmetric in the times of `T` is independent of their order. -/
theorem measureReal_inter_occ {A : Set (V → ℝ)} (hA : MeasurableSet A) (T : Set V)
    (h : ∀ π : Equiv.Perm T, (· ∘ π.ofSubtype) ⁻¹' A = A) :
    (times V).real (A ∩ {t | Occ G T t v}) = (times V).real A * prob G T v := by
  by_cases hv : v ∈ T
  swap
  --> hv : v ∉ T
  · have (t : V → ℝ) : ¬ Occ G T t v := fun ho => hv ho.mem
    simp [prob, this]
  --> hv : v ∈ T
  by_cases h0 : times V A = 0
  --> h0 : (times V) A = 0
  · simp [Measure.real, h0, measure_inter_null_of_null_left _ h0]
  --> h0 : ¬(times V) A = 0
  have := cond_isProbabilityMeasure h0
  --> this : IsProbabilityMeasure (times V)[|A]
  have hm : Measurable fun t : V → ℝ => t ∘ (Subtype.val : T → V) := (iid_comp (ν := unif) Subtype.val_injective).1
  have hE : Exch (((times V)[|A]).map fun t => t ∘ (Subtype.val : T → V)) := by
    refine ⟨Measure.isProbabilityMeasure_map hm.aemeasurable, fun π => ?_, ?_⟩
    --> π : Equiv.Perm { x // x ∈ T }
    --> ⊢ MeasurePreserving (fun x => x ∘ ⇑π) … (Measure.map (fun t => t ∘ Subtype.val) (times V)[|A])
    · have := (iid_comp (ν := unif) π.ofSubtype.injective).restrict_preimage hA
      --> this : MeasurePreserving (fun x => x ∘ ⇑(Equiv.Perm.ofSubtype π)) ((iid V unif).restrict ((fun x => x ∘ ⇑(Equiv.Perm.ofSubtype π)) ⁻¹' A)) ((iid V unif).restrict A)
      rw [h] at this
      --> this : MeasurePreserving (fun x => x ∘ ⇑(Equiv.Perm.ofSubtype π)) ((iid V unif).restrict A) ((iid V unif).restrict A)
      exact (hm.measurePreserving _).of_semiconj (this.smul_measure _) (fun t => by ext; /-> t : V → ℝ;  x✝ : { x // x ∈ T }  ⊢ (fun t => t ∘ Subtype.val) (t ∘ ⇑(Equiv.Perm.ofSubtype π)) x✝ = ((fun t => t ∘ Subtype.val) t ∘ ⇑π) x✝ -/ simp)
        (iid_comp (ν := unif) π.injective).1
    --> ⊢ ∀ᵐ (t : { x // x ∈ T } → ℝ) ∂Measure.map (fun t => t ∘ Subtype.val) (times V)[|A], Injective t
    · refine (cond_absolutelyContinuous.map hm).ae_le ?_
      --> ⊢ {x | (fun t => Injective t) x} ∈ ae (Measure.map (fun t => t ∘ Subtype.val) (times V))
      rw [(iid_comp Subtype.val_injective).map_eq]
      --> ⊢ {x | (fun t => Injective t) x} ∈ ae (iid { x // x ∈ T } unif)
      exact ae_injective
  have e (t : V → ℝ) : Occ (G.induce T) .univ (t ∘ Subtype.val) ⟨v, hv⟩ ↔ Occ G T t v := by
    rw [← occ_image (H := G) (S := .univ) (f := (Subtype.val : T → V)) (t' := t) (by simp) trivial]
    --> ⊢ Occ G (Subtype.val '' Set.univ) t ↑⟨v, hv⟩ ↔ Occ G T t v
    simp
  rw [← prob_induce ⟨v, hv⟩, ← hE.measureReal_occ, map_measureReal_apply hm measurable_Occ.setOf]
  --> ⊢ … = (times V).real A * (times V)[|A].real ((fun t => t ∘ Subtype.val) ⁻¹' {a | Occ (SimpleGraph.induce T G) Set.univ a ⟨v, hv⟩})
  simp only [Measure.real, ← cond_mul_eq_inter hA, ENNReal.toReal_mul, Set.preimage, Set.mem_ofPred, e, mul_comm]

theorem occ_of_triedFirst {t : V → ℝ} (hy : y ∈ S) (ht : t ∈ triedFirst S y) :
    v = y ∨ Occ G {w | w ∈ S ∧ w ≠ y ∧ ¬ G.Adj w y} t v ↔ Occ G S t v := by
  refine occ_unique (σ := fun v => v = y ∨ Occ G _ t v) (Set.toFinite _) (fun v => ?_) v
  --> ⊢ Rule G (↑S) t (fun v => v = y ∨ Occ G {w | w ∈ S ∧ w ≠ y ∧ ¬G.Adj w y} t v) v
  have := occ_iff (G := G) (t := t) (v := v) (Set.toFinite {w | w ∈ S ∧ w ≠ y ∧ ¬ G.Adj w y})
  --> this : Occ G {w | w ∈ S ∧ w ≠ y ∧ ¬G.Adj w y} t v ↔ v ∈ {w | w ∈ S ∧ w ≠ y ∧ ¬G.Adj w y} ∧ ∀ (w : V), G.Adj v w → t w < t v → ¬Occ G {w | w ∈ S ∧ w ≠ y ∧ ¬G.Adj w y} t w
  have hm (w) := Occ.mem (G := G) (t := t) (v := w) (S := {w | w ∈ S ∧ w ≠ y ∧ ¬ G.Adj w y})
  --> hm : ∀ (w : V), Occ G {w | w ∈ S ∧ w ≠ y ∧ ¬G.Adj w y} t w → w ∈ {w | w ∈ S ∧ w ≠ y ∧ ¬G.Adj w y}
  simp only [Rule, triedFirst, Set.mem_ofPred, Finset.mem_coe] at *
  --> ht : ∀ w ∈ S, w ≠ y → t y < t w;  this : … ↔ (v ∈ S ∧ v ≠ y ∧ ¬G.Adj v y) ∧ …
  --> hm : ∀ (w : V), Occ G {w | w ∈ S ∧ w ≠ y ∧ ¬G.Adj w y} t w → w ∈ S ∧ w ≠ y ∧ ¬G.Adj w y
  --> ⊢ … ↔ v ∈ S ∧ ∀ (w : V), G.Adj v w → t w < t v → ¬(w = y ∨ Occ G {w | w ∈ S ∧ w ≠ y ∧ ¬G.Adj w y} t w)
  grind

/-- Conditioning on the first site. -/
theorem prob_first_step (G : SimpleGraph V) (S : Finset V) (v : V) :
    ∑ y ∈ S, (prob G S v - prob G {w | w ∈ S ∧ w ≠ y ∧ ¬ G.Adj w y} v) = if v ∈ S then 1 else 0 := by
  obtain rfl | hS := S.eq_empty_or_nonempty
  --> ⊢ ∑ y ∈ ∅, (prob G (↑∅) v - prob G {w | w ∈ ∅ ∧ w ≠ y ∧ ¬G.Adj w y} v) = if v ∈ ∅ then 1 else 0
  · simp
  --> hS : S.Nonempty
  rw [Finset.sum_sub_distrib, sub_eq_iff_eq_add, Finset.sum_const, nsmul_eq_mul, prob,
    ← sum_triedFirst hS measurable_Occ.setOf, Finset.mul_sum, ← Finset.sum_ite_eq S v fun _ => (1 : ℝ),
    ← Finset.sum_add_distrib]
  --> ⊢ ∑ i ∈ S, ↑S.card * (times V).real (triedFirst S i ∩ {a | Occ G (↑S) a v}) = ∑ x ∈ S, ((if v = x then 1 else 0) + prob G {w | w ∈ S ∧ w ≠ x ∧ ¬G.Adj w x} v)
  refine Finset.sum_congr rfl fun y hy => ?_
  --> y : V;  hy : y ∈ S
  --> ⊢ ↑S.card * (times V).real (triedFirst S y ∩ {a | Occ G (↑S) a v}) = (if v = y then 1 else 0) + prob G {w | w ∈ S ∧ w ≠ y ∧ ¬G.Adj w y} v
  split_ifs with h
  --> h : v = y
  --> ⊢ ↑S.card * (times V).real (triedFirst S y ∩ {a | Occ G (↑S) a v}) = 1 + prob G {w | w ∈ S ∧ w ≠ y ∧ ¬G.Adj w y} v
  · have : triedFirst S y ⊆ {t | Occ G S t v} := fun t ht => (occ_of_triedFirst hy ht).1 (.inl h)
    rw [Set.inter_eq_left.2 this, measureReal_triedFirst hy, prob_of_notMem (by simp [h]), add_zero]
  --> h : ¬v = y
  --> ⊢ ↑S.card * (times V).real (triedFirst S y ∩ {a | Occ G (↑S) a v}) = 0 + prob G {w | w ∈ S ∧ w ≠ y ∧ ¬G.Adj w y} v
  rw [zero_add, ← one_mul (prob ..), ← measureReal_triedFirst hy, mul_assoc,
    ← measureReal_inter_occ measurableSet_triedFirst]
  --> ⊢ … = ↑S.card * (times V).real (triedFirst S y ∩ {t | Occ G {w | w ∈ S ∧ w ≠ y ∧ ¬G.Adj w y} t v})
  · congr 2
    --> ⊢ triedFirst S y ∩ {a | Occ G (↑S) a v} = triedFirst S y ∩ {t | Occ G {w | w ∈ S ∧ w ≠ y ∧ ¬G.Adj w y} t v}
    exact Set.ext fun t => and_congr_right fun ht => (occ_of_triedFirst hy ht).symm.trans (or_iff_right h)
  --> ⊢ ∀ (π : Equiv.Perm ↑{w | w ∈ S ∧ w ≠ y ∧ ¬G.Adj w y}), (fun x => x ∘ ⇑(Equiv.Perm.ofSubtype π)) ⁻¹' triedFirst S y = triedFirst S y
  · have hT : ∀ w ∈ {w | w ∈ S ∧ w ≠ y ∧ ¬ G.Adj w y}, w ∈ S ∧ w ≠ y := fun w hw => ⟨hw.1, hw.2.1⟩
    generalize {w | w ∈ S ∧ w ≠ y ∧ ¬ G.Adj w y} = T at *
    --> T : Set V;  hT : ∀ w ∈ T, w ∈ S ∧ w ≠ y
    --> ⊢ ∀ (π : Equiv.Perm ↑T), (fun x => x ∘ ⇑(Equiv.Perm.ofSubtype π)) ⁻¹' triedFirst S y = triedFirst S y
    refine fun π => Set.ext fun t => π.ofSubtype.forall_congr fun w => ?_
    --> π : Equiv.Perm ↑T;  t : V → ℝ;  w : V
    --> ⊢ w ∈ S → w ≠ y → … t y < (fun x => x ∘ ⇑(Equiv.Perm.ofSubtype π)) t w ↔ (Equiv.Perm.ofSubtype π) w ∈ S → (Equiv.Perm.ofSubtype π) w ≠ y → t y < t ((Equiv.Perm.ofSubtype π) w)
    simp only [comp, π.ofSubtype_apply_of_not_mem fun e => (hT y e).2 rfl]
    --> ⊢ w ∈ S → w ≠ y → … ↔ (Equiv.Perm.ofSubtype π) w ∈ S → (Equiv.Perm.ofSubtype π) w ≠ y → t y < t ((Equiv.Perm.ofSubtype π) w)
    by_cases hw : w ∈ T
    --> hw : w ∈ T
    · simp [π.ofSubtype_apply_of_mem hw, hT w hw, hT _ (π _).2]
    --> hw : w ∉ T
    · rw [π.ofSubtype_apply_of_not_mem hw]

/-- The sites where a tile can be added to `I`. -/
noncomputable def freeSites (G : SimpleGraph V) (I : Set V) : Finset V := {y | ∀ z ∈ I, y ≠ z ∧ ¬ G.Adj y z}

/-- The expected integral of a function over time, from `I` until the `n`-th new tile or jamming. -/
noncomputable def dwell (G : SimpleGraph V) : ℕ → Set V → (Set V → ℝ) →ₗ[ℝ] ℝ
  | 0, _ => 0
  | n + 1, I => ((freeSites G I).card : ℝ)⁻¹ • (.proj I + ∑ y ∈ freeSites G I, dwell G n (insert y I))

variable {I : Set V} {n : ℕ} {f : Set V → ℝ}

theorem mem_freeSites : y ∈ freeSites G I ↔ ∀ z ∈ I, y ≠ z ∧ ¬ G.Adj y z := by simp [freeSites]

theorem mem_freeSites_insert : v ∈ freeSites G (insert y I) ↔ v ∈ freeSites G I ∧ v ≠ y ∧ ¬ G.Adj v y := by
  rw [mem_freeSites, mem_freeSites, Set.forall_mem_insert, and_comm]

theorem dwell_succ :
    dwell G (n + 1) I f = (f I + ∑ y ∈ freeSites G I, dwell G n (insert y I) f) / (freeSites G I).card := by
  simp [dwell, div_eq_inv_mul, mul_add]

theorem dwell_nonneg {p : Set V → Prop} (hp : ∀ I, p I → ∀ y ∈ freeSites G I, p (insert y I))
    (hf : ∀ I, p I → 0 ≤ f I) (hI : p I) : 0 ≤ dwell G n I f := by
  induction n generalizing I with
  --> ⊢ 0 ≤ (dwell G 0 I) f
  | zero => exact le_rfl
  | succ n ih =>
    --> ih : ∀ {I : Set V}, p I → 0 ≤ (dwell G n I) f  ⊢ 0 ≤ (dwell G (n + 1) I) f
    rw [dwell_succ]
    --> ⊢ 0 ≤ (f I + ∑ y ∈ freeSites G I, (dwell G n (insert y I)) f) / ↑(freeSites G I).card
    exact div_nonneg (add_nonneg (hf I hI) (Finset.sum_nonneg fun y hy => ih (hp I hI y hy))) (by simp)

/-- Dynkin's formula. -/
theorem dwell_dynkin (hf : ∀ I, freeSites G I = ∅ → f I = 0) (hn : (freeSites G I).card ≤ n) :
    dwell G n I (fun I => ∑ y ∈ freeSites G I, (f I - f (insert y I))) = f I := by
  induction n generalizing I with
  --> hn : (freeSites G I).card ≤ 0
  --> ⊢ ((dwell G 0 I) fun I => ∑ y ∈ freeSites G I, (f I - f (insert y I))) = f I
  | zero => exact (hf I (by simpa using hn)).symm
  | succ n ih =>
    --> ih : ∀ {I : Set V}, (freeSites G I).card ≤ n → ((dwell G n I) fun I => ∑ y ∈ freeSites G I, (f I - f (insert y I))) = f I
    --> hn : (freeSites G I).card ≤ n + 1
    --> ⊢ ((dwell G (n + 1) I) fun I => ∑ y ∈ freeSites G I, (f I - f (insert y I))) = f I
    by_cases h : freeSites G I = ∅
    --> h : freeSites G I = ∅
    · simp [dwell_succ, h, hf I h]
    --> h : ¬freeSites G I = ∅
    rw [dwell_succ, ← Finset.sum_add_distrib, div_eq_iff (by simpa), ← nsmul_eq_mul', ← Finset.sum_const]
    --> ⊢ ∑ x ∈ freeSites G I, (f I - f (insert x I) + (dwell G n (insert x I)) …) = ∑ _x ∈ freeSites G I, f I
    refine Finset.sum_congr rfl fun y hy => ?_
    --> y : V;  hy : y ∈ freeSites G I
    --> ⊢ (f I - f (insert y I) + (dwell G n (insert y I)) fun I => ∑ y ∈ freeSites G I, (f I - f (insert y I))) = f I
    have : (freeSites G (insert y I)).card < (freeSites G I).card := Finset.card_lt_card
      ⟨fun _ h => (mem_freeSites_insert.1 h).1, fun h => (mem_freeSites_insert.1 (h hy)).2.1 rfl⟩
    rw [ih (by omega), sub_add_cancel]

theorem dwell_equiv (e : V ≃ V) (he : ∀ I x, x ∈ freeSites G (e ⁻¹' I) ↔ e x ∈ freeSites G I) :
    dwell G n (e ⁻¹' I) f = dwell G n I fun I => f (e ⁻¹' I) := by
  induction n generalizing I with
  --> ⊢ (dwell G 0 (⇑e ⁻¹' I)) f = (dwell G 0 I) fun I => f (⇑e ⁻¹' I)
  | zero => rfl
  | succ n ih =>
    --> ih : ∀ {I : Set V}, (dwell G n (⇑e ⁻¹' I)) f = (dwell G n I) fun I => f (⇑e ⁻¹' I)
    --> ⊢ (dwell G (n + 1) (⇑e ⁻¹' I)) f = (dwell G (n + 1) I) fun I => f (⇑e ⁻¹' I)
    rw [dwell_succ, dwell_succ, Finset.card_equiv e (he I)]
    --> ⊢ (f (⇑e ⁻¹' I) + ∑ y ∈ freeSites G (⇑e ⁻¹' I), (dwell G n (insert y (⇑e ⁻¹' I))) f) / ↑(freeSites G I).card = (f (⇑e ⁻¹' I) + ∑ y ∈ freeSites G I, (dwell G n (insert y I)) fun I => f (⇑e ⁻¹' I)) / ↑(freeSites G I).card
    congr 2
    --> ⊢ ∑ y ∈ freeSites G (⇑e ⁻¹' I), (dwell G n (insert y (⇑e ⁻¹' I))) f = ∑ y ∈ freeSites G I, (dwell G n (insert y I)) fun I => f (⇑e ⁻¹' I)
    refine Finset.sum_equiv e (he I) fun y _ => ?_
    --> y : V;  x✝ : y ∈ freeSites G (⇑e ⁻¹' I)
    --> ⊢ (dwell G n (insert y (⇑e ⁻¹' I))) f = (dwell G n (insert (e y) I)) fun I => f (⇑e ⁻¹' I)
    rw [← ih]
    --> ⊢ (dwell G n (insert y (⇑e ⁻¹' I))) f = (dwell G n (⇑e ⁻¹' insert (e y) I)) f
    congr 2
    --> ⊢ insert y (⇑e ⁻¹' I) = ⇑e ⁻¹' insert (e y) I
    ext
    --> ⊢ x✝ ∈ insert y (⇑e ⁻¹' I) ↔ x✝ ∈ ⇑e ⁻¹' insert (e y) I
    simp

/-- A site gets a tile at rate 1 for as long as it is free. -/
theorem dwell_free (G : SimpleGraph V) (v : V) :
    dwell G (Fintype.card V) ∅ (fun I => if v ∈ freeSites G I then 1 else 0) = prob G .univ v := by
  have e (I y) : (freeSites G (insert y I) : Set V) = {w | w ∈ freeSites G I ∧ w ≠ y ∧ ¬ G.Adj w y} :=
    Set.ext fun _ => mem_freeSites_insert
  have := dwell_dynkin (G := G) (I := ∅) (f := fun I => prob G (freeSites G I) v)
    (fun I h => prob_of_notMem (by simp [h])) (Finset.card_le_univ _)
  --> this : ((dwell G (Fintype.card V) ∅) fun I => ∑ y ∈ freeSites G I, (prob G (↑(freeSites G I)) v - prob G (↑(freeSites G (insert y I))) v)) = prob G (↑(freeSites G ∅)) v
  simp only [e, prob_first_step] at this
  --> this : ((dwell G (Fintype.card V) ∅) fun I => if v ∈ freeSites G I then 1 else 0) = prob G (↑(freeSites G ∅)) v
  exact this.trans (by simp [freeSites])

end RSA

end

section -- Theory.Torus



/-! The process on a torus, seen as a periodic process on the plane, and its limit. -/

namespace RSA

open Function Classical Filter Topology

def wrapTorus (L : ℕ) : Pt →+ ZMod (L + 2) × ZMod (L + 2) := torusMap _ _

/-- The expected integral over time, until jamming, of a function of the set of tiles. -/
noncomputable def torusTime (L : ℕ) : (Set Pt → ℝ) →ₗ[ℝ] ℝ :=
  dwell (kingOn (wrapTorus L)) (Fintype.card (ZMod (L + 2) × ZMod (L + 2))) ∅ ∘ₗ .funLeft ℝ ℝ (wrapTorus L ⁻¹' ·)

noncomputable def inState (U J C : Set Pt) : ℝ := if C ∩ U = J then 1 else 0

variable {L : ℕ} {U J : Set Pt} {v w y a : Pt} {f : Pt → Pt} {g g' : Set Pt → ℝ}

theorem torusTime_apply : torusTime L g =
    dwell (kingOn (wrapTorus L)) (Fintype.card (ZMod (L + 2) × ZMod (L + 2))) ∅ fun I => g (wrapTorus L ⁻¹' I) := rfl

theorem wrapTorus_surjective : Surjective (wrapTorus L) := ZMod.intCast_surjective.prodMap ZMod.intCast_surjective

theorem wrapTorus_inj (h : w ∈ box v (L + 2)) (e : wrapTorus L v = wrapTorus L w) : v = w :=
  sub_eq_zero.1 (torusMap_ker (m := L + 2) (.inr le_rfl) (.inr le_rfl) _ (by simp [mem_box] at h ⊢; /-> h : (v.1 - (↑L + 2) < w.1 ∧ w.1 < v.1 + (↑L + 2)) ∧ v.2 - (↑L + 2) < w.2 ∧ w.2 < v.2 + (↑L + 2)  ⊢ (-2 < v.1 - w.1 + ↑L ∧ v.1 - w.1 < ↑L + 2) ∧ -2 < v.2 - w.2 + ↑L ∧ v.2 - w.2 < ↑L + 2 -/ omega)
    (by rwa [map_sub, sub_eq_zero]))

theorem wrapTorus_injOn (h : U.Finite) : ∀ᶠ L in atTop, U.InjOn (wrapTorus L) :=
  h.eventually_all.2 fun v _ => h.eventually_all.2 fun w _ =>
    (eventually_ge_atTop ((v.1 - w.1).natAbs + (v.2 - w.2).natAbs)).mono fun _ _ => wrapTorus_inj (mem_box.2 (by omega))

theorem wrapTorus_free {I} :
    wrapTorus L y ∈ freeSites (kingOn (wrapTorus L)) I ↔ ∀ w, Near y w → w ∉ wrapTorus L ⁻¹' I := by
  refine mem_freeSites.trans ⟨fun h w hn hw => ?_, fun h z hz => ⟨?_, ?_⟩⟩
  --> h : ∀ z ∈ I, (wrapTorus L) y ≠ z ∧ ¬(kingOn (wrapTorus L)).Adj ((wrapTorus L) y) z;  w : Pt
  --> hn : Near y w;  hw : w ∈ ⇑(wrapTorus L) ⁻¹' I  ⊢ False
  · obtain rfl | ha := near_iff_adj.1 hn
    --> hn : Near y y;  hw : y ∈ ⇑(wrapTorus L) ⁻¹' I
    exacts [(h _ hw).1 rfl, (h _ hw).2 ⟨(h _ hw).1, _, king_adj_iff_sub.1 ha, by simp⟩]
  --> h : ∀ (w : Pt), Near y w → w ∉ ⇑(wrapTorus L) ⁻¹' I;  z : ZMod (L + 2) × ZMod (L + 2);  hz : z ∈ I
  --> ⊢ (wrapTorus L) y ≠ z
  · rintro rfl
    --> hz : (wrapTorus L) y ∈ I  ⊢ False
    exact h y (.refl y) hz
  --> h : ∀ (w : Pt), Near y w → w ∉ ⇑(wrapTorus L) ⁻¹' I;  z : ZMod (L + 2) × ZMod (L + 2);  hz : z ∈ I
  --> ⊢ ¬(kingOn (wrapTorus L)).Adj ((wrapTorus L) y) z
  · rintro ⟨-, d, hd, rfl⟩
    --> d : ℤ × ℤ;  hd : d ∈ kingSteps;  hz : (wrapTorus L) y + (wrapTorus L) d ∈ I  ⊢ False
    exact h (y + d) (by simp [near_iff_adj, king_adj_iff_sub, hd]) (by simpa)

theorem torusTime_mono (h : ∀ C, Packing C → g C ≤ g' C) : torusTime L g ≤ torusTime L g' := by
  rw [← sub_nonneg, ← map_sub, torusTime_apply]
  --> ⊢ 0 ≤ (dwell (kingOn (wrapTorus L)) (Fintype.card (ZMod (L + 2) × ZMod (L + 2))) ∅) fun I => (g' - g) (⇑(wrapTorus L) ⁻¹' I)
  refine dwell_nonneg (p := fun I => Packing (wrapTorus L ⁻¹' I)) ?_ (fun I hI => sub_nonneg.2 (h _ hI)) packing_empty
  --> ⊢ ∀ (I : Set (ZMod (L + 2) × ZMod (L + 2))), Packing (⇑(wrapTorus L) ⁻¹' I) → ∀ y ∈ freeSites (kingOn (wrapTorus L)) I, Packing (⇑(wrapTorus L) ⁻¹' insert y I)
  rintro I hI y hy v (hv | hv) w (hw | hw) hn
  --> I : Set (ZMod (L + 2) × ZMod (L + 2));  hI : Packing (⇑(wrapTorus L) ⁻¹' I)
  --> y : ZMod (L + 2) × ZMod (L + 2);  hy : y ∈ freeSites (kingOn (wrapTorus L)) I;  v : Pt
  --> hv : (wrapTorus L) v = y;  w : Pt;  hw : (wrapTorus L) w = y;  hn : Near v w  ⊢ v = w
  · exact wrapTorus_inj (mem_box.2 (by unfold Near at hn; omega)) (hv.trans hw.symm)
  --> I : Set (ZMod (L + 2) × ZMod (L + 2));  hI : Packing (⇑(wrapTorus L) ⁻¹' I)
  --> y : ZMod (L + 2) × ZMod (L + 2);  hy : y ∈ freeSites (kingOn (wrapTorus L)) I;  v : Pt
  --> hv : (wrapTorus L) v = y;  w : Pt;  hw : (wrapTorus L) w ∈ I;  hn : Near v w  ⊢ v = w
  · exact (wrapTorus_free.1 (hv ▸ hy) w hn hw).elim
  --> I : Set (ZMod (L + 2) × ZMod (L + 2));  hI : Packing (⇑(wrapTorus L) ⁻¹' I)
  --> y : ZMod (L + 2) × ZMod (L + 2);  hy : y ∈ freeSites (kingOn (wrapTorus L)) I;  v : Pt
  --> hv : (wrapTorus L) v ∈ I;  w : Pt;  hw : (wrapTorus L) w = y;  hn : Near v w  ⊢ v = w
  · exact (wrapTorus_free.1 (hw ▸ hy) v hn.symm hv).elim
  --> I : Set (ZMod (L + 2) × ZMod (L + 2));  hI : Packing (⇑(wrapTorus L) ⁻¹' I)
  --> y : ZMod (L + 2) × ZMod (L + 2);  hy : y ∈ freeSites (kingOn (wrapTorus L)) I;  v : Pt
  --> hv : (wrapTorus L) v ∈ I;  w : Pt;  hw : (wrapTorus L) w ∈ I;  hn : Near v w  ⊢ v = w
  · exact hI v hv w hw hn

theorem Rigid.descend (hf : Rigid f) (L : ℕ) : ∃ e : Equiv.Perm _, ∀ v, wrapTorus L (f v) = e (wrapTorus L v) := by
  induction hf with
  --> a b : ℤ  ⊢ ∃ e, ∀ (v : Pt), (wrapTorus L) ((fun v => (v.1 + a, v.2 + b)) v) = e ((wrapTorus L) v)
  | shift a b => exact ⟨.addRight (wrapTorus L (a, b)), fun v => map_add _ v (a, b)⟩
  --> a : ℤ  ⊢ ∃ e, ∀ (v : Pt), (wrapTorus L) ((fun v => (a - v.1, v.2)) v) = e ((wrapTorus L) v)
  | flipX a => exact ⟨.prodCongr (.subLeft a) (.refl _), by simp [wrapTorus, torusMap]⟩
  --> ⊢ ∃ e, ∀ (v : Pt), (wrapTorus L) ((fun v => (v.2, v.1)) v) = e ((wrapTorus L) v)
  | swap => exact ⟨.prodComm _ _, fun _ => rfl⟩
  | comp _ _ hf hg =>
    --> a✝¹ : Rigid f✝;  a✝ : Rigid g✝;  hf : ∃ e, ∀ (v : Pt), (wrapTorus L) (f✝ v) = e ((wrapTorus L) v)
    --> hg : ∃ e, ∀ (v : Pt), (wrapTorus L) (g✝ v) = e ((wrapTorus L) v)
    --> ⊢ ∃ e, ∀ (v : Pt), (wrapTorus L) ((fun v => f✝ (g✝ v)) v) = e ((wrapTorus L) v)
    obtain ⟨e, he⟩ := hf
    --> e : Equiv.Perm (ZMod (L + 2) × ZMod (L + 2))
    --> he : ∀ (v : Pt), (wrapTorus L) (f✝ v) = e ((wrapTorus L) v)
    obtain ⟨e', he'⟩ := hg
    --> e' : Equiv.Perm (ZMod (L + 2) × ZMod (L + 2))
    --> he' : ∀ (v : Pt), (wrapTorus L) (g✝ v) = e' ((wrapTorus L) v)
    exact ⟨e * e', by simp [he, he']⟩

theorem torusTime_rigid (hf : Rigid f) : torusTime L (fun C => g (f ⁻¹' C)) = torusTime L g := by
  obtain ⟨e, he⟩ := hf.descend L
  --> e : Equiv.Perm (ZMod (L + 2) × ZMod (L + 2))
  --> he : ∀ (v : Pt), (wrapTorus L) (f v) = e ((wrapTorus L) v)
  refine Eq.trans ?_ (dwell_equiv (I := ∅) (f := fun I => g (wrapTorus L ⁻¹' I)) e fun I =>
    wrapTorus_surjective.forall.2 fun y => ?_).symm
  --> ⊢ … = (dwell (kingOn (wrapTorus L)) (Fintype.card (ZMod (L + 2) × ZMod (L + 2))) ∅) fun I => g (⇑(wrapTorus L) ⁻¹' ⇑e ⁻¹' I)
  · simp only [torusTime_apply, Set.preimage_preimage, he]
  --> I : Set (ZMod (L + 2) × ZMod (L + 2));  y : Pt
  --> ⊢ (wrapTorus L) y ∈ freeSites (kingOn (wrapTorus L)) (⇑e ⁻¹' I) ↔ e ((wrapTorus L) y) ∈ freeSites (kingOn (wrapTorus L)) I
  · rw [← he, wrapTorus_free, wrapTorus_free, Iff.comm, hf.bijective.2.forall]
    --> ⊢ (∀ (x : Pt), Near (f y) (f x) → f x ∉ ⇑(wrapTorus L) ⁻¹' I) ↔ ∀ (w : Pt), Near y w → w ∉ ⇑(wrapTorus L) ⁻¹' ⇑e ⁻¹' I
    simp only [hf.near_iff, Set.mem_preimage, he]

theorem torusTime_root : torusTime L (inState (blk a) ∅) = prob (kingOn (wrapTorus L)) .univ (wrapTorus L a) := by
  rw [← dwell_free, torusTime_apply]
  --> ⊢ ((dwell (kingOn (wrapTorus L)) (Fintype.card (ZMod (L + 2) × ZMod (L + 2))) ∅) fun I => inState (blk a) ∅ (⇑(wrapTorus L) ⁻¹' I)) = (dwell (kingOn (wrapTorus L)) (Fintype.card (ZMod (L + 2) × ZMod (L + 2))) ∅) fun I => if (wrapTorus L) a ∈ freeSites (kingOn (wrapTorus L)) I then 1 else 0
  simp only [inState, wrapTorus_free, Set.eq_empty_iff_forall_notMem, Set.mem_inter_iff, not_and', mem_blk]

theorem torusTime_nonneg : 0 ≤ torusTime L (inState U J) :=
  (map_zero _).ge.trans (torusTime_mono fun C _ => ite_nonneg zero_le_one le_rfl)

theorem torusTime_le_one (h : blk a ⊆ U \ J) : torusTime L (inState U J) ≤ 1 := by
  refine le_trans (torusTime_mono fun C _ => ?_) ((torusTime_root (L := L) (a := a)).trans_le prob_le_one)
  --> C : Set Pt;  x✝ : Packing C  ⊢ inState U J C ≤ inState (blk a) ∅ C
  unfold inState
  --> ⊢ (if C ∩ U = J then 1 else 0) ≤ if C ∩ blk a = ∅ then 1 else 0
  split_ifs with h1 h2 <;> norm_num
  --> h1 : C ∩ U = J;  h2 : ¬C ∩ blk a = ∅  ⊢ False
  exact h2 (Set.eq_empty_of_forall_notMem fun w hw => (h hw.2).2 (h1 ▸ ⟨hw.1, (h hw.2).1⟩))

theorem Valid.inState_step (h : Valid U J) (hy : y ∈ U) (C : Set Pt) :
    (if y ∈ nbhd J then 0 else 1) * inState (U ∪ blk y) J C - (if y ∈ J then 1 else 0) * inState U (J \ {y}) C =
      if ∀ w, Near y w → w ∉ C then inState U J C - inState U J (insert y C) else 0 := by
  have h1 : y ∉ nbhd J ∧ C ∩ (U ∪ blk y) = J ↔ (∀ w, Near y w → w ∉ C) ∧ C ∩ U = J := by
    simp only [Set.ext_iff, mem_nbhd, Set.mem_inter_iff, Set.mem_union, mem_blk, near_comm (w := y)]
    --> ⊢ ((¬∃ z ∈ J, Near y z) ∧ ∀ (x : Pt), x ∈ C ∧ (x ∈ U ∨ Near y x) ↔ x ∈ J) ↔ (∀ (w : Pt), Near y w → w ∉ C) ∧ ∀ (x : Pt), x ∈ C ∧ x ∈ U ↔ x ∈ J
    grind
  have h2 : y ∈ J ∧ C ∩ U = J \ {y} ↔ (∀ w, Near y w → w ∉ C) ∧ insert y C ∩ U = J := by
    have := h.packing y
    --> this : y ∈ J → ∀ w ∈ J, Near y w → y = w
    have := Near.refl y
    --> this : Near y y
    have (w) (hy : y ∈ J) (hn : Near y w) := h.nbhd_sub ⟨y, hy, hn⟩
    --> this : ∀ (w : Pt), y ∈ J → Near y w → w ∈ U
    clear h1
    simp only [Set.ext_iff, Set.mem_inter_iff, Set.mem_sdiff, Set.mem_singleton_iff, Set.mem_insert_iff]
    --> ⊢ (y ∈ J ∧ ∀ (x : Pt), x ∈ C ∧ x ∈ U ↔ x ∈ J ∧ ¬x = y) ↔ (∀ (w : Pt), Near y w → w ∉ C) ∧ ∀ (x : Pt), (x = y ∨ x ∈ C) ∧ x ∈ U ↔ x ∈ J
    grind
  rw [← ite_not]
  --> ⊢ (if y ∉ nbhd J then 1 else 0) * inState (U ∪ blk y) J C - … = …
  simp only [inState, ite_zero_mul_ite_zero, h1, h2, mul_one]
  --> ⊢ ((if (∀ (w : Pt), Near y w → w ∉ C) ∧ C ∩ U = J then 1 else 0) - if (∀ (w : Pt), Near y w → w ∉ C) ∧ insert y C ∩ U = J then 1 else 0) = if ∀ (w : Pt), Near y w → w ∉ C then (if C ∩ U = J then 1 else 0) - if insert y C ∩ U = J then 1 else 0 else 0
  by_cases hp : ∀ w, Near y w → w ∉ C
  --> hp : ∀ (w : Pt), Near y w → w ∉ C
  · simp only [eq_true hp, true_and, if_true]
  --> hp : ¬∀ (w : Pt), Near y w → w ∉ C
  · simp only [hp, false_and, if_false, sub_self]

theorem Valid.torusTime_balance (h : Valid U J) (hL : U.InjOn (wrapTorus L)) :
    ∑ y ∈ h.finite.toFinset, ((if y ∈ nbhd J then 0 else 1) * torusTime L (inState (U ∪ blk y) J) -
      (if y ∈ J then 1 else 0) * torusTime L (inState U (J \ {y}))) = if J = ∅ then 1 else 0 := by
  simp only [← smul_eq_mul, ← map_smul, ← map_sub, ← map_sum]
  --> ⊢ (torusTime L) (∑ x ∈ ⋯.toFinset, ((if x ∈ nbhd J then 0 else 1) • inState (U ∪ blk x) J - (if x ∈ J then 1 else 0) • inState U (J \ {x}))) = if J = ∅ then 1 else 0
  rw [torusTime_apply]
  --> ⊢ ((dwell (kingOn (wrapTorus L)) (Fintype.card (ZMod (L + 2) × ZMod (L + 2))) ∅) fun I => … (⇑(wrapTorus L) ⁻¹' I)) = if J = ∅ then 1 else 0
  convert dwell_dynkin (G := kingOn (wrapTorus L)) (I := ∅) (f := fun I => inState U J (wrapTorus L ⁻¹' I))
    (fun I hI => if_neg fun e => ?_) (Finset.card_le_univ _) using 1
  --> ⊢ … = (dwell (kingOn (wrapTorus L)) (Fintype.card (ZMod (L + 2) × ZMod (L + 2))) ∅) fun I => ∑ y ∈ freeSites (kingOn (wrapTorus L)) I, (inState U J (⇑(wrapTorus L) ⁻¹' I) - inState U J (⇑(wrapTorus L) ⁻¹' insert y I))
  · congr 1
    --> ⊢ (fun I => …) = …
    ext I
    --> I : Set (ZMod (L + 2) × ZMod (L + 2))
    --> ⊢ (∑ x ∈ ⋯.toFinset, ((if x ∈ nbhd J then 0 else 1) • inState (U ∪ blk x) J - (if x ∈ J then 1 else 0) • inState U (J \ {x}))) (⇑(wrapTorus L) ⁻¹' I) = ∑ y ∈ freeSites (kingOn (wrapTorus L)) I, (inState U J (⇑(wrapTorus L) ⁻¹' I) - inState U J (⇑(wrapTorus L) ⁻¹' insert y I))
    simp only [Finset.sum_apply, Pi.sub_apply, Pi.smul_apply, smul_eq_mul]
    --> ⊢ ∑ x ∈ ⋯.toFinset, ((if x ∈ nbhd J then 0 else 1) * inState (U ∪ blk x) J (⇑(wrapTorus L) ⁻¹' I) - (if x ∈ J then 1 else 0) * inState U (J \ {x}) (⇑(wrapTorus L) ⁻¹' I)) = …
    rw [← Finset.sum_ite_mem_eq (freeSites _ I)]
    --> ⊢ … = ∑ i, if i ∈ freeSites (kingOn (wrapTorus L)) I then inState U J (⇑(wrapTorus L) ⁻¹' I) - inState U J (⇑(wrapTorus L) ⁻¹' insert i I) else 0
    refine Finset.sum_of_injOn (wrapTorus L) (by simpa) (fun _ _ => by simp) (fun x _ hx => ?_) fun y hy => ?_
    --> x : ZMod (L + 2) × ZMod (L + 2);  x✝ : x ∈ Finset.univ;  hx : x ∉ ⇑(wrapTorus L) '' ↑⋯.toFinset
    --> ⊢ (if x ∈ freeSites (kingOn (wrapTorus L)) I then inState U J (⇑(wrapTorus L) ⁻¹' I) - inState U J (⇑(wrapTorus L) ⁻¹' insert x I) else 0) = 0
    · have : wrapTorus L ⁻¹' insert x I ∩ U = wrapTorus L ⁻¹' I ∩ U :=
        Set.ext fun w => and_congr_left fun hw => or_iff_right fun e => hx ⟨w, by simpa, e⟩
      simp [inState, this]
    --> y : Pt;  hy : y ∈ ⋯.toFinset
    --> ⊢ (if y ∈ nbhd J then 0 else 1) * inState (U ∪ blk y) J (⇑(wrapTorus L) ⁻¹' I) - (if y ∈ J then 1 else 0) * inState U (J \ {y}) (⇑(wrapTorus L) ⁻¹' I) = if (wrapTorus L) y ∈ freeSites (kingOn (wrapTorus L)) I then inState U J (⇑(wrapTorus L) ⁻¹' I) - inState U J (⇑(wrapTorus L) ⁻¹' insert ((wrapTorus L) y) I) else 0
    · rw [Set.Finite.mem_toFinset] at hy
      --> hy : y ∈ U
      have : wrapTorus L ⁻¹' insert (wrapTorus L y) I ∩ U = insert y (wrapTorus L ⁻¹' I) ∩ U :=
        Set.ext fun w => and_congr_left fun hw => or_congr_left (hL.eq_iff hw hy)
      rw [h.inState_step hy]
      --> ⊢ (if ∀ (w : Pt), Near y w → w ∉ ⇑(wrapTorus L) ⁻¹' I then inState U J (⇑(wrapTorus L) ⁻¹' I) - inState U J (insert y (⇑(wrapTorus L) ⁻¹' I)) else 0) = …
      simp only [inState, this, wrapTorus_free]
  --> ⊢ (if J = ∅ then 1 else 0) = inState U J (⇑(wrapTorus L) ⁻¹' ∅)
  · simp [inState, eq_comm]
  --> I : Set (ZMod (L + 2) × ZMod (L + 2));  hI : freeSites (kingOn (wrapTorus L)) I = ∅
  --> e : ⇑(wrapTorus L) ⁻¹' I ∩ U = J  ⊢ False
  · obtain ⟨a, ha⟩ := h.hole
    --> a : Pt;  ha : blk a ⊆ U \ J
    exact Finset.ne_empty_of_mem (wrapTorus_free.2 fun w hn hw => (ha hn).2 (e.subset ⟨hw, (ha hn).1⟩)) hI

/-- The expected Poisson time during which the tiles in `U` are exactly `J`. -/
@[irreducible] noncomputable def F (U J : Set Pt) : ℝ :=
  limUnder (hyperfilter ℕ : Filter ℕ) fun L => min (torusTime L (inState U J)) 1

theorem F_spec (U J : Set Pt) :
    F U J ∈ Set.Icc 0 1 ∧ Tendsto (fun L => min (torusTime L (inState U J)) 1) (hyperfilter ℕ) (𝓝 (F U J)) := by
  obtain ⟨x, hx, h⟩ := (isCompact_Icc (a := (0 : ℝ)) (b := 1)).ultrafilter_le_nhds'
    ((hyperfilter ℕ).map fun L => min (torusTime L (inState U J)) 1)
    (Ultrafilter.mem_map.2 (univ_mem' fun _ => by simp [torusTime_nonneg]))
  --> x : ℝ;  hx : x ∈ Set.Icc 0 1
  --> h : ↑(Ultrafilter.map (fun L => min ((torusTime L) (inState U J)) 1) (hyperfilter ℕ)) ≤ 𝓝 x
  rw [F, Tendsto.limUnder_eq h]
  --> ⊢ x ∈ Set.Icc 0 1 ∧ Tendsto (fun L => min ((torusTime L) (inState U J)) 1) (↑(hyperfilter ℕ)) (𝓝 x)
  exact ⟨hx, h⟩

theorem tendsto_F (h : blk a ⊆ U \ J) : Tendsto (fun L => torusTime L (inState U J)) (hyperfilter ℕ) (𝓝 (F U J)) :=
  (F_spec U J).2.congr fun _ => min_eq_left (torusTime_le_one h)

end RSA

end

section -- Theory.Main


/-! The expected time `F U J` spent in a state, and the linear relations that it obeys. -/

namespace RSA

open Classical Filter

variable {U J U' J' : Set Pt} {f : Pt → Pt} {ι κ : Type*}

theorem F_nonneg (U J : Set Pt) : 0 ≤ F U J := (F_spec U J).1.1

theorem F_le_one (U J : Set Pt) : F U J ≤ 1 := (F_spec U J).1.2

theorem F_root (a : Pt) : F (blk a) ∅ = rho := by
  refine tendsto_nhds_unique (tendsto_F (a := a) (by simp)) (.mono_left ?_ Nat.hyperfilter_le_atTop)
  --> ⊢ Tendsto (fun L => (torusTime L) (inState (blk a) ∅)) atTop (nhds rho)
  exact tendsto_rho_of_le fun n => (eventually_ge_atTop (2 * n)).mono fun L _ =>
    torusTime_root ▸ abs_prob_torus_sub_rho (by omega) (by omega) _

/-- (I). -/
theorem Rigid.F_eq (hf : Rigid f) (hU : ∀ v, v ∈ U' ↔ f v ∈ U) (hJ : ∀ v, v ∈ J' ↔ f v ∈ J) :
    F U' J' = F U J := by
  obtain rfl : U' = f ⁻¹' U := Set.ext hU
  --> ⊢ F (f ⁻¹' U) J' = F U J
  obtain rfl : J' = f ⁻¹' J := Set.ext hJ
  --> ⊢ F (f ⁻¹' U) (f ⁻¹' J) = F U J
  have e (L : ℕ) : torusTime L (inState (f ⁻¹' U) (f ⁻¹' J)) = torusTime L (inState U J) := by
    rw [← torusTime_rigid hf]
    --> ⊢ ((torusTime L) fun C => inState (f ⁻¹' U) (f ⁻¹' J) (f ⁻¹' C)) = (torusTime L) (inState U J)
    unfold inState
    --> ⊢ ((torusTime L) fun C => if f ⁻¹' C ∩ f ⁻¹' U = f ⁻¹' J then 1 else 0) = (torusTime L) fun C => if C ∩ U = J then 1 else 0
    simp only [← Set.preimage_inter, Set.preimage_eq_preimage hf.bijective.2]
  simp only [F, e]

/-- (A), as sums over all the places of a board. -/
theorem Valid.balance (h : Valid U J) (s : Finset ι) (p : ι → Pt) (hp : Set.InjOn p s) (hU : U ⊆ p '' s) :
    ∑ i ∈ s, (if p i ∈ U \ nbhd J then F (U ∪ blk (p i)) J else 0) =
      (if J = ∅ then 1 else 0) + ∑ i ∈ s, if p i ∈ J then F U (J \ {p i}) else 0 := by
  obtain ⟨a, ha⟩ := h.hole
  --> a : Pt;  ha : blk a ⊆ U \ J
  have := tendsto_nhds_unique_of_eventuallyEq (tendsto_finsetSum _ fun y _ =>
    ((tendsto_F (a := a) (ha.trans (by grind))).const_mul _).sub ((tendsto_F (a := a) (ha.trans (by grind))).const_mul _))
    tendsto_const_nhds (Nat.hyperfilter_le_atTop ((wrapTorus_injOn h.finite).mono fun _ => h.torusTime_balance))
  --> this : ∑ c ∈ ⋯.toFinset, ((if c ∈ nbhd J then 0 else 1) * F (U ∪ blk c) J - (if c ∈ J then 1 else 0) * F U (J \ {c})) = if J = ∅ then 1 else 0
  rw [← this, ← sub_eq_iff_eq_add, ← Finset.sum_sub_distrib]
  --> ⊢ ∑ x ∈ s, ((if p x ∈ U \ nbhd J then F (U ∪ blk (p x)) J else 0) - if p x ∈ J then F U (J \ {p x}) else 0) = ∑ c ∈ ⋯.toFinset, ((if c ∈ nbhd J then 0 else 1) * F (U ∪ blk c) J - (if c ∈ J then 1 else 0) * F U (J \ {c}))
  rw [← Finset.inter_eq_right.2 (show h.finite.toFinset ⊆ s.image p by simpa), ← Finset.sum_ite_mem, Finset.sum_image hp]
  --> ⊢ … = ∑ x ∈ s, if p x ∈ ⋯.toFinset then (if p x ∈ nbhd J then 0 else 1) * F (U ∪ blk (p x)) J - (if p x ∈ J then 1 else 0) * F U (J \ {p x}) else 0
  refine Finset.sum_congr rfl fun i _ => ?_
  --> i : ι;  x✝ : i ∈ s
  --> ⊢ ((if p i ∈ U \ nbhd J then F (U ∪ blk (p i)) J else 0) - if p i ∈ J then F U (J \ {p i}) else 0) = if p i ∈ ⋯.toFinset then (if p i ∈ nbhd J then 0 else 1) * F (U ∪ blk (p i)) J - (if p i ∈ J then 1 else 0) * F U (J \ {p i}) else 0
  by_cases hi : p i ∈ U
  --> hi : p i ∈ U
  · simp [hi]
  --> hi : p i ∉ U
  · simp [hi, mt (@h.sub _ _ _) hi]

/-- (A), given lists of the active sites and of the tiles. -/
theorem Valid.balance_bijOn (h : Valid U J) {s : Finset ι} {t : Finset κ} {p : ι → Pt} {q : κ → Pt}
    (hp : Set.BijOn p s (U \ nbhd J)) (hq : Set.BijOn q t J) :
    ∑ i ∈ s, F (U ∪ blk (p i)) J = (if J = ∅ then 1 else 0) + ∑ i ∈ t, F U (J \ {q i}) := by
  have := h.balance h.finite.toFinset id (Set.injOn_id _) (by simp)
  --> this : (∑ i ∈ ⋯.toFinset, if id i ∈ U \ nbhd J then F (U ∪ blk (id i)) J else 0) = (if J = ∅ then 1 else 0) + ∑ i ∈ ⋯.toFinset, if id i ∈ J then F U (J \ {id i}) else 0
  have e1 : (h.finite.toFinset.filter (id · ∈ U \ nbhd J) : Set Pt) = U \ nbhd J := by ext; /-> x✝ : Pt  ⊢ x✝ ∈ ↑({x ∈ ⋯.toFinset | id x ∈ U \ nbhd J}) ↔ x✝ ∈ U \ nbhd J -/ simp
  have e2 : (h.finite.toFinset.filter (id · ∈ J) : Set Pt) = J := by ext; /-> x✝ : Pt  ⊢ x✝ ∈ ↑({x ∈ ⋯.toFinset | id x ∈ J}) ↔ x✝ ∈ J -/ simpa using fun e => h.sub e
  rw [← Finset.sum_filter, ← Finset.sum_filter] at this
  --> this : ∑ a ∈ ⋯.toFinset with id a ∈ U \ nbhd J, F (U ∪ blk (id a)) J = (if J = ∅ then 1 else 0) + ∑ a ∈ ⋯.toFinset with id a ∈ J, F U (J \ {id a})
  rw [← e1] at hp
  --> hp : Set.BijOn p ↑s ↑({x ∈ ⋯.toFinset | id x ∈ U \ nbhd J})
  rw [← e2] at hq
  --> hq : Set.BijOn q ↑t ↑({x ∈ ⋯.toFinset | id x ∈ J})
  refine (Finset.sum_nbij p hp.1 hp.2.1 hp.2.2 fun _ _ => rfl).trans (this.trans ?_)
  --> ⊢ (if J = ∅ then 1 else 0) + ∑ a ∈ ⋯.toFinset with id a ∈ J, F U (J \ {id a}) = …
  exact congrArg _ (Finset.sum_nbij q hq.1 hq.2.1 hq.2.2 fun _ _ => rfl).symm

theorem inState_child {C W X K : Set Pt} (hC : Packing C) (hJ : J ⊆ U) (hX : X ⊆ W) (hK : K ⊆ W \ U) (c : ℝ) :
    c * inState (U ∪ X ∪ nbhd K) (J ∪ K) C = (if C ∩ (W \ U) ∩ (X ∪ K) = K then c else 0) * inState U J C := by
  have : C ∩ (U ∪ X ∪ nbhd K) = J ∪ K ↔ C ∩ (W \ U) ∩ (X ∪ K) = K ∧ C ∩ U = J := by
    by_cases h : K ⊆ C
    --> h : K ⊆ C
    · have : C ∩ nbhd K = K := subset_antisymm (fun w ⟨hw, z, hz, hn⟩ => hC z (h hz) w hw hn ▸ hz)
        (Set.subset_inter h subset_nbhd)
      rw [Set.inter_union_distrib_left, this]
      --> ⊢ C ∩ (U ∪ X) ∪ K = J ∪ K ↔ C ∩ (W \ U) ∩ (X ∪ K) = K ∧ C ∩ U = J
      simp only [Set.ext_iff, ← forall_and]
      --> ⊢ (∀ (x : Pt), x ∈ C ∩ (U ∪ X) ∪ K ↔ x ∈ J ∪ K) ↔ ∀ (x : Pt), (x ∈ C ∩ (W \ U) ∩ (X ∪ K) ↔ x ∈ K) ∧ (x ∈ C ∩ U ↔ x ∈ J)
      refine forall_congr' fun w => ?_
      --> w : Pt
      --> ⊢ (w ∈ C ∩ (U ∪ X) ∪ K ↔ w ∈ J ∪ K) ↔ (w ∈ C ∩ (W \ U) ∩ (X ∪ K) ↔ w ∈ K) ∧ (w ∈ C ∩ U ↔ w ∈ J)
      have := @hJ w; have := @hX w; have := @hK w; have := @h w
      --> this✝² : w ∈ J → w ∈ U;  this✝¹ : w ∈ X → w ∈ W;  this✝ : w ∈ K → w ∈ W \ U;  this : w ∈ K → w ∈ C
      simp only [Set.mem_inter_iff, Set.mem_sdiff, Set.mem_union] at *
      --> this : w ∈ K → w ∈ W ∧ w ∉ U
      --> ⊢ (w ∈ C ∧ (w ∈ U ∨ w ∈ X) ∨ w ∈ K ↔ w ∈ J ∨ w ∈ K) ↔ ((w ∈ C ∧ w ∈ W ∧ w ∉ U) ∧ (w ∈ X ∨ w ∈ K) ↔ w ∈ K) ∧ (w ∈ C ∧ w ∈ U ↔ w ∈ J)
      grind
    --> h : ¬K ⊆ C
    · exact iff_of_false (fun e => h fun w hw => (e.superset (.inr hw)).1) fun e => h fun w hw => (e.1.superset hw).1.1
  simp only [inState, ite_zero_mul_ite_zero, this]
  --> ⊢ (c * if C ∩ (W \ U) ∩ (X ∪ K) = K ∧ C ∩ U = J then 1 else 0) = if C ∩ (W \ U) ∩ (X ∪ K) = K ∧ C ∩ U = J then c * 1 else 0
  simp

/-- (S) as an inequality. -/
theorem Valid.rule_le (h : Valid U J) (W : Set Pt) (s : Finset ι) (c : ι → ℝ) (X K : ι → Set Pt) (a b : ℝ)
    (hX : ∀ i ∈ s, X i ⊆ W) (hK : ∀ i ∈ s, K i ⊆ W \ U)
    (hP : ∀ P ⊆ W \ U, Packing P →
      ∑ i ∈ s, (if P ∩ (X i ∪ K i) = K i then c i else 0) + (if P = ∅ then a else 0) ≤ b) :
    ∑ i ∈ s, c i * F (U ∪ X i ∪ nbhd (K i)) (J ∪ K i) + a * F (U ∪ W) J ≤ b * F U J := by
  obtain ⟨o, ho⟩ := h.hole
  --> o : Pt;  ho : blk o ⊆ U \ J
  refine le_of_tendsto_of_tendsto' ((tendsto_finsetSum _ fun i hi =>
    (tendsto_F (ho.trans (by have := hK i hi; grind))).const_mul _).add ((tendsto_F (ho.trans (by grind))).const_mul _))
    ((tendsto_F ho).const_mul _) fun L => ?_
  --> L : ℕ
  --> ⊢ ∑ c_1 ∈ s, c c_1 * (torusTime L) (inState (U ∪ X c_1 ∪ nbhd (K c_1)) (J ∪ K c_1)) + a * (torusTime L) (inState (U ∪ W) J) ≤ b * (torusTime L) (inState U J)
  simp only [← smul_eq_mul, ← map_smul, ← map_add, ← map_sum]
  --> ⊢ (torusTime L) (∑ x ∈ s, c x • inState (U ∪ X x ∪ nbhd (K x)) (J ∪ K x) + a • inState (U ∪ W) J) ≤ (torusTime L) (b • inState U J)
  refine torusTime_mono fun C hC => ?_
  --> C : Set Pt;  hC : Packing C
  --> ⊢ (∑ x ∈ s, c x • inState (U ∪ X x ∪ nbhd (K x)) (J ∪ K x) + a • inState (U ∪ W) J) C ≤ (b • inState U J) C
  have e := inState_child (X := W) (K := ∅) hC h.sub subset_rfl (by simp) a
  --> e : a * inState (U ∪ W ∪ nbhd ∅) (J ∪ ∅) C = (if C ∩ (W \ U) ∩ (W ∪ ∅) = ∅ then a else 0) * inState U J C
  simp only [nbhd_empty, Set.union_empty, show C ∩ (W \ U) ∩ W = C ∩ (W \ U) by grind] at e
  --> e : a * inState (U ∪ W) J C = (if C ∩ (W \ U) = ∅ then a else 0) * inState U J C
  simp only [Finset.sum_apply, Pi.add_apply, Pi.smul_apply, smul_eq_mul]
  --> ⊢ ∑ x ∈ s, c x * inState (U ∪ X x ∪ nbhd (K x)) (J ∪ K x) C + a * inState (U ∪ W) J C ≤ b * inState U J C
  rw [e, Finset.sum_congr rfl fun i hi => inState_child hC h.sub (hX i hi) (hK i hi) _, ← Finset.sum_mul, ← add_mul]
  --> ⊢ ((∑ i ∈ s, if C ∩ (W \ U) ∩ (X i ∪ K i) = K i then c i else 0) + if C ∩ (W \ U) = ∅ then a else 0) * inState U J C ≤ b * inState U J C
  exact mul_le_mul_of_nonneg_right (hP _ Set.inter_subset_right (hC.mono Set.inter_subset_left))
    (ite_nonneg zero_le_one le_rfl)

/-- (S), for a window `W` such as `blk y`. A null rule has `a = 0` and an availability rule has `a = 1`. -/
theorem Valid.rule (h : Valid U J) (W : Set Pt) (s : Finset ι) (c : ι → ℝ) (X K : ι → Set Pt) (a : ℝ)
    (hX : ∀ i ∈ s, X i ⊆ W) (hK : ∀ i ∈ s, K i ⊆ W \ U)
    (hP : ∀ P ⊆ W \ U, Packing P →
      ∑ i ∈ s, (if P ∩ (X i ∪ K i) = K i then c i else 0) = if P = ∅ then a else 0) :
    ∑ i ∈ s, c i * F (U ∪ X i ∪ nbhd (K i)) (J ∪ K i) = a * F (U ∪ W) J := by
  have h1 := h.rule_le W s c X K (-a) 0 hX hK fun P h1 h2 => by rw [hP P h1 h2]; /-> P : Set Pt;  h1 : P ⊆ W \ U;  h2 : Packing P  ⊢ ((if P = ∅ then a else 0) + if P = ∅ then -a else 0) ≤ 0 -/ split <;> simp
  --> h1 : ∑ i ∈ s, c i * F (U ∪ X i ∪ nbhd (K i)) (J ∪ K i) + -a * F (U ∪ W) J ≤ 0 * F U J
  have h2 := h.rule_le W s (-1 * c ·) X K a 0 hX hK fun P h1 h2 => by
    --> P : Set Pt;  h1 : P ⊆ W \ U;  h2 : Packing P
    --> ⊢ ((∑ i ∈ s, if P ∩ (X i ∪ K i) = K i then -1 * c i else 0) + if P = ∅ then a else 0) ≤ 0
    simp only [← mul_ite_zero, ← Finset.mul_sum, hP P h1 h2]
    --> ⊢ ((-1 * if P = ∅ then a else 0) + if P = ∅ then a else 0) ≤ 0
    linarith
  --> h2 : ∑ i ∈ s, -1 * c i * F (U ∪ X i ∪ nbhd (K i)) (J ∪ K i) + a * F (U ∪ W) J ≤ 0 * F U J
  simp only [mul_assoc, ← Finset.mul_sum] at h2
  --> h2 : -1 * ∑ i ∈ s, c i * F (U ∪ X i ∪ nbhd (K i)) (J ∪ K i) + a * F (U ∪ W) J ≤ 0 * F U J
  linarith

end RSA

end

section -- Engine.Rules




/-! The checked rule table gives identities for `F`. Nothing here depends on how a board is stored. -/

namespace Engine

open Finset Numerics RSA

noncomputable section

/-- The site that bit `i < 9` of a window around `y` stands for. -/
def spot (y : Pt) (i : ℕ) : Pt := (y.1 + i % 3 - 1, y.2 + i / 3 - 1)

def patch (y : Pt) (m : ℕ) : Set Pt := {p | ∃ i < 9, m.testBit i ∧ spot y i = p}

def Window (U : Set Pt) (y : Pt) (w : ℕ) : Prop := ∀ i < 9, (spot y i ∈ U ↔ w.testBit i)

/-- The term `m` at the site `y` is `coef m * F (kidU U y m) (kidJ J y m)`. -/
def coef (m : ℕ) : ℝ := term_coef m - 256

def kidU (U : Set Pt) (y : Pt) (m : ℕ) : Set Pt := U ∪ patch y (term_X m) ∪ nbhd (patch y (term_K m))

def kidJ (J : Set Pt) (y : Pt) (m : ℕ) : Set Pt := J ∪ patch y (term_K m)

/-- The first assertion. -/
def RulesOK : Prop := ∀ r < rule_count, rule_ok (r + 1) = 1

variable {U J : Set Pt} {y p : Pt} {i j m r : ℕ}

theorem spot_inj : spot y i = spot y j ↔ i = j := by
  simp only [spot, Prod.ext_iff]
  --> ⊢ y.1 + ↑i % 3 - 1 = y.1 + ↑j % 3 - 1 ∧ y.2 + ↑i / 3 - 1 = y.2 + ↑j / 3 - 1 ↔ i = j
  omega

theorem near_iff_spot : Near y p ↔ ∃ i < 9, spot y i = p := by
  simp only [Near, spot, Prod.ext_iff]
  --> ⊢ y.1 ≤ p.1 + 1 ∧ p.1 ≤ y.1 + 1 ∧ y.2 ≤ p.2 + 1 ∧ p.2 ≤ y.2 + 1 ↔ ∃ i < 9, y.1 + ↑i % 3 - 1 = p.1 ∧ y.2 + ↑i / 3 - 1 = p.2
  exact ⟨fun h => ⟨(p.1 - y.1 + 3 * (p.2 - y.2) + 4).toNat, by omega⟩, fun ⟨i, h⟩ => by omega⟩

theorem window_patch : Window (patch y m) y m := fun i hi =>
  ⟨fun ⟨_, _, h, e⟩ => spot_inj.1 e ▸ h, fun h => ⟨i, hi, h, rfl⟩⟩

theorem patch_subset : patch y m ⊆ blk y := fun _ ⟨i, hi, _, e⟩ => near_iff_spot.2 ⟨i, hi, e⟩

@[simp] theorem patch_zero : patch y 0 = ∅ := by simp [patch]

@[simp] theorem patch_centre : patch y 16 = {y} := by
  have h : ∀ i, Nat.testBit 16 i = decide (4 = i) := @Nat.testBit_two_pow 4
  simp [patch, h, spot]

theorem patch_and (a b : ℕ) : patch y (a &&& b) = patch y a ∩ patch y b := by
  ext
  --> ⊢ x✝ ∈ patch y (a &&& b) ↔ x✝ ∈ patch y a ∩ patch y b
  simp only [patch, Nat.testBit_and]
  --> ⊢ x✝ ∈ {p | ∃ i < 9, (a.testBit i && b.testBit i) = true ∧ spot y i = p} ↔ x✝ ∈ {p | ∃ i < 9, a.testBit i = true ∧ spot y i = p} ∩ {p | ∃ i < 9, b.testBit i = true ∧ spot y i = p}
  grind [spot_inj]

theorem patch_or (a b : ℕ) : patch y (a ||| b) = patch y a ∪ patch y b := by
  ext
  --> ⊢ x✝ ∈ patch y (a ||| b) ↔ x✝ ∈ patch y a ∪ patch y b
  simp [patch, or_and_right, and_or_left, exists_or]

theorem patch_inj {a b : ℕ} (ha : a < 2 ^ 9) (hb : b < 2 ^ 9) : patch y a = patch y b ↔ a = b := by
  have key {a b i : ℕ} (ha : a < 2 ^ 9) (e : patch y a = patch y b) (h : a.testBit i) : b.testBit i :=
    (window_patch i (lt_of_testBit ha h)).1 (e.le ⟨i, lt_of_testBit ha h, h, rfl⟩)
  exact ⟨fun e => Nat.eq_of_testBit_eq fun i => Bool.eq_iff_iff.2 ⟨key ha e, key hb e.symm⟩, congrArg _⟩

theorem clashes_eq_zero (y : Pt) : clashes m = 0 ↔ Packing (patch y m) := by
  simp only [clashes, bits, sum_eq_zero_iff, mem_range, ite_eq_right_iff, one_ne_zero, and_imp]
  --> ⊢ (∀ i < 9, ∀ i_1 < 9, m.testBit i = true → m.testBit i_1 = true → i ≠ i_1 → i % 3 ≤ i_1 % 3 + 1 → i_1 % 3 ≤ i % 3 + 1 → i / 3 ≤ i_1 / 3 + 1 → i_1 / 3 ≤ i / 3 + 1 → False) ↔ Packing (patch y m)
  constructor
  --> ⊢ … → Packing (patch y m)
  · rintro h _ ⟨i, hi, a, rfl⟩ _ ⟨j, hj, b, rfl⟩
    --> h : ∀ i < 9, ∀ i_1 < 9, m.testBit i = true → m.testBit i_1 = true → i ≠ i_1 → i % 3 ≤ i_1 % 3 + 1 → i_1 % 3 ≤ i % 3 + 1 → i / 3 ≤ i_1 / 3 + 1 → i_1 / 3 ≤ i / 3 + 1 → False
    --> i : ℕ;  hi : i < 9;  a : m.testBit i = true;  j : ℕ;  hj : j < 9;  b : m.testBit j = true
    --> ⊢ Near (spot y i) (spot y j) → spot y i = spot y j
    have := h i hi j hj a b
    --> this : i ≠ j → i % 3 ≤ j % 3 + 1 → j % 3 ≤ i % 3 + 1 → i / 3 ≤ j / 3 + 1 → j / 3 ≤ i / 3 + 1 → False
    rw [spot_inj]
    --> ⊢ Near (spot y i) (spot y j) → i = j
    simp only [Near, spot]
    --> ⊢ y.1 + ↑i % 3 - 1 ≤ y.1 + ↑j % 3 - 1 + 1 ∧ y.1 + ↑j % 3 - 1 ≤ y.1 + ↑i % 3 - 1 + 1 ∧ y.2 + ↑i / 3 - 1 ≤ y.2 + ↑j / 3 - 1 + 1 ∧ y.2 + ↑j / 3 - 1 ≤ y.2 + ↑i / 3 - 1 + 1 → i = j
    grind only
  --> ⊢ Packing (patch y m) → ∀ i < 9, …
  · intro h i hi j hj a b e _ _ _ _
    --> h : Packing (patch y m);  i : ℕ;  hi : i < 9;  j : ℕ;  hj : j < 9;  a : m.testBit i = true
    --> b : m.testBit j = true;  e : i ≠ j;  a✝³ : i % 3 ≤ j % 3 + 1;  a✝² : j % 3 ≤ i % 3 + 1
    --> a✝¹ : i / 3 ≤ j / 3 + 1;  a✝ : j / 3 ≤ i / 3 + 1
    refine e (spot_inj.1 (h _ ⟨i, hi, a, rfl⟩ _ ⟨j, hj, b, rfl⟩ ?_))
    --> ⊢ Near (spot y i) (spot y j)
    simp only [Near, spot]
    --> ⊢ y.1 + ↑i % 3 - 1 ≤ y.1 + ↑j % 3 - 1 + 1 ∧ y.1 + ↑j % 3 - 1 ≤ y.1 + ↑i % 3 - 1 + 1 ∧ y.2 + ↑i / 3 - 1 ≤ y.2 + ↑j / 3 - 1 + 1 ∧ y.2 + ↑j / 3 - 1 ≤ y.2 + ↑i / 3 - 1 + 1
    omega

theorem RulesOK.ok (h : RulesOK) (h0 : r ≠ 0) (hr : r ≤ rule_count) : rule_ok r = 1 := by
  obtain ⟨r, rfl⟩ := Nat.exists_eq_succ_of_ne_zero h0
  --> h0 : r.succ ≠ 0;  hr : r.succ ≤ rule_count  ⊢ rule_ok r.succ = 1
  exact h r hr

theorem rule_zero (h : rule_ok r = 1) : term_X (rule_term r 0) = 0 ∧ term_K (rule_term r 0) = 0 := by
  simp only [rule_ok, bits] at h
  --> h : term_X (rule_term r 0) = 0 ∧ term_K (rule_term r 0) = 0 ∧ (∀ i < rule_size r + 1, term_K (rule_term r i) &&& rule_window r = 0 ∧ clashes (term_K (rule_term r i)) = 0) ∧ ∀ P < 512, P &&& rule_window r ≠ 0 ∨ clashes P ≠ 0 ∨ ∑ i ∈ range (rule_size r + 1), term_value (rule_term r i) P = 256 * (rule_size r + 1) + if P = 0 then rule_kind r else 0
  exact ⟨h.1, h.2.1⟩

theorem rule_tiles (h : rule_ok r = 1) (hw : Window U y (rule_window r)) (hi : i < rule_size r + 1) :
    patch y (term_K (rule_term r i)) ⊆ blk y \ U ∧ Packing (patch y (term_K (rule_term r i))) := by
  simp only [rule_ok, bits] at h
  --> h : term_X (rule_term r 0) = 0 ∧ term_K (rule_term r 0) = 0 ∧ (∀ i < rule_size r + 1, term_K (rule_term r i) &&& rule_window r = 0 ∧ clashes (term_K (rule_term r i)) = 0) ∧ ∀ P < 512, P &&& rule_window r ≠ 0 ∨ clashes P ≠ 0 ∨ ∑ i ∈ range (rule_size r + 1), term_value (rule_term r i) P = 256 * (rule_size r + 1) + if P = 0 then rule_kind r else 0
  obtain ⟨h1, h2⟩ := h.2.2.1 i hi
  --> h1 : term_K (rule_term r i) &&& rule_window r = 0;  h2 : clashes (term_K (rule_term r i)) = 0
  refine ⟨fun p hp => ⟨patch_subset hp, ?_⟩, (clashes_eq_zero y).1 h2⟩
  --> p : Pt;  hp : p ∈ patch y (term_K (rule_term r i))  ⊢ p ∉ U
  obtain ⟨j, hj, b, rfl⟩ := hp
  --> j : ℕ;  hj : j < 9;  b : (term_K (rule_term r i)).testBit j = true  ⊢ spot y j ∉ U
  simpa [hw j hj, b] using congr(Nat.testBit $h1 j)

theorem rule_valid (h : rule_ok r = 1) (hw : Window U y (rule_window r)) (hv : Valid U J) (hi : i < rule_size r + 1) :
    Valid (kidU U y (rule_term r i)) (kidJ J y (rule_term r i)) :=
  hv.child patch_subset (rule_tiles h hw hi).1 (rule_tiles h hw hi).2

theorem rule_sum (h : rule_ok r = 1) (hw : Window U y (rule_window r)) (hv : Valid U J) :
    ∑ i ∈ range (rule_size r + 1), coef (rule_term r i) * F (kidU U y (rule_term r i)) (kidJ J y (rule_term r i)) =
      rule_kind r * F (U ∪ blk y) J := by
  classical
  refine hv.rule _ _ _ _ _ _ (fun _ _ => patch_subset) (fun i hi => (rule_tiles h hw (mem_range.1 hi)).1) fun P hP hp => ?_
  --> P : Set Pt;  hP : P ⊆ blk y \ U;  hp : Packing P
  --> ⊢ (∑ i ∈ range (rule_size r + 1), if P ∩ (patch y (term_X (rule_term r i)) ∪ patch y (term_K (rule_term r i))) = patch y (term_K (rule_term r i)) then coef (rule_term r i) else 0) = if P = ∅ then ↑(rule_kind r) else 0
  obtain ⟨m, hm, rfl⟩ : ∃ m < 2 ^ 9, patch y m = P := by
    refine ⟨_, sum_lt_two_pow (spot y · ∈ P) 9, Set.ext fun p => ?_⟩
    --> p : Pt  ⊢ p ∈ patch y (∑ j ∈ range 9, if spot y j ∈ P then 2 ^ j else 0) ↔ p ∈ P
    simp only [patch, testBit_sum]
    --> ⊢ p ∈ {p | ∃ i < 9, (i < 9 ∧ spot y i ∈ P) ∧ spot y i = p} ↔ p ∈ P
    exact ⟨fun ⟨_, _, h, e⟩ => e ▸ h.2, fun h => have ⟨i, hi, e⟩ := near_iff_spot.1 (hP h).1; ⟨i, hi, ⟨hi, e ▸ h⟩, e⟩⟩
  --> ⊢ (∑ i ∈ range (rule_size r + 1), if patch y m ∩ … = patch y (term_K (rule_term r i)) then coef (rule_term r i) else 0) = if patch y m = ∅ then ↑(rule_kind r) else 0
  have h0 : m &&& rule_window r = 0 := Nat.zero_of_testBit_eq_false fun i => by
    --> i : ℕ  ⊢ (m &&& rule_window r).testBit i = false
    simp only [Nat.testBit_and, Bool.and_eq_false_imp, ← Bool.not_eq_true (Nat.testBit ..)]
    --> ⊢ m.testBit i = true → ¬(rule_window r).testBit i = true
    exact fun b => (hw i (lt_of_testBit hm b)).not.1 (hP ⟨i, lt_of_testBit hm b, b, rfl⟩).2
  simp only [rule_ok, bits] at h
  --> h : term_X (rule_term r 0) = 0 ∧ term_K (rule_term r 0) = 0 ∧ (∀ i < rule_size r + 1, term_K (rule_term r i) &&& rule_window r = 0 ∧ clashes (term_K (rule_term r i)) = 0) ∧ ∀ P < 512, P &&& rule_window r ≠ 0 ∨ clashes P ≠ 0 ∨ ∑ i ∈ range (rule_size r + 1), term_value (rule_term r i) P = 256 * (rule_size r + 1) + if P = 0 then rule_kind r else 0
  have h := congrArg (Nat.cast (R := ℝ))
    (((h.2.2.2 m hm).neg_resolve_left h0).neg_resolve_left ((clashes_eq_zero y).2 hp))
  --> h : ↑(∑ i ∈ range (rule_size r + 1), term_value (rule_term r i) m) = ↑(256 * (rule_size r + 1) + if m = 0 then rule_kind r else 0)
  have hK t : term_K t < 2 ^ 9 := Nat.mod_lt _ (by decide)
  simp only [← patch_or, ← patch_and, ← @patch_zero y, patch_inj (Nat.and_le_left.trans_lt hm) (hK _),
    patch_inj hm (Nat.two_pow_pos 9)]
  --> ⊢ (∑ x ∈ range (rule_size r + 1), if m &&& (term_X (rule_term r x) ||| term_K (rule_term r x)) = term_K (rule_term r x) then coef (rule_term r x) else 0) = if m = 0 then ↑(rule_kind r) else 0
  push_cast at h
  --> h : ∑ x ∈ range (rule_size r + 1), ↑(term_value (rule_term r x) m) = 256 * (↑(rule_size r) + 1) + if m = 0 then ↑(rule_kind r) else 0
  trans ∑ i ∈ range (rule_size r + 1), (term_value (rule_term r i) m - 256 : ℝ)
  --> ⊢ … = ∑ i ∈ range (rule_size r + 1), (↑(term_value (rule_term r i) m) - 256)
  · refine sum_congr rfl fun i _ => ?_
    --> i : ℕ;  x✝ : i ∈ range (rule_size r + 1)
    --> ⊢ (if m &&& (term_X (rule_term r i) ||| term_K (rule_term r i)) = term_K (rule_term r i) then coef (rule_term r i) else 0) = ↑(term_value (rule_term r i) m) - 256
    simp only [term_value, bits, coef]
    --> ⊢ (if … then ↑(term_coef (rule_term r i)) - 256 else 0) = ↑(if m &&& (term_X (rule_term r i) ||| term_K (rule_term r i)) = term_K (rule_term r i) then term_coef (rule_term r i) else 256) - 256
    split <;> simp
  --> ⊢ ∑ i ∈ range (rule_size r + 1), (↑(term_value (rule_term r i) m) - 256) = if m = 0 then ↑(rule_kind r) else 0
  · simp [h, mul_comm]

end

end Engine

end

section -- Engine.Est


/-! Random lower estimates. The definitions ask only for a measurable majorant, so no program has to be proved measurable. -/

namespace Engine

open MeasureTheory ProbabilityTheory Finset Chance
open scoped ENNReal

/-- The mean of the positive part of `X` is at most that of `m`. -/
def MeanLE (X : Draw → ℝ) (m : ℝ) : Prop :=
  ∃ g : Draw → ENNReal, Measurable g ∧ (∀ d, .ofReal (X d) ≤ g d) ∧ ∫⁻ d, g d ∂law ≤ .ofReal m

/-- `E exp (l X) ≤ exp (l m)`. -/
def Est (l : ℝ) (X : Draw → ℝ) (m : ℝ) : Prop := MeanLE (fun d => (l * X d).exp) (l * m).exp

variable {X Y : Draw → ℝ} {W W' : Draw → ℕ} {l m a : ℝ}

theorem MeanLE.of_le (h : ∀ d, X d ≤ m) : MeanLE X m :=
  ⟨_, measurable_const, fun d => ENNReal.ofReal_le_ofReal (h d), by simp⟩

theorem MeanLE.mono (h : MeanLE X m) (hY : ∀ d, Y d ≤ X d) (ha : m ≤ a) : MeanLE Y a :=
  h.imp fun _ h => ⟨h.1, fun d => (ENNReal.ofReal_le_ofReal (hY d)).trans (h.2.1 d), h.2.2.trans (by gcongr)⟩

theorem MeanLE.prod {s : Finset ℕ} {X : ℕ → Draw → ℝ} {m : ℕ → ℝ} (h : ∀ i ∈ s, MeanLE (X i) (m i))
    (hX : ∀ i ∈ s, ∀ d, 0 ≤ X i d) (hm : ∀ i ∈ s, 0 ≤ m i) :
    MeanLE (fun d => ∏ i ∈ s, X i (part d i)) (∏ i ∈ s, m i) := by
  choose g h1 h2 h3 using fun i : s => h i i.2
  --> g : ↥s → Draw → ℝ≥0∞;  h1 : ∀ (i : ↥s), Measurable (g i)
  --> h2 : ∀ (i : ↥s) (d : Draw), ENNReal.ofReal (X (↑i) d) ≤ g i d
  --> h3 : ∀ (i : ↥s), ∫⁻ (d : Draw), g i d ∂law ≤ ENNReal.ofReal (m ↑i)
  have hg (i : s) : Measurable fun d => g i (part d i) := (h1 i).comp (measurable_part i)
  refine ⟨fun d => ∏ i, g i (part d i), measurable_prod _ fun i _ => hg i, fun d => ?_, ?_⟩
  --> d : Draw  ⊢ ENNReal.ofReal ((fun d => ∏ i ∈ s, X i (part d i)) d) ≤ (fun d => ∏ i, g i (part d ↑i)) d
  · rw [ENNReal.ofReal_prod_of_nonneg fun i hi => hX i hi _, ← prod_coe_sort]
    --> ⊢ ∏ i, ENNReal.ofReal (X (↑i) (part d ↑i)) ≤ (fun d => ∏ i, g i (part d ↑i)) d
    exact prod_le_prod' fun i _ => h2 i _
  --> ⊢ ∫⁻ (d : Draw), (fun d => ∏ i, g i (part d ↑i)) d ∂law ≤ ENNReal.ofReal (∏ i ∈ s, m i)
  · rw [lintegral_prod_eq_prod_lintegral_of_indepFun _ (fun i d => g i (part d i))
      ((indep_part.precomp Subtype.val_injective).comp g h1) hg, ENNReal.ofReal_prod_of_nonneg hm, ← prod_coe_sort s]
    --> ⊢ ∏ i, ∫⁻ (ω : Draw), g i (part ω ↑i) ∂law ≤ ∏ i, ENNReal.ofReal (m ↑i)
    exact prod_le_prod' fun i _ => ((law_part i).lintegral_comp (h1 i)).trans_le (h3 i)

theorem MeanLE.markov (h : MeanLE X m) (hm : 0 ≤ m) (ha : 0 ≤ a) : a * law.real {d | a ≤ X d} ≤ m := by
  obtain ⟨g, h1, h2, h3⟩ := h
  --> g : Draw → ℝ≥0∞;  h1 : Measurable g;  h2 : ∀ (d : Draw), ENNReal.ofReal (X d) ≤ g d
  --> h3 : ∫⁻ (d : Draw), g d ∂law ≤ ENNReal.ofReal m
  grw [← ENNReal.ofReal_le_ofReal_iff hm, ← h3, ← mul_meas_ge_le_lintegral h1 (.ofReal a), ENNReal.ofReal_mul ha,
    ofReal_measureReal]
  --> ⊢ ENNReal.ofReal a * law {d | a ≤ X d} ≤ ENNReal.ofReal a * law {x | ENNReal.ofReal a ≤ g x}
  gcongr 2
  --> ⊢ {d | a ≤ X d} ⊆ {x | ENNReal.ofReal a ≤ g x}
  exact fun d hd => (ENNReal.ofReal_le_ofReal hd).trans (h2 d)

theorem Est.of_le (hl : 0 ≤ l) (h : ∀ d, X d ≤ m) : Est l X m := MeanLE.of_le fun d => by grw [h d]

theorem Est.mono (h : Est l X m) (hl : 0 ≤ l) (hY : ∀ d, Y d ≤ X d) (ha : m ≤ a) : Est l Y a :=
  MeanLE.mono h (fun d => by grw [hY d]) (by grw [ha])

theorem Est.add_const (h : Est l X m) (a : ℝ) : Est l (fun d => X d + a) (m + a) := by
  obtain ⟨g, h1, h2, h3⟩ := h
  --> g : Draw → ℝ≥0∞;  h1 : Measurable g
  --> h2 : ∀ (d : Draw), ENNReal.ofReal ((fun d => Real.exp (l * X d)) d) ≤ g d
  --> h3 : ∫⁻ (d : Draw), g d ∂law ≤ ENNReal.ofReal (Real.exp (l * m))
  refine ⟨fun d => g d * .ofReal (l * a).exp, by fun_prop, fun d => ?_, ?_⟩ <;>
    simp only [mul_add, Real.exp_add, ENNReal.ofReal_mul (Real.exp_nonneg _), lintegral_mul_const _ h1]
  --> d : Draw
  --> ⊢ ENNReal.ofReal (Real.exp (l * X d)) * ENNReal.ofReal (Real.exp (l * a)) ≤ g d * ENNReal.ofReal (Real.exp (l * a))
  exacts [mul_le_mul_left (h2 d) _, mul_le_mul_left h3 _]

theorem Est.sum {s : Finset ℕ} (X : ℕ → Draw → ℝ) {m : ℕ → ℝ} (h : ∀ i ∈ s, Est l (X i) (m i)) :
    Est l (fun d => ∑ i ∈ s, X i (part d i)) (∑ i ∈ s, m i) := by
  simp only [Est, mul_sum, Real.exp_sum]
  --> ⊢ MeanLE (fun d => ∏ x ∈ s, Real.exp (l * X x (part d x))) (∏ x ∈ s, Real.exp (l * m x))
  exact MeanLE.prod h (fun _ _ _ => Real.exp_nonneg _) fun _ _ => Real.exp_nonneg _

theorem Est.ite {p : Prop} {_ : Decidable p} (hX : p → Est l X m) (hY : ¬p → Est l Y m) :
    Est l (fun d => if p then X d else Y d) m := by
  split_ifs with h
  --> h : p  ⊢ Est l (fun d => X d) m
  exacts [hX h, hY h]

/-- `W` encodes a logarithm whose exponential has mean at most `exp (m / 2 ^ 28)`. -/
def Bet (m : ℝ) (W : Draw → ℕ) : Prop := MeanLE (fun d => Real.exp ((2 ^ 62 - W d) / 2 ^ 32)) (m / 2 ^ 28).exp

theorem Bet.mono (h : Bet m W) (hm : m ≤ a) : Bet a W := MeanLE.mono h (fun _ => le_rfl) (by grw [hm])

theorem Bet.none (h : 0 ≤ m) : Bet m fun _ => 4611686018427387904 := MeanLE.of_le fun _ => by norm_num; /-> ⊢ 0 ≤ m / 268435456 -/ positivity

theorem Bet.ite {p : Prop} {_ : Decidable p} (h : p → Bet m W) (h' : ¬p → Bet m W') : Bet m fun d => if p then W d else W' d := by
  split_ifs with e
  --> e : p  ⊢ Bet m fun d => W d
  exacts [h e, h' e]

theorem Bet.total {R n : ℕ} (W : ℕ → Draw → ℕ) {m : ℕ → ℝ} (h : ∀ g ∈ range n, Bet (R * m g) (W g)) :
    Est (R / 268435456) (fun d => (4611686018427387904 * n - (4294967296 * (∑ g ∈ range n, W g (part d g) / 4294967296 : ℕ) +
      (∑ g ∈ range n, W g (part d g) % 4294967296 : ℕ))) / (16 * R : ℕ)) (∑ g ∈ range n, m g) := by
  obtain rfl | hR := R.eq_zero_or_pos
  --> h : ∀ g ∈ range n, Bet (↑0 * m g) (W g)
  --> ⊢ Est (↑0 / 268435456) (fun d => … / ↑(16 * 0)) (∑ g ∈ range n, m g)
  · exact MeanLE.of_le (by simp)
  --> hR : R > 0
  refine (MeanLE.prod h (fun _ _ _ => Real.exp_nonneg _) fun _ _ => Real.exp_nonneg _).mono (fun d => ?_) ?_ <;>
    rw [← Real.exp_sum, Real.exp_le_exp, ← sum_div]
  --> d : Draw  ⊢ ↑R / 268435456 * … d ≤ (∑ i ∈ range n, (2 ^ 62 - ↑(W i (part d i)))) / 2 ^ 32
  · have (w : ℕ) : 4294967296 * (w / 4294967296 : ℕ) + (w % 4294967296 : ℕ) = (w : ℝ) := mod_cast Nat.div_add_mod ..
    simp only [Nat.cast_sum, mul_sum, ← sum_add_distrib, this, sum_sub_distrib, sum_const, card_range, nsmul_eq_mul, Nat.cast_mul, Nat.cast_ofNat]
    --> ⊢ ↑R / 268435456 * ((4611686018427387904 * ↑n - ∑ x ∈ range n, ↑(W x (part d x))) / (16 * ↑R)) ≤ (↑n * 2 ^ 62 - ∑ x ∈ range n, ↑(W x (part d x))) / 2 ^ 32
    field_simp
    --> ⊢ … * 2 ^ 32 ≤ 268435456 * 16 * …
    linarith
  --> ⊢ (∑ i ∈ range n, ↑R * m i) / 2 ^ 28 ≤ ↑R / 268435456 * ∑ g ∈ range n, m g
  · rw [← mul_sum]
    --> ⊢ (↑R * ∑ i ∈ range n, m i) / 2 ^ 28 ≤ ↑R / 268435456 * ∑ g ∈ range n, m g
    exact le_of_eq (by ring)

theorem measurable_pick {f : ℕ → Draw → ℝ≥0∞} (hf : ∀ t, Measurable (f t)) {r : Draw → ℕ} (hr : Measurable r) (i : ℕ) :
    Measurable fun d => f (r d) (part d i) :=
  (measurable_from_prod_countable_right (f := f.uncurry) hf).comp (hr.prodMk (measurable_part i))

end Engine

end

section -- Engine.Spec



namespace Engine

open RSA

/-- The sites `(x, y)` such that bit `x` of `row y` is set. -/
def ofRows (row : ℕ → ℕ) : Set Pt := {p | 0 ≤ p.1 ∧ 0 ≤ p.2 ∧ (row p.2.toNat).testBit p.1.toNat}

@[simp] theorem mem_ofRows {row : ℕ → ℕ} {x y : ℕ} : ((x : ℤ), (y : ℤ)) ∈ ofRows row ↔ (row y).testBit x := by
  simp [ofRows]

/-- The site `(x, y)` is bit `16 y + x` of four words. -/
def board (w0 w1 w2 w3 : ℕ) : Set Pt := ofRows fun y => [w0, w1, w2, w3].getD (y / 4) 0 / 2 ^ (16 * (y % 4)) % 2 ^ 16

end Engine

end

section -- Engine.Sites




/-! Four words as a 16 by 16 board, one for each sublattice. -/

namespace Engine

open Finset Numerics RSA

def sites (w : ℕ → ℕ) : Set Pt := {p | Cell (w (p.1 % 2 + 2 * (p.2 % 2)).toNat) (p.1 / 2) (p.2 / 2)}

def point (k : ℕ) (i j : ℤ) : Pt := (2 * i + k % 2, 2 * j + k / 2)

/-- The site with the number `p`. -/
def site (p : ℕ) : Pt := point (p / 64) (p % 8) (p / 8 % 8)

variable {w w' : ℕ → ℕ} {a b k t p : ℕ} {i j : ℤ} {y z : Pt}

theorem exists_point (z : Pt) : ∃ k < 4, ∃ i j, z = point k i j :=
  ⟨(z.1 % 2 + 2 * (z.2 % 2)).toNat, by omega, z.1 / 2, z.2 / 2, by simp only [point, Prod.ext_iff]; /-> ⊢ z.1 = 2 * (z.1 / 2) + ↑(z.1 % 2 + 2 * (z.2 % 2)).toNat % 2 ∧ z.2 = 2 * (z.2 / 2) + ↑(z.1 % 2 + 2 * (z.2 % 2)).toNat / 2 -/ omega⟩

theorem mem_sites (hk : k < 4) : point k i j ∈ sites w ↔ Cell (w k) i j := by
  simp only [sites, point, Set.mem_ofPred]
  --> ⊢ Cell (w ((2 * i + ↑k % 2) % 2 + 2 * ((2 * j + ↑k / 2) % 2)).toNat) ((2 * i + ↑k % 2) / 2) ((2 * j + ↑k / 2) / 2) ↔ Cell (w k) i j
  exact iff_of_eq congr(Cell (w $(by omega)) $(by omega) $(by omega))

theorem mem_sites' (k : ℕ) (i j : ℤ) (h : k < 4 ∧ z.1 = 2 * i + k % 2 ∧ z.2 = 2 * j + k / 2) : z ∈ sites w ↔ Cell (w k) i j := by
  rw [← mem_sites h.1, point, ← h.2.1, ← h.2.2]

theorem sites_bounds (h : z ∈ sites w) : 0 ≤ z.1 ∧ z.1 < 16 ∧ 0 ≤ z.2 := by
  have := Cell.bounds h
  --> this : 0 ≤ z.1 / 2 ∧ z.1 / 2 < 8 ∧ 0 ≤ z.2 / 2
  omega

theorem sites_congr (h : ∀ k < 4, w k = w' k) : sites w = sites w' := by
  ext z
  --> z : Pt  ⊢ z ∈ sites w ↔ z ∈ sites w'
  obtain ⟨k, hk, i, j, rfl⟩ := exists_point z
  --> k : ℕ;  hk : k < 4;  i j : ℤ  ⊢ point k i j ∈ sites w ↔ point k i j ∈ sites w'
  simp only [mem_sites hk, h k hk]

theorem site_mem (hp : p < 256) : site p ∈ sites w ↔ (w (p / 64)).testBit (p % 64) := by
  rw [site, mem_sites (by omega), cell_iff]
  --> ⊢ (∃ n, (w (p / 64)).testBit n = true ∧ ↑p % 8 = ↑n % 8 ∧ ↑p / 8 % 8 = ↑n / 8) ↔ …
  exact ⟨fun ⟨n, h, e⟩ => by rwa [show p % 64 = n by omega], fun h => ⟨_, h, by omega⟩⟩

theorem site_inj (ha : a < 256) (hb : b < 256) (h : site a = site b) : a = b := by
  simp only [site, point, Prod.ext_iff] at h
  --> h : 2 * (↑a % 8) + ↑(a / 64) % 2 = 2 * (↑b % 8) + ↑(b / 64) % 2 ∧ 2 * (↑a / 8 % 8) + ↑(a / 64) / 2 = 2 * (↑b / 8 % 8) + ↑(b / 64) / 2
  have : a / 64 % 2 = b / 64 % 2 := by have := h.1; clear h; /-> this : 2 * (↑a % 8) + ↑(a / 64) % 2 = 2 * (↑b % 8) + ↑(b / 64) % 2 -/ omega
  have : a / 64 / 2 = b / 64 / 2 := by have := h.2; clear h; /-> this : 2 * (↑a / 8 % 8) + ↑(a / 64) / 2 = 2 * (↑b / 8 % 8) + ↑(b / 64) / 2 -/ omega
  omega

theorem exists_site (h : z ∈ sites w) (hz : z.2 < 16) : ∃ p < 256, site p = z := by
  obtain ⟨k, hk, i, j, rfl⟩ := exists_point z
  --> k : ℕ;  hk : k < 4;  i j : ℤ;  h : point k i j ∈ sites w;  hz : (point k i j).2 < 16
  --> ⊢ ∃ p < 256, site p = point k i j
  obtain ⟨n, -, rfl, rfl⟩ := cell_iff.1 ((mem_sites hk).1 h)
  --> n : ℕ;  h : point k (↑n % 8) (↑n / 8) ∈ sites w;  hz : (point k (↑n % 8) (↑n / 8)).2 < 16
  --> ⊢ ∃ p < 256, site p = point k (↑n % 8) (↑n / 8)
  have : n < 64 := by simp only [point] at hz; /-> hz : 2 * (↑n / 8) + ↑k / 2 < 16 -/ omega
  exact ⟨64 * k + n, by omega, congr(point $(by omega) $(by omega) $(by omega))⟩

theorem sites_eq_empty : sites w = ∅ ↔ ∀ k < 4, w k = 0 := by
  refine ⟨fun h k hk => Nat.zero_of_testBit_eq_false fun n => eq_false_of_ne_true fun b => ?_, fun h => ?_⟩
  --> h : sites w = ∅;  k : ℕ;  hk : k < 4;  n : ℕ;  b : (w k).testBit n = true  ⊢ False
  · exact h.le ((mem_sites hk).2 (cell_iff.2 ⟨n, b, rfl, rfl⟩))
  --> h : ∀ k < 4, w k = 0  ⊢ sites w = ∅
  · rw [sites_congr h]
    --> ⊢ (sites fun k => 0) = ∅
    simp [sites, cell_zero]

theorem sites_and : sites (fun k => w k &&& w' k) = sites w ∩ sites w' := Set.ext fun _ => cell_and

theorem sites_or : sites (fun k => w k ||| w' k) = sites w ∪ sites w' := Set.ext fun _ => cell_or

theorem sites_xor : sites (fun k => w k ^^^ w' k) = symmDiff (sites w) (sites w') :=
  Set.ext fun _ => cell_xor.trans (xor_iff_not_iff _ _).symm

theorem sites_mul (h : ∀ z ∈ sites w, z.1 + 2 * a < 16) :
    z ∈ sites (fun k => w k * 2 ^ (a + 8 * b)) ↔ (z.1 - 2 * a, z.2 - 2 * b) ∈ sites w := by
  obtain ⟨k, hk, i, j, rfl⟩ := exists_point z
  --> k : ℕ;  hk : k < 4;  i j : ℤ
  --> ⊢ (point k i j ∈ …) ↔ ((point k i j).1 - 2 * ↑a, (point k i j).2 - 2 * ↑b) ∈ sites w
  rw [mem_sites hk, mem_sites' k (i - a) (j - b) (by simp only [point]; /-> ⊢ k < 4 ∧ 2 * i + ↑k % 2 - 2 * ↑a = 2 * (i - ↑a) + ↑k % 2 ∧ 2 * j + ↑k / 2 - 2 * ↑b = 2 * (j - ↑b) + ↑k / 2 -/ omega)]
  --> ⊢ Cell (w k * 2 ^ (a + 8 * b)) i j ↔ Cell (w k) (i - ↑a) (j - ↑b)
  refine cell_mul fun i j c => ?_
  --> c : Cell (w k) i j  ⊢ i + ↑a < 8
  have := h _ ((mem_sites hk).2 c)
  --> this : (point k i j).1 + 2 * ↑a < 16
  simp only [point] at this
  --> this : 2 * i + ↑k % 2 + 2 * ↑a < 16
  omega

theorem spot_mem_sites : spot (point k i j) t ∈ sites w ↔
    Cell (w ((k + t % 3 + 1) % 2 + 2 * ((k / 2 + t / 3 + 1) % 2))) (i + (k % 2 + t % 3 - 1) / 2) (j + (k / 2 + t / 3 - 1) / 2) := by
  refine mem_sites' _ _ _ ?_
  --> ⊢ (k + t % 3 + 1) % 2 + 2 * ((k / 2 + t / 3 + 1) % 2) < 4 ∧ (spot (point k i j) t).1 = 2 * (i + (↑k % 2 + ↑t % 3 - 1) / 2) + ↑… % 2 ∧ (spot (point k i j) t).2 = 2 * (j + (↑k / 2 + ↑t / 3 - 1) / 2) + ↑((k + t % 3 + 1) % 2 + 2 * ((k / 2 + t / 3 + 1) % 2)) / 2
  simp only [spot, point]
  --> ⊢ … ∧ 2 * i + ↑k % 2 + ↑t % 3 - 1 = … ∧ 2 * j + ↑k / 2 + ↑t / 3 - 1 = …
  omega

def motion (h : ℕ) (z : Pt) : Pt := turn 15 h (z.1 + (h / 8 % 32 - 16), z.2 + (h / 256 % 32 - 16))

theorem rigid_motion (h : ℕ) : Rigid (motion h) := by
  refine .comp (f := turn 15 h) ?_ (.shift _ _)
  --> ⊢ Rigid (turn 15 h)
  have : Rigid fun p => (if h % 2 = 1 then 15 - p.1 else p.1, if h / 2 % 2 = 1 then 15 - p.2 else p.2) := by
    split_ifs
    --> h✝¹ : h % 2 = 1;  h✝ : h / 2 % 2 = 1  ⊢ Rigid fun p => (15 - p.1, 15 - p.2)
    exacts [(Rigid.flipX 15).comp (.flipY 15), .flipX 15, .flipY 15, .refl]
  unfold turn
  --> ⊢ Rigid fun p => have x := if h % 2 = 1 then 15 - p.1 else p.1; have y := if h / 2 % 2 = 1 then 15 - p.2 else p.2; if h / 4 % 2 = 1 then (y, x) else (x, y)
  by_cases e : h / 4 % 2 = 1 <;> simp only [e, ↓reduceIte]
  --> e : h / 4 % 2 = 1
  --> ⊢ Rigid fun p => (if h / 2 % 2 = 1 then 15 - p.2 else p.2, if h % 2 = 1 then 15 - p.1 else p.1)
  exacts [Rigid.swap.comp this, this]

theorem cell_motion {h x y c u : ℕ} (hk : k < 4) (hx : x = k % 2 + h / 8 % 32) (hy : y = k / 2 + h / 256 % 32)
    (ha : a = (x + h % 2) % 2) (hb : b = (y + h / 2 % 2) % 2) (hc : c = if h / 4 % 2 = 1 then b + 2 * a else a + 2 * b)
    (hw : w c < 2 ^ 64) (hu : u < 2 ^ 64) (h0 : u &&& wrapping (x / 2) = 0)
    (e : turned h (w c) * 2 ^ (72 - (x / 2 + 8 * (y / 2))) = u * 2 ^ (x / 2 + 8 * (y / 2) - 72)) :
    Cell u i j ↔ motion h (point k i j) ∈ sites w := by
  rw [cell_shift e (x / 2 - 8) (y / 2 - 8) (by clear * -; omega) fun i j c => ?_, cell_turned hw]
  --> ⊢ Cell (w c) (turn 7 h (i + (↑x / 2 - 8), j + (↑y / 2 - 8))).1 (turn 7 h (i + (↑x / 2 - 8), j + (↑y / 2 - 8))).2 ↔ motion h (point k i j) ∈ sites w
  · have e : motion h (point k i j) = turn 15 h (2 * i + x - 16, 2 * j + y - 16) := by
      simp only [motion, point, hx, hy]
      --> ⊢ turn 15 h (2 * i + ↑k % 2 + (↑h / 8 % 32 - 16), 2 * j + ↑k / 2 + (↑h / 256 % 32 - 16)) = turn 15 h (2 * i + ↑(k % 2 + h / 8 % 32) - 16, 2 * j + ↑(k / 2 + h / 256 % 32) - 16)
      congr 2 <;> push_cast <;> ring
    refine (mem_sites' c _ _ ?_).symm
    --> ⊢ c < 4 ∧ (motion h (point k i j)).1 = 2 * … + ↑c % 2 ∧ (motion h (point k i j)).2 = 2 * … + ↑c / 2
    simp only [e, turn, hc]
    clear * - ha hb
    obtain h1 | h1 := h.mod_two_eq_zero_or_one <;> obtain h2 | h2 := (h / 2).mod_two_eq_zero_or_one <;>
      simp only [h1, h2, zero_ne_one, ↓reduceIte] at ha hb ⊢ <;> split <;> clear * - ha hb <;> omega
  --> hc : c✝ = if h / 4 % 2 = 1 then b + 2 * a else a + 2 * b;  hw : w c✝ < 2 ^ 64
  --> e : turned h (w c✝) * 2 ^ (72 - (x / 2 + 8 * (y / 2))) = u * 2 ^ (x / 2 + 8 * (y / 2) - 72)
  --> c : Cell u i j  ⊢ 0 ≤ i + (↑x / 2 - 8) ∧ i + (↑x / 2 - 8) < 8
  · have := c.no_wrap hu (by clear * - hx; omega) h0
    --> this : 8 ≤ i + ↑(x / 2) ∧ i + ↑(x / 2) < 16
    clear * - this
    omega

/-- Word `m` of the board, by rows. -/
noncomputable def rows (w : ℕ → ℕ) (m : ℕ) : ℕ :=
  four_rows (w 0 / 2 ^ (16 * m)) (w 1 / 2 ^ (16 * m)) (w 2 / 2 ^ (16 * m)) (w 3 / 2 ^ (16 * m))

theorem rows_lt : rows w t < 2 ^ 64 := by
  suffices ∀ {a b c d}, a < 2 ^ 16 → b < 2 ^ 16 → c < 2 ^ 16 → d < 2 ^ 16 → a + 2 ^ 16 * b + 2 ^ 32 * c + 2 ^ 48 * d < 2 ^ 64 from
    (four_rows_weave ..).trans_lt (this (weave_lt ..) (weave_lt ..) (weave_lt ..) (weave_lt ..))
  omega

theorem board_rows (h : ∀ z ∈ sites w, z.2 < 16) : board (rows w 0) (rows w 1) (rows w 2) (rows w 3) = sites w := by
  ext ⟨x, y⟩
  --> x y : ℤ  ⊢ (x, y) ∈ board (rows w 0) (rows w 1) (rows w 2) (rows w 3) ↔ (x, y) ∈ sites w
  by_cases h0 : 0 ≤ x ∧ 0 ≤ y; swap
  --> h0 : ¬(0 ≤ x ∧ 0 ≤ y)
  · exact iff_of_false (fun h => h0 ⟨h.1, h.2.1⟩) fun h => h0 ((sites_bounds h).imp_right And.right)
  --> h0 : 0 ≤ x ∧ 0 ≤ y
  lift x to ℕ using h0.1
  --> x : ℕ;  h0 : 0 ≤ ↑x ∧ 0 ≤ y
  --> ⊢ (↑x, y) ∈ board (rows w 0) (rows w 1) (rows w 2) (rows w 3) ↔ (↑x, y) ∈ sites w
  lift y to ℕ using h0.2
  --> y : ℕ;  h0 : 0 ≤ ↑x ∧ 0 ≤ ↑y
  --> ⊢ (↑x, ↑y) ∈ board (rows w 0) (rows w 1) (rows w 2) (rows w 3) ↔ (↑x, ↑y) ∈ sites w
  rw [board, mem_ofRows]
  --> ⊢ ([rows w 0, rows w 1, rows w 2, rows w 3].getD (y / 4) 0 / 2 ^ (16 * (y % 4)) % 2 ^ 16).testBit x = true ↔ (↑x, ↑y) ∈ sites w
  obtain hy | hy := le_or_gt 4 (y / 4)
  --> hy : 4 ≤ y / 4
  · exact iff_of_false (by simp [hy]) fun e => (h _ e).not_ge (by omega)
  --> hy : y / 4 < 4
  have e m (h : m < 4) : [rows w 0, rows w 1, rows w 2, rows w 3].getD m 0 = rows w m := by interval_cases m <;> rfl
  rw [e _ hy, rows, four_rows_eq (w · / _) (by omega), weave, testBit_digits,
    mem_sites' (x % 2 + 2 * (y % 4 % 2)) (x / 2) (y / 2) (by omega), Cell, ← and_assoc]
  --> ⊢ x < 16 ∧ ((if x % 2 = 0 then w (2 * (y % 4 % 2)) / 2 ^ (16 * (y / 4)) / 2 ^ (8 * (y % 4 / 2)) else w (1 + 2 * (y % 4 % 2)) / 2 ^ (16 * (y / 4)) / 2 ^ (8 * (y % 4 / 2))) / 2 ^ (x / 2)).testBit 0 = true ↔ (0 ≤ ↑x / 2 ∧ ↑x / 2 < 8) ∧ Bit (w (x % 2 + 2 * (y % 4 % 2))) (↑x / 2 + 8 * (↑y / 2))
  refine and_congr (by omega) ?_
  --> ⊢ ((if x % 2 = 0 then w (2 * (y % 4 % 2)) / 2 ^ (16 * (y / 4)) / 2 ^ (8 * (y % 4 / 2)) else w (1 + 2 * (y % 4 % 2)) / 2 ^ (16 * (y / 4)) / 2 ^ (8 * (y % 4 / 2))) / 2 ^ (x / 2)).testBit 0 = true ↔ Bit (w (x % 2 + 2 * (y % 4 % 2))) (↑x / 2 + 8 * (↑y / 2))
  rw [show (x / 2 + 8 * (y / 2) : ℤ) = (x / 2 + 8 * (y % 4 / 2) + 16 * (y / 4) : ℕ) by omega, bit_cast]
  --> ⊢ … ↔ (w (x % 2 + 2 * (y % 4 % 2))).testBit (x / 2 + 8 * (y % 4 / 2) + 16 * (y / 4)) = true
  obtain e | e := x.mod_two_eq_zero_or_one <;> simp only [e, one_ne_zero, ↓reduceIte, Nat.testBit_div_two_pow, zero_add]

end Engine

end

section -- Engine.Boards



/-! The base state of an equation, its windows and active sites, and the state of an occurrence. -/

namespace Engine

open Finset Numerics RSA

def baseU (e : ℕ) : Set Pt := sites (base_word e)

def baseJ (e : ℕ) : Set Pt := sites fun k => base_word e (4 + k)

def active (e : ℕ) : Set Pt := sites (active_word e)

noncomputable def innerWord (e k : ℕ) : ℕ := inner_word e k (active_word e k)

def stateU (v : ℕ) : Set Pt := sites (U_word v)

def stateJ (v : ℕ) : Set Pt := sites (J_word v)

variable {e p q k v v' X K : ℕ} {w : ℕ → ℕ} {y z : Pt} {i j : ℤ}

theorem mem_cover : z ∈ patch y X ∪ nbhd (patch y K) ↔ ∃ t < 9, X.testBit t ∧ spot y t = z ∨ K.testBit t ∧ Near (spot y t) z := by
  simp only [and_or_left, exists_or]
  --> ⊢ z ∈ patch y X ∪ nbhd (patch y K) ↔ (∃ x < 9, X.testBit x = true ∧ spot y x = z) ∨ ∃ x < 9, K.testBit x = true ∧ Near (spot y x) z
  exact or_congr_right ⟨fun ⟨_, ⟨t, ht, b, e⟩, h⟩ => ⟨t, ht, b, e ▸ h⟩, fun ⟨t, ht, b, h⟩ => ⟨_, ⟨t, ht, b, rfl⟩, h⟩⟩

theorem sites_painted (hq : q < 4) : sites (painted X K q) = patch (point q 1 1) X ∪ nbhd (patch (point q 1 1) K) := by
  ext z
  --> z : Pt  ⊢ z ∈ sites (painted X K q) ↔ z ∈ patch (point q 1 1) X ∪ nbhd (patch (point q 1 1) K)
  obtain ⟨k, hk, i, j, rfl⟩ := exists_point z
  --> k : ℕ;  hk : k < 4;  i j : ℤ
  --> ⊢ point k i j ∈ sites (painted X K q) ↔ point k i j ∈ patch (point q 1 1) X ∪ nbhd (patch (point q 1 1) K)
  simp only [mem_sites hk, mem_cover, cell_iff, painted, bits, testBit_sum]
  simp only [ne_eq, sum_eq_zero_iff, ite_eq_right_iff, one_ne_zero, imp_false, not_forall, not_not, mem_range, spot, point,
    Near, Prod.mk.injEq]
  constructor
  · rintro ⟨n, ⟨-, t, ht, h⟩, rfl, rfl⟩
    --> n t : ℕ;  ht : t < 9
    --> h : X.testBit t = true ∧ 2 * (n % 8) + k % 2 = 1 + q % 2 + t % 3 ∧ 2 * (n / 8) + k / 2 = 1 + q / 2 + t / 3 ∨ K.testBit t = true ∧ 1 + q % 2 + t % 3 ≤ 2 * (n % 8) + k % 2 + 1 ∧ 2 * (n % 8) + k % 2 ≤ 1 + q % 2 + t % 3 + 1 ∧ 1 + q / 2 + t / 3 ≤ 2 * (n / 8) + k / 2 + 1 ∧ 2 * (n / 8) + k / 2 ≤ 1 + q / 2 + t / 3 + 1
    --> ⊢ ∃ t < 9, X.testBit t = true ∧ 2 * 1 + ↑q % 2 + ↑t % 3 - 1 = 2 * (↑n % 8) + ↑k % 2 ∧ 2 * 1 + ↑q / 2 + ↑t / 3 - 1 = 2 * (↑n / 8) + ↑k / 2 ∨ K.testBit t = true ∧ 2 * 1 + ↑q % 2 + ↑t % 3 - 1 ≤ 2 * (↑n % 8) + ↑k % 2 + 1 ∧ 2 * (↑n % 8) + ↑k % 2 ≤ 2 * 1 + ↑q % 2 + ↑t % 3 - 1 + 1 ∧ 2 * 1 + ↑q / 2 + ↑t / 3 - 1 ≤ 2 * (↑n / 8) + ↑k / 2 + 1 ∧ 2 * (↑n / 8) + ↑k / 2 ≤ 2 * 1 + ↑q / 2 + ↑t / 3 - 1 + 1
    exact ⟨t, ht, h.imp (.imp_right (by omega)) (.imp_right (by omega))⟩
  · rintro ⟨t, ht, h⟩
    --> t : ℕ;  ht : t < 9
    --> h : X.testBit t = true ∧ 2 * 1 + ↑q % 2 + ↑t % 3 - 1 = 2 * i + ↑k % 2 ∧ 2 * 1 + ↑q / 2 + ↑t / 3 - 1 = 2 * j + ↑k / 2 ∨ K.testBit t = true ∧ 2 * 1 + ↑q % 2 + ↑t % 3 - 1 ≤ 2 * i + ↑k % 2 + 1 ∧ 2 * i + ↑k % 2 ≤ 2 * 1 + ↑q % 2 + ↑t % 3 - 1 + 1 ∧ 2 * 1 + ↑q / 2 + ↑t / 3 - 1 ≤ 2 * j + ↑k / 2 + 1 ∧ 2 * j + ↑k / 2 ≤ 2 * 1 + ↑q / 2 + ↑t / 3 - 1 + 1
    --> ⊢ ∃ n, (n < 24 ∧ ∃ x, ∃ (_ : x < 9), X.testBit x = true ∧ 2 * (n % 8) + k % 2 = 1 + q % 2 + x % 3 ∧ 2 * (n / 8) + k / 2 = 1 + q / 2 + x / 3 ∨ K.testBit x = true ∧ 1 + q % 2 + x % 3 ≤ 2 * (n % 8) + k % 2 + 1 ∧ 2 * (n % 8) + k % 2 ≤ 1 + q % 2 + x % 3 + 1 ∧ 1 + q / 2 + x / 3 ≤ 2 * (n / 8) + k / 2 + 1 ∧ 2 * (n / 8) + k / 2 ≤ 1 + q / 2 + x / 3 + 1) ∧ i = ↑n % 8 ∧ j = ↑n / 8
    have : 0 ≤ i ∧ i < 3 ∧ 0 ≤ j ∧ j < 3 := by obtain ⟨-, h⟩ | ⟨-, h⟩ := h <;> omega
    obtain ⟨n, hn, e1, e2⟩ : ∃ n : ℕ, n < 24 ∧ i = n % 8 ∧ j = n / 8 := ⟨(i + 8 * j).toNat, by clear h; /-> ⊢ (i + 8 * j).toNat < 24 ∧ i = ↑(i + 8 * j).toNat % 8 ∧ j = ↑(i + 8 * j).toNat / 8 -/ omega⟩
    refine ⟨n, ⟨hn, t, ht, h.imp (.imp_right ?_) (.imp_right ?_)⟩, e1, e2⟩ <;> clear h <;> omega

/-- Where a site of the base state lies on the board of an occurrence at site `p`. -/
def frame (p : ℕ) (z : Pt) : Pt := (z.1 - 2 * (1 - p % 8 : ℕ), z.2 - 2 * (1 - p / 8 % 8 : ℕ))

theorem rigid_frame : Rigid (frame p) := .shift _ _

theorem shifts_eq (p : ℕ) : base_shift p = 2 ^ (1 - p % 8 + 8 * (1 - p / 8 % 8)) ∧
    stamp_shift p = 2 ^ (p % 8 - 1 + 8 * (p / 8 % 8 - 1)) := by
  rw [base_shift, stamp_shift, show p % 8 = p % 64 % 8 by omega, show p / 8 % 8 = p % 64 / 8 by omega]
  --> ⊢ base_shift_ (p % 64) = 2 ^ (1 - p % 64 % 8 + 8 * (1 - p % 64 / 8)) ∧ stamp_shift_ (p % 64) = 2 ^ (p % 64 % 8 - 1 + 8 * (p % 64 / 8 - 1))
  have : p % 64 < 64 := by omega
  generalize p % 64 = n at *
  --> n : ℕ;  this : n < 64
  --> ⊢ base_shift_ n = 2 ^ (1 - n % 8 + 8 * (1 - n / 8)) ∧ stamp_shift_ n = 2 ^ (n % 8 - 1 + 8 * (n / 8 - 1))
  revert n
  --> ⊢ ∀ n < 64, …
  decide +kernel

theorem mem_base_shift (h : ∀ z ∈ sites w, z.1 < 14) : z ∈ sites (fun k => w k * base_shift p) ↔ frame p z ∈ sites w := by
  rw [(shifts_eq p).1]
  --> ⊢ (z ∈ sites fun k => w k * 2 ^ (1 - p % 8 + 8 * (1 - p / 8 % 8))) ↔ frame p z ∈ sites w
  exact sites_mul fun z hz => by have := h z hz; /-> hz : z ∈ sites w;  this : z.1 < 14  ⊢ z.1 + 2 * ↑(1 - p % 8) < 16 -/ omega

theorem mem_stamp_shift (hp : p < 256) (h7 : p % 8 < 7) : z ∈ sites (fun k => painted X K (p / 64) k * stamp_shift p) ↔
    frame p z ∈ patch (site p) X ∪ nbhd (patch (site p) K) := by
  rw [(shifts_eq p).2, sites_mul] <;> rw [sites_painted (by omega)] <;>
    simp only [mem_cover, frame, site, spot, point, Near, Prod.ext_iff]
  · refine exists_congr fun t => and_congr_right' (or_congr (and_congr_right' ?_) (and_congr_right' ?_)) <;> omega
  --> ⊢ ∀ (z : Pt), (∃ t < 9, X.testBit t = true ∧ 2 * 1 + ↑(p / 64) % 2 + ↑t % 3 - 1 = z.1 ∧ 2 * 1 + ↑(p / 64) / 2 + ↑t / 3 - 1 = z.2 ∨ K.testBit t = true ∧ 2 * 1 + ↑(p / 64) % 2 + ↑t % 3 - 1 ≤ z.1 + 1 ∧ z.1 ≤ 2 * 1 + ↑(p / 64) % 2 + ↑t % 3 - 1 + 1 ∧ 2 * 1 + ↑(p / 64) / 2 + ↑t / 3 - 1 ≤ z.2 + 1 ∧ z.2 ≤ 2 * 1 + ↑(p / 64) / 2 + ↑t / 3 - 1 + 1) → z.1 + 2 * ↑(p % 8 - 1) < 16
  · rintro z ⟨t, -, ⟨-, h⟩ | ⟨-, h⟩⟩ <;> omega

theorem stamps_eq (m : ℕ) (hq : q < 4) (hk : k < 8) : stamps ((32 * term_patch m + 8 * q + k) % 32768) =
    if k < 4 then painted (term_X m) (term_K m) q (k % 4) else painted (term_K m) 0 q (k % 4) := by
  have ht : term_patch m < 1024 := Nat.mod_lt _ (by decide)
  unfold term_X term_K
  --> ⊢ … = if k < 4 then painted (patch_X (term_patch m) % 512) (patch_K (term_patch m) % 512) q (k % 4) else painted (patch_K (term_patch m) % 512) 0 q (k % 4)
  generalize term_patch m = t at *
  --> t : ℕ;  ht : t < 1024
  --> ⊢ stamps ((32 * t + 8 * q + k) % 32768) = if k < 4 then painted (patch_X t % 512) (patch_K t % 512) q (k % 4) else painted (patch_K t % 512) 0 q (k % 4)
  rw [Nat.mod_eq_of_lt (by omega)]
  --> ⊢ stamps (32 * t + 8 * q + k) = …
  have h : (32 * t + 8 * q + k) / 32 = t ∧ (32 * t + 8 * q + k) / 8 % 4 = q ∧ (32 * t + 8 * q + k) % 8 = k ∧
    (32 * t + 8 * q + k) % 4 = k % 4 := by lia
  simp only [stamps, h]

theorem mem_stateU (hp : occ_site v < 256) (h7 : occ_site v % 8 < 7) (h : ∀ z ∈ baseU (occ_eq v), z.1 < 14) (z : Pt) :
    z ∈ stateU v ↔ frame (occ_site v) z ∈ kidU (baseU (occ_eq v)) (site (occ_site v)) (occ_term v) := by
  rw [kidU, Set.union_assoc, Set.mem_union, ← mem_stamp_shift hp h7, baseU, ← mem_base_shift h, ← Set.mem_union, ← sites_or]
  --> ⊢ z ∈ stateU v ↔ z ∈ sites fun k => base_word (occ_eq v) k * base_shift (occ_site v) ||| painted (term_X (occ_term v)) (term_K (occ_term v)) (occ_site v / 64) k * stamp_shift (occ_site v)
  refine Set.ext_iff.1 (sites_congr fun k hk => ?_) z
  --> k : ℕ;  hk : k < 4  ⊢ U_word v k = …
  simp only [U_word, occ_base, occ_stamp, bits, stamps_eq _ (Nat.div_lt_of_lt_mul (n := 64) hp) (hk.trans (by decide)), hk, ↓reduceIte, Nat.mod_eq_of_lt hk]

theorem mem_stateJ (hp : occ_site v < 256) (h7 : occ_site v % 8 < 7) (h : ∀ z ∈ baseJ (occ_eq v), z.1 < 14) (z : Pt) :
    z ∈ stateJ v ↔ frame (occ_site v) z ∈ symmDiff (baseJ (occ_eq v)) (patch (site (occ_site v)) (term_K (occ_term v))) := by
  have e {X} := mem_stamp_shift (z := z) (X := X) (K := 0) hp h7
  --> e : ∀ {X : ℕ}, (z ∈ sites fun k => painted X 0 (occ_site v / 64) k * stamp_shift (occ_site v)) ↔ frame (occ_site v) z ∈ patch (site (occ_site v)) X ∪ nbhd (patch (site (occ_site v)) 0)
  simp only [patch_zero, nbhd_empty, Set.union_empty] at e
  --> e : ∀ {X : ℕ}, … ↔ frame (occ_site v) z ∈ patch (site (occ_site v)) X
  rw [Set.mem_symmDiff, ← e, baseJ, ← mem_base_shift h, ← Set.mem_symmDiff, ← sites_xor]
  --> ⊢ z ∈ stateJ v ↔ z ∈ sites fun k => base_word (occ_eq v) (4 + k) * base_shift (occ_site v) ^^^ painted (term_K (occ_term v)) 0 (occ_site v / 64) k * stamp_shift (occ_site v)
  refine Set.ext_iff.1 (sites_congr fun k hk => ?_) z
  --> k : ℕ;  hk : k < 4  ⊢ J_word v k = …
  simp only [J_word, occ_base, occ_stamp, bits, stamps_eq _ (Nat.div_lt_of_lt_mul (n := 64) hp) (Nat.add_lt_add_left hk 4),
    (Nat.le_add_right 4 k).not_gt, ↓reduceIte, Nat.add_mod_left, Nat.mod_eq_of_lt hk]

theorem of_agrees {h : ℕ} {u : ℕ → ℕ} (e : ∀ k < 4, w (source_word h k) ≤ 2 ^ 64 - 1 ∧
    agrees h k (u k) (turned h (w (source_word h k))) = 1) (z : Pt) : z ∈ sites u ↔ motion h z ∈ sites w := by
  obtain ⟨k, hk, i, j, rfl⟩ := exists_point z
  --> k : ℕ;  hk : k < 4;  i j : ℤ  ⊢ point k i j ∈ sites u ↔ motion h (point k i j) ∈ sites w
  simp only [agrees, bits] at e
  --> e : ∀ k < 4, w (source_word h k) ≤ 2 ^ 64 - 1 ∧ u k ≤ 18446744073709551615 ∧ (8 < word_offset h k ∧ word_offset h k < 136) ∧ u k &&& wrapping ((k % 2 + h / 8 % 32) / 2) = 0 ∧ turned h (w (source_word h k)) * 2 ^ ((72 - w_min (word_offset h k) 72) % 64) = u k * 2 ^ ((word_offset h k - w_min (word_offset h k) 72) % 64)
  obtain ⟨hw, hu, hs, h0, e⟩ := e k hk
  --> hw : w (source_word h k) ≤ 2 ^ 64 - 1;  hu : u k ≤ 18446744073709551615
  --> hs : 8 < word_offset h k ∧ word_offset h k < 136
  --> h0 : u k &&& wrapping ((k % 2 + h / 8 % 32) / 2) = 0
  --> e : turned h (w (source_word h k)) * 2 ^ ((72 - w_min (word_offset h k) 72) % 64) = u k * 2 ^ ((word_offset h k - w_min (word_offset h k) 72) % 64)
  have key {s} (h1 : 8 < s) (h2 : s < 136) : (72 - w_min s 72) % 64 = 72 - s ∧ (s - w_min s 72) % 64 = s - 72 := by
    clear * - h1 h2
    grind only [w_min]
  simp only [key hs.1 hs.2] at e
  --> e : turned h (w (source_word h k)) * 2 ^ (72 - word_offset h k) = u k * 2 ^ (word_offset h k - 72)
  exact (mem_sites hk).trans (cell_motion hk rfl rfl rfl rfl rfl (Nat.lt_succ_of_le hw) (Nat.lt_succ_of_le hu) h0 e)

noncomputable def time (v : ℕ) : ℝ := F (stateU v) (stateJ v)

theorem of_flag {p : Prop} {_ : Decidable p} (h : (if p then 1 else 0) = 1) : p := (Ne.ite_eq_left_iff one_ne_zero).1 h

theorem of_bounded {p : Prop} {_ : Decidable p} (h : (if p then k else 2 ^ 64) ≤ 2 ^ 64 - 1) : p ∧ (if p then k else 2 ^ 64) = k := by
  split_ifs at h ⊢ <;> trivial

theorem of_four {p : ℕ → Prop} (h : p 0 ∧ p 1 ∧ p 2 ∧ p 3) : ∀ k < 4, p k := fun k _ => by interval_cases k <;> simp only [h]

theorem of_same_state {h : ℕ} (e : same_state v' v h = 1) : time v' = time v := by
  suffices ∀ k < 4, _ ∧ _ from (rigid_motion h).F_eq (of_agrees (this · · |>.1)) (of_agrees (this · · |>.2))
  --> ⊢ ∀ k < 4, (U_word v (source_word h k) ≤ 2 ^ 64 - 1 ∧ agrees h k (U_word v' k) (turned h (U_word v (source_word h k))) = 1) ∧ J_word v (source_word h k) ≤ 2 ^ 64 - 1 ∧ agrees h k (J_word v' k) (turned h (J_word v (source_word h k))) = 1
  simp only [same_state] at e
  simp only [agrees, word_offset, U_word, J_word, occ_base, occ_stamp, base_word, source_word]
  exact of_four (of_flag e)

theorem of_framed {h : ℕ} (hk : q % 4 = k) (hw : ∀ c, (if q < 4 then U_word v c else J_word v c) = w c) (e : framed v h q ≤ 2 ^ 64 - 1) :
    w (source_word h k) ≤ 2 ^ 64 - 1 ∧ agrees h k (framed v h q) (turned h (w (source_word h k))) = 1 := by
  obtain ⟨_, e : framed v h q = _⟩ := of_bounded e
  rwa [e, ← hw, ← hk]

theorem mem_framed {h : ℕ} (e : ∀ k < 4, framed v h k ≤ 2 ^ 64 - 1 ∧ framed v h (4 + k) ≤ 2 ^ 64 - 1) :
    (∀ z, z ∈ sites (framed v h) ↔ motion h z ∈ stateU v) ∧ ∀ z, z ∈ sites (fun k => framed v h (4 + k)) ↔ motion h z ∈ stateJ v :=
  ⟨of_agrees fun k hk => of_framed (Nat.mod_eq_of_lt hk) (fun _ => if_pos hk) (e k hk).1,
    of_agrees fun k hk => of_framed (by omega) (fun _ => if_neg (by omega)) (e k hk).2⟩

theorem testBit_window (a b c d : ℕ) {t : ℕ} (ht : t < 9) :
    (a % 2 + b % 2 * 2 + a / 2 % 2 * 4 + c % 2 * 8 + d % 2 * 16 + c / 2 % 2 * 32 + a / 256 % 2 * 64 + b / 256 % 2 * 128 +
      a / 512 % 2 * 256).testBit t ↔ Bit ([a, b, a, c, d, c, a, b, a].getD t 0) (t % 3 / 2 + 8 * (t / 6) : ℕ) := by
  have := testBit_digits (fun t => [a, b, a, c, d, c, a, b, a].getD t 0 / 2 ^ (t % 3 / 2 + 8 * (t / 6))) 9 t
  --> this : (∑ j ∈ range 9, [a, b, a, c, d, c, a, b, a].getD j 0 / 2 ^ (j % 3 / 2 + 8 * (j / 6)) % 2 * 2 ^ j).testBit t = true ↔ t < 9 ∧ ([a, b, a, c, d, c, a, b, a].getD t 0 / 2 ^ (t % 3 / 2 + 8 * (t / 6))).testBit 0 = true
  rw [and_iff_right ht, Nat.testBit_div_two_pow, zero_add] at this
  --> this : … ↔ ([a, b, a, c, d, c, a, b, a].getD t 0).testBit (t % 3 / 2 + 8 * (t / 6)) = true
  rw [bit_cast, ← this]
  --> ⊢ … ↔ (∑ j ∈ range 9, [a, b, a, c, d, c, a, b, a].getD j 0 / 2 ^ (j % 3 / 2 + 8 * (j / 6)) % 2 * 2 ^ j).testBit t = true
  simp [sum_range_succ]

theorem Cell.narrow (c : Cell (w k) i j) (h : ∀ z ∈ sites w, z.1 < 14) (hk : k < 4) : i + 1 < 8 := by
  have : 2 * i + (k % 2 : ℕ) < 14 := h _ ((mem_sites hk).2 c)
  omega

theorem cell_iff_bit (h : ∀ z ∈ sites w, z.1 < 14) (hk : k < 4) (hi : -1 ≤ i ∧ i < 8) : Cell (w k) i j ↔ Bit (w k) (i + 8 * j) :=
  ⟨(·.2.2), fun b => ⟨not_lt.1 fun _ => absurd (Cell.narrow (i := 7) (j := j - 1)
    ⟨by decide, by decide, by convert b using 1; omega⟩ h hk) (by decide), hi.2, b⟩⟩

theorem window_eq (hp : p < 256) (h7 : p % 8 < 7) (h8 : p % 64 < 56) (h : ∀ z ∈ baseU e, z.1 < 14) :
    Window (baseU e) (site p) (eq_window e p) := by
  intro t ht
  --> t : ℕ;  ht : t < 9  ⊢ spot (site p) t ∈ baseU e ↔ (eq_window e p).testBit t = true
  have hq : p / 64 < 4 := Nat.div_lt_of_lt_mul hp
  have hn : p % 64 < 55 ∧ (0 : ℤ) ≤ p % 8 ∧ (p % 8 : ℤ) < 7 ∧ (p % 64 : ℕ) = (p % 8 + 8 * (p / 8 % 8) : ℤ) := by lia
  simp only [eq_window, bits, testBit_window _ _ _ _ ht, site]
  clear hp h7 h8
  generalize p / 64 = q, p % 64 = n, (p % 8 : ℤ) = i, (p / 8 % 8 : ℤ) = j at *
  --> q n : ℕ;  i j : ℤ;  hq : q < 4;  hn : n < 55 ∧ 0 ≤ i ∧ i < 7 ∧ ↑n = i + 8 * j  ⊢ (long)
  have key (s : ℕ) {k a b m : ℕ} (hk : k = (q + t % 3 + 1) % 2 + 2 * ((q / 2 + t / 3 + 1) % 2) ∧ k < 4 ∧
      |((q % 2 + t % 3 - 1) / 2 : ℤ)| ≤ 1 ∧ a + b < 10 ∧ (m + a + b : ℤ) = s + (q % 2 + t % 3 - 1) / 2 + 8 * ((q / 2 + t / 3 - 1) / 2)) :
      spot (point q i j) t ∈ baseU e ↔ Bit (eq_word (eq_index e k) * 2 ^ s / 2 ^ ((n + a + b) % 64)) m := by
    obtain ⟨e, hk, h1, h2⟩ := hk
    --> h : ∀ z ∈ baseU e✝, z.1 < 14;  e : k = (q + t % 3 + 1) % 2 + 2 * ((q / 2 + t / 3 + 1) % 2)
    --> hk : k < 4;  h1 : |(↑q % 2 + ↑t % 3 - 1) / 2| ≤ 1
    --> h2 : a + b < 10 ∧ ↑m + ↑a + ↑b = ↑s + (↑q % 2 + ↑t % 3 - 1) / 2 + 8 * ((↑q / 2 + ↑t / 3 - 1) / 2)
    --> ⊢ spot (point q i j) t ∈ baseU e✝ ↔ Bit (eq_word (eq_index e✝ k) * 2 ^ s / 2 ^ ((n + a + b) % 64)) ↑m
    rw [baseU, spot_mem_sites, bit_div, bit_mul, ← e, and_iff_right m.cast_nonneg]
    --> ⊢ Cell (base_word e✝ k) (i + (↑q % 2 + ↑t % 3 - 1) / 2) (j + (↑q / 2 + ↑t / 3 - 1) / 2) ↔ Bit (eq_word (eq_index e✝ k)) (↑m + ↑((n + a + b) % 64) - ↑s)
    generalize ((q % 2 + t % 3 - 1) / 2 : ℤ) = x, ((q / 2 + t / 3 - 1) / 2 : ℤ) = y at *
    --> x y : ℤ;  h1 : |x| ≤ 1;  h2 : a + b < 10 ∧ ↑m + ↑a + ↑b = ↑s + x + 8 * y
    --> ⊢ Cell (base_word e✝ k) (i + x) (j + y) ↔ Bit (eq_word (eq_index e✝ k)) (↑m + ↑((n + a + b) % 64) - ↑s)
    clear e
    --> e : ℕ;  h : ∀ z ∈ baseU e, z.1 < 14
    --> ⊢ Cell (base_word e k) (i + x) (j + y) ↔ Bit (eq_word (eq_index e k)) (↑m + ↑((n + a + b) % 64) - ↑s)
    rw [abs_le] at h1
    --> h1 : -1 ≤ x ∧ x ≤ 1
    rw [cell_iff_bit h hk (by omega), Nat.mod_eq_of_lt (by omega)]
    --> ⊢ Bit (base_word e k) (i + x + 8 * (j + y)) ↔ Bit (eq_word (eq_index e k)) (↑m + ↑(n + a + b) - ↑s)
    exact iff_of_eq (congrArg _ (by omega))
  rw [← mul_one (eq_word (eq_index e (q % 4)))]
  (interval_cases t <;> [apply key 9; apply key 8 (a := 0); apply key 9; apply key 1 (b := 0); apply key 0 (a := 0) (b := 0);
    apply key 1 (b := 0); apply key 9; apply key 8 (a := 0); apply key 9]) <;> clear * - hq <;> revert q <;> decide

theorem mem_active (h : ∀ z ∈ baseJ e, 1 ≤ z.1 ∧ z.1 < 14) (hz : 0 ≤ z.2) :
    z ∈ active e ↔ ¬(¬(z ∈ baseU e ↔ z ∈ baseJ e) ↔ ∃ t < 9, t ≠ 4 ∧ spot z t ∈ baseJ e) := by
  obtain ⟨k, hk, i, j, rfl⟩ := exists_point z
  --> k : ℕ;  hk : k < 4;  i j : ℤ;  hz : 0 ≤ (point k i j).2
  --> ⊢ point k i j ∈ active e ↔ ¬(¬(point k i j ∈ baseU e ↔ point k i j ∈ baseJ e) ↔ ∃ t < 9, t ≠ 4 ∧ spot (point k i j) t ∈ baseJ e)
  have hc k (hk : k < 4) i j (c : Cell (base_word e (4 + k)) i j) : 1 ≤ 2 * i + k % 2 ∧ 2 * i + k % 2 < 14 :=
    h _ ((mem_sites hk).2 c)
  have hr k hk := cell_right fun i j c => by have := hc k hk i j c; /-> hk✝ : k✝ < 4;  hz : 0 ≤ (point k✝ i✝ j✝).2;  c : Cell (base_word e (4 + k)) i j;  this : 1 ≤ 2 * i + ↑k % 2 ∧ 2 * i + ↑k % 2 < 14  ⊢ i + 1 < 8 -/ omega
  --> hr : ∀ k < 4, ∀ (i j : ℤ), Cell (base_word e (4 + k) * 2) i j ↔ Cell (base_word e (4 + k)) (i + -1) j
  have hl k hk (_ : k % 2 = 0) := cell_left fun j c => by have := hc k hk 0 j c; /-> hk✝ : k✝ < 4;  hz : 0 ≤ (point k✝ i j✝).2;  x✝ : k % 2 = 0;  c : Cell (base_word e (4 + k)) 0 j;  this : 1 ≤ 2 * 0 + ↑k % 2 ∧ 2 * 0 + ↑k % 2 < 14  ⊢ False -/ omega
  --> hl : ∀ k < 4, k % 2 = 0 → ∀ (i j : ℤ), Cell (base_word e (4 + k) / 2) i j ↔ Cell (base_word e (4 + k)) (i + 1) j
  have hj : 0 ≤ j := by simp only [point] at hz; /-> hz : 0 ≤ 2 * j + ↑k / 2 -/ omega
  simp only [active, baseU, baseJ, mem_sites hk, spot_mem_sites, active_word, bits, cell_xor]
  refine not_congr (iff_congr .rfl ?_)
  have h0 := hl 0 (by decide) rfl
  --> h0 : ∀ (i j : ℤ), Cell (base_word e (4 + 0) / 2) i j ↔ Cell (base_word e (4 + 0)) (i + 1) j  ⊢ (long)
  have h1 := hr 1 (by decide)
  --> h1 : ∀ (i j : ℤ), Cell (base_word e (4 + 1) * 2) i j ↔ Cell (base_word e (4 + 1)) (i + -1) j
  --> ⊢ (long)
  have h2 := hl 2 (by decide) rfl
  --> h2 : ∀ (i j : ℤ), Cell (base_word e (4 + 2) / 2) i j ↔ Cell (base_word e (4 + 2)) (i + 1) j  ⊢ (long)
  have h3 := hr 3 (by decide)
  --> h3 : ∀ (i j : ℤ), Cell (base_word e (4 + 3) * 2) i j ↔ Cell (base_word e (4 + 3)) (i + -1) j
  --> ⊢ (long)
  simp only [Nat.exists_lt_succ_right]
  interval_cases k <;> simp [cell_or, cell_up, cell_down hj, h0, h1, h2, h3] <;> ac_nf

theorem of_inner (h : ∀ z ∈ baseU e, z.1 < 14) (ha : active e ⊆ baseU e) (hz : z ∈ sites (innerWord e)) :
    z ∈ active e ∧ blk z ⊆ baseU e := by
  obtain ⟨k, hk, i, j, rfl⟩ := exists_point z
  --> k : ℕ;  hk : k < 4;  i j : ℤ;  hz : point k i j ∈ sites (innerWord e)
  --> ⊢ point k i j ∈ active e ∧ blk (point k i j) ⊆ baseU e
  simp only [mem_sites hk, innerWord, inner_word, bits] at hz
  obtain ⟨a, hz⟩ := cell_and.1 hz
  --> a : Cell (active_word e k) i j
  have u := (mem_sites hk).1 (ha ((mem_sites hk).2 a))
  --> u : Cell (base_word e k) i j
  refine ⟨(mem_sites hk).2 a, fun y hy => ?_⟩
  --> y : Pt;  hy : y ∈ blk (point k i j)  ⊢ y ∈ baseU e
  obtain ⟨t, ht, rfl⟩ := near_iff_spot.1 hy
  --> t : ℕ;  ht : t < 9;  hy : spot (point k i j) t ∈ blk (point k i j)  ⊢ spot (point k i j) t ∈ baseU e
  have h1 := cell_right fun _ _ (c : Cell (base_word e 1) _ _) => c.narrow h (by decide)
  --> h1 : ∀ (i j : ℤ), Cell (base_word e 1 * 2) i j ↔ Cell (base_word e 1) (i + -1) j
  have h3 := cell_right fun _ _ (c : Cell (base_word e 3) _ _) => c.narrow h (by decide)
  --> h3 : ∀ (i j : ℤ), Cell (base_word e 3 * 2) i j ↔ Cell (base_word e 3) (i + -1) j
  have hl w j : Cell (w / 2) i j ↔ Cell w (i + 1) j := by
    have h1 := And.intro u.1 (u.narrow h hk)
    --> h1 : 0 ≤ i ∧ i + 1 < 8
    have h2 := @bit_div w 1 (i + 8 * j)
    --> h2 : Bit (w / 2 ^ 1) (i + 8 * j) ↔ 0 ≤ i + 8 * j ∧ Bit w (i + 8 * j + ↑1)
    have h3 : Bit w (i + 1 + 8 * j) → _ := And.left
    --> h3 : Bit w (i + 1 + 8 * j) → 0 ≤ i + 1 + 8 * j
    clear * - h1 h2 h3
    grind only [Cell]
  rw [baseU, spot_mem_sites]
  --> ⊢ Cell (base_word e ((k + t % 3 + 1) % 2 + 2 * ((k / 2 + t / 3 + 1) % 2))) (i + (↑k % 2 + ↑t % 3 - 1) / 2) (j + (↑k / 2 + ↑t / 3 - 1) / 2)
  have hj := u.bounds.2.2
  --> hj : 0 ≤ j
  clear * - hk ht hz u h1 h3 hl hj
  interval_cases k <;> simp [cell_and, cell_up, cell_down hj, h1, h3, hl] at hz <;> interval_cases t <;> simp [hz, u]

end Engine

end

section -- Engine.Equations



/-! The checked list of occurrences adds up to a multiple of `rho` plus a constant. -/

namespace Engine

open Finset Numerics RSA

noncomputable section

def signed (w : ℕ) : ℝ := pos_part w - neg_part w

def worth (v : ℕ) : ℝ := signed (occ_weight v) * time v

structure Sound (v : ℕ) : Prop where
  valid : Valid (stateU v) (stateJ v)
  small : |signed (occ_weight v)| ≤ 2 ^ 71

def listed (e k : ℕ) : ℕ := eq_slots (4 * e + k) / 128

structure Base (e : ℕ) : Prop where
  valid : Valid (baseU e) (baseJ e)
  small : ∀ z ∈ baseU e, z.1 < 14 ∧ z.2 < 14
  inner : ∀ z ∈ sites (innerWord e), z ∈ active e ∧ blk z ⊆ baseU e
  listed : sites (listed e) = (active e ∪ baseJ e) \ sites (innerWord e)
  active : active e = baseU e \ nbhd (baseJ e)

/-- The occurrences from `a` to `b` are sound and worth `x`. -/
structure Run (a b : ℕ) (x : ℝ) : Prop where
  le : a ≤ b
  sound : ∀ o, a ≤ o → o < b → Sound (occ_data o)
  total : ∑ o ∈ Ico a b, worth (occ_data o) = x

variable {a b c e i m n p v : ℕ} {x y : ℝ} {U J : Set Pt} {w : ℕ → ℕ}

theorem Run.trans (h : Run a b x) (k : Run b c y) : Run a c (x + y) :=
  ⟨h.le.trans k.le, fun o ha hc => (lt_or_ge o b).elim (h.sound o ha) (k.sound o · hc),
    by rw [← sum_Ico_consecutive _ h.le k.le, h.total, k.total]⟩

theorem Run.congr (h : Run a b x) (e : x = y) : Run a b y := e ▸ h

theorem Run.sum (f : ℕ → ℕ) {x : ℕ → ℝ} (h : ∀ t < n, Run (f t) (f (t + 1)) (x t)) : Run (f 0) (f n) (∑ t ∈ range n, x t) := by
  induction n with
  --> h : ∀ t < 0, Run (f t) (f (t + 1)) (x t)  ⊢ Run (f 0) (f 0) (∑ t ∈ range 0, x t)
  | zero => exact ⟨le_rfl, by omega, by simp⟩
  --> ih : (∀ t < n, Run (f t) (f (t + 1)) (x t)) → Run (f 0) (f n) (∑ t ∈ range n, x t)
  --> h : ∀ t < n + 1, Run (f t) (f (t + 1)) (x t)  ⊢ Run (f 0) (f (n + 1)) (∑ t ∈ range (n + 1), x t)
  | succ n ih => exact sum_range_succ x n ▸ (ih fun t ht => h t (by omega)).trans (h n n.lt_succ_self)

theorem Run.sum_from (f : ℕ → ℕ) (a : ℕ) {x : ℕ → ℝ} (h : ∀ t < n, Run (f (a + t)) (f (a + t + 1)) (x t)) :
    Run (f a) (f (a + n)) (∑ t ∈ range n, x t) := Run.sum (fun t => f (a + t)) h

theorem signed_eq (w : ℕ) : signed w = (w / 2 : ℕ) * if w % 2 = 0 then 1 else -1 := by
  obtain h | h := w.mod_two_eq_zero_or_one <;> simp [signed, pos_part, neg_part, h]

theorem signed_weight : signed (occ_weight v) = signed (eq_lambda (occ_eq v)) * coef (occ_term v) := by
  simp only [occ_weight, coef]
  --> ⊢ signed (if term_coef (occ_term v) < 256 then 2 * (eq_lambda (occ_eq v) / 2 * (256 - term_coef (occ_term v))) + (1 - eq_lambda (occ_eq v) % 2) else 2 * (eq_lambda (occ_eq v) / 2 * (term_coef (occ_term v) - 256)) + eq_lambda (occ_eq v) % 2) = signed (eq_lambda (occ_eq v)) * (↑(term_coef (occ_term v)) - 256)
  obtain h | h := (eq_lambda (occ_eq v)).mod_two_eq_zero_or_one <;> split <;>
    simp (disch := omega) [signed_eq, h, Nat.mul_add_div, Nat.cast_sub] <;> ring

def numbers (w : ℕ → ℕ) : Finset ℕ := {p ∈ range 256 | (w (p / 64)).testBit (p % 64)}

theorem mem_numbers : p ∈ numbers w ↔ p < 256 ∧ site p ∈ sites w := by simp +contextual [numbers, site_mem]

theorem card_numbers : #(numbers w) = ∑ k ∈ range 4, pop (w k) := by
  suffices ∀ n, #{p ∈ range (64 * n) | (w (p / 64)).testBit (p % 64)} = ∑ k ∈ range n, pop (w k) from this 4
  simp only [pop_eq, card_filter]
  --> ⊢ ∀ (n : ℕ), (∑ i ∈ range (64 * n), if (w (i / 64)).testBit (i % 64) = true then 1 else 0) = ∑ x ∈ range n, ∑ i ∈ range 64, if (w x).testBit i = true then 1 else 0
  intro n
  --> n : ℕ
  induction n with
  --> ⊢ (∑ i ∈ range (64 * 0), …) = ∑ x ∈ range 0, …
  | zero => simp
  | succ n ih =>
    --> ih : (∑ i ∈ range (64 * n), if (w (i / 64)).testBit (i % 64) = true then 1 else 0) = ∑ x ∈ range n, ∑ i ∈ range 64, if (w x).testBit i = true then 1 else 0
    --> ⊢ (∑ i ∈ range (64 * (n + 1)), …) = ∑ x ∈ range (n + 1), …
    rw [mul_add_one, sum_range_add, ih, sum_range_succ _ n]
    --> ⊢ ((∑ x ∈ range n, …) + ∑ x ∈ range 64, if (w ((64 * n + x) / 64)).testBit ((64 * n + x) % 64) = true then 1 else 0) = (∑ x ∈ range n, ∑ i ∈ range 64, if (w x).testBit i = true then 1 else 0) + ∑ i ∈ range 64, if (w n).testBit i = true then 1 else 0
    refine congrArg _ (sum_congr rfl fun i hi => ?_)
    --> i : ℕ;  hi : i ∈ range 64
    --> ⊢ (if (w ((64 * n + i) / 64)).testBit ((64 * n + i) % 64) = true then 1 else 0) = …
    rw [mem_range] at hi
    --> hi : i < 64
    rw [show (64 * n + i) / 64 = n by omega, show (64 * n + i) % 64 = i by omega]

theorem of_slots (hn : n < 4) (h : eq_slots (4 * e + n) ≠ 0) : word_ok (base_word e n) (base_word e (4 + n)) (active_word e n) n = 1 ∧
    listed e n = (active_word e n ||| base_word e (4 + n)) ^^^ innerWord e n ∧ eq_slots (4 * e + n) % 128 = pop (innerWord e n) + 1 := by
  have key : eq_slots (4 * e + n) = if word_ok (base_word e n) (base_word e (4 + n)) (active_word e n) n = 1
      then 128 * bxor (bor (active_word e n) (base_word e (4 + n))) (innerWord e n) + (pop (innerWord e n) + 1) else 0 := by
    rw [eq_slots, Nat.mul_add_mod, Nat.mod_eq_of_lt hn, Nat.mul_add_div (by decide), Nat.div_eq_of_lt hn, add_zero]
    --> ⊢ slots_word e n = …
    rfl
  have : pop (innerWord e n) + 1 < 128 := by grw [pop_eq, card_filter_le, card_range]; /-> ⊢ 64 + 1 < 128 -/ decide
  rw [listed, key, if_pos (ite_ne_right_iff.1 (key ▸ h)).1, bxor_eq, bor_eq]
  --> ⊢ … ∧ (128 * (… ^^^ innerWord e n) + (pop (innerWord e n) + 1)) / 128 = (active_word e n ||| base_word e (4 + n)) ^^^ innerWord e n ∧ (128 * ((active_word e n ||| base_word e (4 + n)) ^^^ innerWord e n) + (pop (innerWord e n) + 1)) % 128 = pop (innerWord e n) + 1
  exact ⟨(ite_ne_right_iff.1 (key ▸ h)).1, by clear * - this; /-> ⊢ (128 * ((active_word e n ||| base_word e (4 + n)) ^^^ innerWord e n) + (pop (innerWord e n) + 1)) / 128 = (active_word e n ||| base_word e (4 + n)) ^^^ innerWord e n ∧ (128 * ((active_word e n ||| base_word e (4 + n)) ^^^ innerWord e n) + (pop (innerWord e n) + 1)) % 128 = pop (innerWord e n) + 1 -/ omega⟩

theorem base_of (hs : ∀ k < 4, eq_slots (4 * e + k) ≠ 0) (hp : site p ∈ sites (innerWord e)) : Base e := by
  have h k hk := (of_slots hk (hs k hk)).1
  --> h : ∀ k < 4, word_ok (base_word e k) (base_word e (4 + k)) (active_word e k) k = 1
  have h z : (z ∈ baseU e → z.1 < 14 ∧ z.2 < 14) ∧ (z ∈ baseJ e → z ∈ baseU e ∧ 1 ≤ z.1 ∧ 1 ≤ z.2) ∧
      (z ∈ active e → ¬(z ∈ baseU e ↔ z ∈ baseJ e)) := by
    obtain ⟨k, hk, i, j, rfl⟩ := exists_point z
    --> k : ℕ;  hk : k < 4;  i j : ℤ
    --> ⊢ (point k i j ∈ baseU e → (point k i j).1 < 14 ∧ (point k i j).2 < 14) ∧ (point k i j ∈ baseJ e → point k i j ∈ baseU e ∧ 1 ≤ (point k i j).1 ∧ 1 ≤ (point k i j).2) ∧ (point k i j ∈ active e → ¬(point k i j ∈ baseU e ↔ point k i j ∈ baseJ e))
    have sub {a b : ℕ} (h : a &&& b = a) (c : Cell a i j) : Cell b i j := (cell_and.1 (h.symm ▸ c)).2
    simp only [word_ok, bits] at h
    --> h : ∀ k < 4, base_word e k &&& 35887507618889599 = base_word e k ∧ base_word e (4 + k) &&& (base_word e k &&& off_axes k) = base_word e (4 + k) ∧ active_word e k &&& (base_word e k ^^^ base_word e (4 + k)) = active_word e k
    obtain ⟨h1, h2, h3⟩ := h k hk
    --> h1 : base_word e k &&& 35887507618889599 = base_word e k
    --> h2 : base_word e (4 + k) &&& (base_word e k &&& off_axes k) = base_word e (4 + k)
    --> h3 : active_word e k &&& (base_word e k ^^^ base_word e (4 + k)) = active_word e k
    simp only [baseU, baseJ, active, mem_sites hk]
    --> ⊢ (Cell (base_word e k) i j → …) ∧ (Cell (base_word e (4 + k)) i j → Cell (base_word e k) i j ∧ …) ∧ (Cell (active_word e k) i j → ¬(Cell (base_word e k) i j ↔ Cell (base_word e (4 + k)) i j))
    refine ⟨fun c => ?_, fun c => (cell_and.1 (sub h2 c)).imp_right fun c => ?_, fun c => cell_xor.1 (sub h3 c)⟩
    --> c : Cell (base_word e k) i j  ⊢ (point k i j).1 < 14 ∧ (point k i j).2 < 14
    · have := (sub h1 c).of_mask (· < 7 ∧ · < 7) (by decide +kernel)
      --> this : i < 7 ∧ j < 7
      simp only [point]
      --> ⊢ 2 * i + ↑k % 2 < 14 ∧ 2 * j + ↑k / 2 < 14
      omega
    --> c✝ : Cell (base_word e (4 + k)) i j;  c : Cell (off_axes k) i j
    --> ⊢ 1 ≤ (point k i j).1 ∧ 1 ≤ (point k i j).2
    · refine c.of_mask (fun i j => 1 ≤ (point k i j).1 ∧ 1 ≤ (point k i j).2) ?_
      --> ⊢ off_axes k < 2 ^ 64 ∧ ∀ n < 64, (off_axes k).testBit n = true → 1 ≤ (point k (↑n % 8) (↑n / 8)).1 ∧ 1 ≤ (point k (↑n % 8) (↑n / 8)).2
      clear * - hk
      revert k
      --> ⊢ ∀ k < 4, off_axes k < 2 ^ 64 ∧ ∀ n < 64, (off_axes k).testBit n = true → 1 ≤ (point k (↑n % 8) (↑n / 8)).1 ∧ 1 ≤ (point k (↑n % 8) (↑n / 8)).2
      decide +kernel
  choose hU hJ hA using h
  --> h : ∀ k < 4, word_ok (base_word e k) (base_word e (4 + k)) (active_word e k) k = 1
  --> hU : ∀ z ∈ baseU e, z.1 < 14 ∧ z.2 < 14;  hJ : ∀ z ∈ baseJ e, z ∈ baseU e ∧ 1 ≤ z.1 ∧ 1 ≤ z.2
  --> hA : ∀ z ∈ active e, ¬(z ∈ baseU e ↔ z ∈ baseJ e)
  have key z := mem_active (z := z) fun z hz => ⟨(hJ z hz).2.1, (hU z (hJ z hz).1).1⟩
  --> key : ∀ (z : Pt), 0 ≤ z.2 → (z ∈ active e ↔ ¬(¬(z ∈ baseU e ↔ z ∈ baseJ e) ↔ ∃ t < 9, t ≠ 4 ∧ spot z t ∈ baseJ e))
  have ring z : (∃ t < 9, t ≠ 4 ∧ spot z t ∈ baseJ e) ↔ ∃ w ∈ baseJ e, Near w z ∧ w ≠ z := by
    have e t : spot z t = z ↔ t = 4 := by rw [← @spot_inj z t 4]; /-> ⊢ spot z t = z ↔ spot z t = spot z 4 -/ simp [spot]
    --> ⊢ (∃ t < 9, t ≠ 4 ∧ spot z t ∈ baseJ e✝) ↔ ∃ w ∈ baseJ e✝, Near w z ∧ w ≠ z
    simp only [near_comm (w := z), near_iff_spot]
    --> ⊢ (∃ t < 9, t ≠ 4 ∧ spot z t ∈ baseJ e✝) ↔ ∃ w ∈ baseJ e✝, (∃ i < 9, spot z i = w) ∧ w ≠ z
    exact ⟨fun ⟨t, ht, n, h⟩ => ⟨_, h, ⟨t, ht, rfl⟩, (e t).not.2 n⟩, by rintro ⟨_, h, ⟨t, ht, rfl⟩, n⟩; /-> t : ℕ;  ht : t < 9;  h : spot z t ∈ baseJ e✝;  n : spot z t ≠ z  ⊢ ∃ t < 9, t ≠ 4 ∧ spot z t ∈ baseJ e✝ -/ exact ⟨t, ht, (e t).not.1 n, h⟩⟩
  simp only [ring] at key
  --> key : ∀ (z : Pt), 0 ≤ z.2 → (z ∈ active e ↔ ¬(¬(z ∈ baseU e ↔ z ∈ baseJ e) ↔ ∃ w ∈ baseJ e, Near w z ∧ w ≠ z))
  have hN w (hw : w ∈ baseJ e) z (hn : Near w z) (ne : w ≠ z) : z ∈ baseU e ∧ z ∉ baseJ e ∧ z ∉ active e := by
    have := key z (by have := (hJ w hw).2.2; have := hn.2.2.1; /-> this✝ : 1 ≤ w.2;  this : w.2 ≤ z.2 + 1  ⊢ 0 ≤ z.2 -/ omega)
    --> this : z ∈ active e ↔ ¬(¬(z ∈ baseU e ↔ z ∈ baseJ e) ↔ ∃ w ∈ baseJ e, Near w z ∧ w ≠ z)
    rw [iff_true_right (a := ∃ _, _) ⟨w, hw, hn, ne⟩] at this
    --> this : z ∈ active e ↔ ¬¬(z ∈ baseU e ↔ z ∈ baseJ e)
    have h1 := hA z
    --> h1 : z ∈ active e → ¬(z ∈ baseU e ↔ z ∈ baseJ e)
    have h2 h := (hJ z h).1
    --> h2 : z ∈ baseJ e → z ∈ baseU e
    clear * - this h1 h2
    grind only
  have ha : active e = baseU e \ nbhd (baseJ e) := by
    refine Set.ext fun z => ?_
    --> z : Pt  ⊢ z ∈ active e ↔ z ∈ baseU e \ nbhd (baseJ e)
    have h0 (w) (h : z ∈ sites w) := key z (sites_bounds h).2.2
    --> h0 : ∀ (w : ℕ → ℕ), z ∈ sites w → (z ∈ active e ↔ ¬(¬(z ∈ baseU e ↔ z ∈ baseJ e) ↔ ∃ w ∈ baseJ e, Near w z ∧ w ≠ z))
    have h1 : z ∈ active e → _ := h0 _
    --> h1 : z ∈ active e → (z ∈ active e ↔ ¬(¬(z ∈ baseU e ↔ z ∈ baseJ e) ↔ ∃ w ∈ baseJ e, Near w z ∧ w ≠ z))
    have h2 : z ∈ baseU e → _ := h0 _
    --> h2 : z ∈ baseU e → (z ∈ active e ↔ ¬(¬(z ∈ baseU e ↔ z ∈ baseJ e) ↔ ∃ w ∈ baseJ e, Near w z ∧ w ≠ z))
    have := Near.refl z
    --> this : Near z z
    simp only [Set.mem_sdiff, mem_nbhd]
    --> ⊢ z ∈ active e ↔ z ∈ baseU e ∧ ¬∃ z_1 ∈ baseJ e, Near z_1 z
    clear * - h1 h2 hN hA hJ this
    grind only
  have hi z := of_inner (z := z) (fun z hz => (hU z hz).1) fun _ h => (ha.le h).1
  --> hi : ∀ z ∈ sites (innerWord e), z ∈ active e ∧ blk z ⊆ baseU e
  refine ⟨⟨(Set.finite_Icc ((0, 0) : Pt) (14, 14)).subset fun z hz => ?_, fun w hw z hz hn => ?_, fun z ⟨w, hw, hn⟩ => ?_,
    site p, fun z hz => ⟨(hi _ hp).2 hz, fun h => (ha.le (hi _ hp).1).2 ⟨z, h, hz.symm⟩⟩⟩, hU, hi, ?_, ha⟩
  --> z : ℤ × ℤ;  hz : z ∈ baseU e  ⊢ z ∈ Set.Icc (0, 0) (14, 14)
  · exact ⟨(sites_bounds hz).imp_right And.right, (hU z hz).imp le_of_lt le_of_lt⟩
  --> w : Pt;  hw : w ∈ baseJ e;  z : Pt;  hz : z ∈ baseJ e;  hn : Near w z  ⊢ w = z
  · exact by_contra fun ne => (hN w hw z hn ne).2.1 hz
  --> z : Pt;  x✝ : z ∈ nbhd (baseJ e);  w : Pt;  hw : w ∈ baseJ e;  hn : Near w z  ⊢ z ∈ baseU e
  · exact (em (w = z)).elim (· ▸ (hJ w hw).1) fun ne => (hN w hw z hn ne).1
  --> ⊢ sites (listed e) = (active e ∪ baseJ e) \ sites (innerWord e)
  · rw [sites_congr fun k hk => (of_slots hk (hs k hk)).2.1, sites_xor, sites_or]
    --> ⊢ symmDiff (sites (active_word e) ∪ sites fun k => base_word e (4 + k)) (sites (innerWord e)) = …
    exact symmDiff_of_ge fun z hz => .inl (hi z hz).1

theorem Base.occ (hb : Base e) (hl : eq_lambda e ≤ 2 ^ 64 - 1) (h : occ_is (occ_data a) e p m = 1) (hp : p < 256) (h7 : p % 8 < 7)
    (hv : Valid U J) (eU : kidU (baseU e) (site p) m = U) (eJ : symmDiff (baseJ e) (patch (site p) (term_K m)) = J) :
    Run a (a + 1) (signed (eq_lambda e) * (coef m * F U J)) := by
  simp only [occ_is, bits] at h
  --> h : occ_eq (occ_data a) = e ∧ occ_site (occ_data a) = p ∧ occ_term (occ_data a) = m ∧ term_coef m < 512
  obtain ⟨rfl, rfl, rfl, hc⟩ := h
  --> hb : Base (occ_eq (occ_data a));  hl : eq_lambda (occ_eq (occ_data a)) ≤ 2 ^ 64 - 1
  --> hp : occ_site (occ_data a) < 256;  h7 : occ_site (occ_data a) % 8 < 7
  --> eU : kidU (baseU (occ_eq (occ_data a))) (site (occ_site (occ_data a))) (occ_term (occ_data a)) = U
  --> eJ : symmDiff (baseJ (occ_eq (occ_data a))) (patch (site (occ_site (occ_data a))) (term_K (occ_term (occ_data a)))) = J
  --> hc : term_coef (occ_term (occ_data a)) < 512
  --> ⊢ Run a (a + 1) (signed (eq_lambda (occ_eq (occ_data a))) * (coef (occ_term (occ_data a)) * F U J))
  subst eU eJ
  --> hv : Valid (kidU (baseU (occ_eq (occ_data a))) (site (occ_site (occ_data a))) (occ_term (occ_data a))) (symmDiff (baseJ (occ_eq (occ_data a))) (patch (site (occ_site (occ_data a))) (term_K (occ_term (occ_data a)))))
  --> ⊢ Run a (a + 1) (… * (coef (occ_term (occ_data a)) * F (kidU (baseU (occ_eq (occ_data a))) (site (occ_site (occ_data a))) (occ_term (occ_data a))) (symmDiff (baseJ (occ_eq (occ_data a))) (patch (site (occ_site (occ_data a))) (term_K (occ_term (occ_data a)))))))
  have hU := mem_stateU hp h7 fun z hz => (hb.small z hz).1
  --> hU : ∀ (z : Pt), z ∈ stateU (occ_data a) ↔ frame (occ_site (occ_data a)) z ∈ kidU (baseU (occ_eq (occ_data a))) (site (occ_site (occ_data a))) (occ_term (occ_data a))
  have hJ := mem_stateJ hp h7 fun z hz => (hb.small z (hb.valid.sub hz)).1
  --> hJ : ∀ (z : Pt), z ∈ stateJ (occ_data a) ↔ frame (occ_site (occ_data a)) z ∈ symmDiff (baseJ (occ_eq (occ_data a))) (patch (site (occ_site (occ_data a))) (term_K (occ_term (occ_data a))))
  refine ⟨a.le_succ, fun o _ _ => ?_, by simp [worth, time, signed_weight, rigid_frame.F_eq hU hJ, mul_assoc]⟩
  --> o : ℕ;  x✝¹ : a ≤ o;  x✝ : o < a + 1  ⊢ Sound (occ_data o)
  obtain rfl : o = a := by omega
  refine ⟨(rigid_frame.valid_iff hU hJ).2 hv, ?_⟩
  --> ⊢ |signed (occ_weight (occ_data o))| ≤ 2 ^ 71
  rw [signed_weight, abs_mul, pow_add 2 63 8]
  --> ⊢ |signed (eq_lambda (occ_eq (occ_data o)))| * |coef (occ_term (occ_data o))| ≤ 2 ^ 63 * 2 ^ 8
  gcongr
  --> ⊢ |signed (eq_lambda (occ_eq (occ_data o)))| ≤ 2 ^ 63
  · rw [signed_eq]
    --> ⊢ |↑(eq_lambda (occ_eq (occ_data o)) / 2) * if eq_lambda (occ_eq (occ_data o)) % 2 = 0 then 1 else -1| ≤ 2 ^ 63
    split <;> simp only [mul_neg, mul_one, abs_neg] <;> norm_cast <;> omega
  --> ⊢ |coef (occ_term (occ_data o))| ≤ 2 ^ 8
  · rw [coef, abs_sub_le_iff, sub_le_iff_le_add, sub_le_iff_le_add]
    --> ⊢ ↑(term_coef (occ_term (occ_data o))) ≤ 2 ^ 8 + 256 ∧ 256 ≤ 2 ^ 8 + ↑(term_coef (occ_term (occ_data o)))
    norm_cast
    --> ⊢ term_coef (occ_term (occ_data o)) ≤ 2 ^ 8 + 256 ∧ 256 ≤ 2 ^ 8 + term_coef (occ_term (occ_data o))
    omega

open Classical in
/-- The terms of (A) that belong to the site `z`. -/
def flux (U J : Set Pt) (z : Pt) : ℝ := (if z ∈ U \ nbhd J then F (U ∪ blk z) J else 0) - if z ∈ J then F U (J \ {z}) else 0

open Classical in
theorem Base.balance (hb : Base e) {f : ℕ → ℕ} (hf : ∀ t < n, f t ∈ numbers (Engine.listed e)) (hn : n = #(numbers (Engine.listed e)))
    (hm : ∀ t < n - 1, f t < f (t + 1)) : ∑ t ∈ range n, flux (baseU e) (baseJ e) (site (f t)) +
      #(numbers (innerWord e)) * F (baseU e) (baseJ e) = if baseJ e = ∅ then 1 else 0 := by
  have hi : Set.InjOn f (range n) := (strictMonoOn_Iic_of_lt_succ hm).injOn.mono fun t ht => Nat.le_sub_one_of_lt (mem_range.1 ht)
  have hs : (range n).image f = numbers (Engine.listed e) :=
    eq_of_subset_of_card_le (image_subset_iff.2 (by simpa using hf)) (by simp [card_image_of_injOn hi, hn.symm])
  rw [← sum_image (f := fun p => flux _ _ (site p)) hi, hs, ← nsmul_eq_mul, ← sum_const, numbers, numbers, sum_filter, sum_filter,
    ← sum_add_distrib, sum_congr rfl (g := fun p => flux (baseU e) (baseJ e) (site p)) fun p hp => ?_]
  --> ⊢ ∑ p ∈ range 256, flux (baseU e) (baseJ e) (site p) = if baseJ e = ∅ then 1 else 0
  · simp only [flux, sum_sub_distrib]
    --> ⊢ ((∑ x ∈ range 256, if site x ∈ baseU e \ nbhd (baseJ e) then F (baseU e ∪ blk (site x)) (baseJ e) else 0) - ∑ x ∈ range 256, if site x ∈ baseJ e then F (baseU e) (baseJ e \ {site x}) else 0) = if baseJ e = ∅ then 1 else 0
    rw [hb.valid.balance _ _ (fun a ha b hb => site_inj (mem_range.1 ha) (mem_range.1 hb)) fun z hz => ?_, add_sub_cancel_right]
    --> z : Pt;  hz : z ∈ baseU e  ⊢ z ∈ (fun a => site a) '' ↑(range 256)
    simpa using exists_site hz ((hb.small z hz).2.trans (by decide))
  --> p : ℕ;  hp : p ∈ range 256
  --> ⊢ ((if (Engine.listed e (p / 64)).testBit (p % 64) = true then flux (baseU e) (baseJ e) (site p) else 0) + if (innerWord e (p / 64)).testBit (p % 64) = true then F (baseU e) (baseJ e) else 0) = flux (baseU e) (baseJ e) (site p)
  simp only [← site_mem (mem_range.1 hp), hb.listed, flux, ← hb.active]
  by_cases h : site p ∈ sites (innerWord e)
  --> h : site p ∈ sites (innerWord e)  ⊢ (long)
  · obtain ⟨ha, hU⟩ := hb.inner _ h
    --> ha : site p ∈ Engine.active e;  hU : blk (site p) ⊆ baseU e  ⊢ (long)
    simp [h, ha, Set.union_eq_left.2 hU, mt (subset_nbhd ·) (hb.active.le ha).2]
  --> h : site p ∉ sites (innerWord e)  ⊢ (long)
  · simp +contextual [h]

/-- The second assertion. -/
def RemovalOK : Prop := patch_X 0 = 0 ∧ patch_K 0 = 0 ∧ rule_size 0 = 1 ∧ term_coef (rule_term 0 0) = 256 ∧
  term_coef (rule_term 0 1) = 255 ∧ term_X (rule_term 0 1) = 0 ∧ term_K (rule_term 0 1) = 16

theorem rule_entry_eq (r i : ℕ) : rule_entry r i = rule_terms (w_add (w_shl4 (r % 32768)) (i % 16)) := rfl

theorem Base.item (hb : Base e) (hl : eq_lambda e ≤ 2 ^ 64 - 1) (hr : RulesOK) (h0 : RemovalOK) (h : item_ok e c i = 1) :
    (c = 1 → item_site (item_data i) ∈ numbers (Engine.listed e)) ∧ Run (item_first i) (item_first (i + 1)) (signed (eq_lambda e) *
      (c * flux (baseU e) (baseJ e) (site (item_site (item_data i))) -
        coef (rule_term (item_rule (item_data i)) 0) * F (baseU e) (baseJ e))) := by
  simp only [item_ok, ← rule_entry_eq, bits, ← Nat.toNat_testBit] at h
  generalize item_site (item_data i) = p, item_rule (item_data i) = r at *
  --> p r : ℕ
  --> ⊢ (c = 1 → p ∈ numbers (Engine.listed e)) ∧ Run (item_first i) (item_first (i + 1)) (signed (eq_lambda e) * (↑c * flux (baseU e) (baseJ e) (site p) - coef (rule_term r 0) * F (baseU e) (baseJ e)))
  obtain ⟨hp, h7, h8, hs : _ = _ + rule_size r, ho, hc, h⟩ := h
  --> hp : p < 256;  h7 : p % 8 < 7;  h8 : p % 64 < 56
  --> hs : item_first (i + 1) = item_first i + rule_size r
  --> ho : ∀ t < rule_entry r 0 / 2, (if occ_eq (occ_data (item_first i + t)) = e ∧ occ_site (occ_data (item_first i + t)) = p ∧ occ_term (occ_data (item_first i + t)) = rule_entry r (t + 1 + 1) ∧ term_coef (rule_entry r (t + 1 + 1)) < 512 then 1 else 0) = 1
  --> hc : c = 0 ∨ (eq_slots (4 * e + p / 64) / 128).testBit (p % 64) = true ∧ ((eq_word (eq_index e (4 + p / 64))).testBit (p % 64)).toNat = 1 - r
  --> h : if r = 0 then c = 1 else r ≤ rule_count ∧ rule_window r = eq_window e p ∧ rule_entry r 0 % 2 = c
  have ho t (ht : t < rule_size r) : occ_is (occ_data (item_first i + t)) e p (rule_term r (t + 1)) = 1 := ho t ht
  have hc (h : c ≠ 0) : site p ∈ sites (Engine.listed e) ∧ (site p ∈ baseJ e ↔ r = 0) := by
    obtain ⟨h1, h2 : ((base_word e (4 + p / 64)).testBit (p % 64)).toNat = 1 - r⟩ := hc.resolve_left h
    --> h1 : (eq_slots (4 * e + p / 64) / 128).testBit (p % 64) = true
    --> h2 : ((base_word e (4 + p / 64)).testBit (p % 64)).toNat = 1 - r
    rw [baseJ, site_mem hp, site_mem hp, Engine.listed, and_iff_right h1, ← Bool.toNat_eq_one, h2]
    --> ⊢ 1 - r = 1 ↔ r = 0
    cases r <;> simp
  refine ⟨fun e => mem_numbers.2 ⟨hp, (hc (e ▸ one_ne_zero)).1⟩, hs ▸ ?_⟩
  --> ⊢ Run (item_first i) (item_first i + rule_size r) …
  split_ifs at h with r0
  --> r0 : r = 0;  h : c = 1
  · subst r0 h
    --> hs : item_first (i + 1) = item_first i + rule_size 0
    --> ho✝ : ∀ t < rule_entry 0 0 / 2, (if … ∧ … ∧ … = rule_entry 0 (t + 1 + 1) ∧ term_coef (rule_entry 0 (t + 1 + 1)) < 512 then 1 else 0) = 1
    --> ho : ∀ t < rule_size 0, occ_is (occ_data (item_first i + t)) e p (rule_term 0 (t + 1)) = 1
    --> hc✝ : 1 = 0 ∨ … ∧ … = 1 - 0
    --> hc : 1 ≠ 0 → site p ∈ sites (Engine.listed e) ∧ (site p ∈ baseJ e ↔ 0 = 0)
    --> ⊢ Run (item_first i) (item_first i + rule_size 0) (signed (eq_lambda e) * (↑1 * flux (baseU e) (baseJ e) (site p) - coef (rule_term 0 0) * F (baseU e) (baseJ e)))
    obtain ⟨-, -, h1, h2, h3, h4, h5⟩ := h0
    --> h1 : rule_size 0 = 1;  h2 : term_coef (rule_term 0 0) = 256;  h3 : term_coef (rule_term 0 1) = 255
    --> h4 : term_X (rule_term 0 1) = 0;  h5 : term_K (rule_term 0 1) = 16
    have hz := (hc one_ne_zero).2.2 rfl
    --> hz : site p ∈ baseJ e
    have := hb.occ hl (ho 0 h1.ge) hp h7 (hb.valid.remove (site p))
      (by simpa [kidU, h4, h5] using show blk (site p) ⊆ _ from fun z hn => hb.valid.nbhd_sub ⟨_, hz, hn⟩)
      (by simp [h5, symmDiff_of_ge, hz])
    --> this : Run (item_first i + 0) (item_first i + 0 + 1) (signed (eq_lambda e) * (coef (rule_term 0 (0 + 1)) * F (baseU e) (baseJ e \ {site p})))
    rw [add_zero (item_first i)] at this
    --> this : Run (item_first i) (item_first i + 1) …
    rw [h1]
    --> ⊢ Run (item_first i) (item_first i + 1) …
    exact this.congr (by norm_num [flux, coef, h2, h3, hz, subset_nbhd hz])
  --> r0 : ¬r = 0;  h : r ≤ rule_count ∧ rule_window r = eq_window e p ∧ rule_entry r 0 % 2 = c
  · obtain ⟨h1, h2, rfl : rule_kind r = c⟩ := h
    --> h1 : r ≤ rule_count;  h2 : rule_window r = eq_window e p;  hc✝ : rule_kind r = 0 ∨ …
    --> hc : rule_kind r ≠ 0 → site p ∈ sites (Engine.listed e) ∧ (site p ∈ baseJ e ↔ r = 0)
    --> ⊢ Run (item_first i) (item_first i + rule_size r) (signed (eq_lambda e) * (↑(rule_kind r) * flux (baseU e) (baseJ e) (site p) - …))
    have hr := hr.ok r0 h1
    --> hr : rule_ok r = 1
    have hw := h2 ▸ window_eq hp h7 h8 fun z hz => (hb.small z hz).1
    --> hw : Window (baseU e) (site p) (rule_window r)
    have := Run.sum_from (·) (item_first i) fun t ht => hb.occ hl (ho t ht) hp h7 (rule_valid hr hw hb.valid (Nat.succ_lt_succ ht)) rfl
      (Set.disjoint_right.2 fun z hz h => ((rule_tiles hr hw (Nat.succ_lt_succ ht)).1 hz).2 (hb.valid.sub h)).symmDiff_eq_sup
    --> this : Run (item_first i) (item_first i + rule_size r) (∑ t ∈ range (rule_size r), signed (eq_lambda e) * (coef (rule_term r (t + 1)) * F (kidU (baseU e) (site p) (rule_term r t.succ)) (kidJ (baseJ e) (site p) (rule_term r t.succ))))
    have key := rule_sum hr hw hb.valid
    --> key : ∑ i ∈ range (rule_size r + 1), coef (rule_term r i) * F (kidU (baseU e) (site p) (rule_term r i)) (kidJ (baseJ e) (site p) (rule_term r i)) = ↑(rule_kind r) * F (baseU e ∪ blk (site p)) (baseJ e)
    rw [sum_range_succ', ← eq_sub_iff_add_eq] at key
    --> key : ∑ k ∈ range (rule_size r), coef (rule_term r (k + 1)) * F (kidU (baseU e) (site p) (rule_term r (k + 1))) (kidJ (baseJ e) (site p) (rule_term r (k + 1))) = … - coef (rule_term r 0) * F (kidU (baseU e) (site p) (rule_term r 0)) (kidJ (baseJ e) (site p) (rule_term r 0))
    rw [← mul_sum, key] at this
    --> this : Run (item_first i) (item_first i + rule_size r) (signed (eq_lambda e) * (↑(rule_kind r) * F (baseU e ∪ blk (site p)) (baseJ e) - coef (rule_term r 0) * F (kidU (baseU e) (site p) (rule_term r 0)) (kidJ (baseJ e) (site p) (rule_term r 0))))
    refine this.congr (congrArg _ (congrArg₂ _ ?_ (by simp [kidU, kidJ, rule_zero hr])))
    --> ⊢ ↑(rule_kind r) * F (baseU e ∪ blk (site p)) (baseJ e) = ↑(rule_kind r) * flux (baseU e) (baseJ e) (site p)
    by_cases h : rule_kind r = 0
    --> h : rule_kind r = 0
    · simp [h]
    --> h : ¬rule_kind r = 0
    · have hJ := (hc h).2.not.2 r0
      --> hJ : site p ∉ baseJ e
      rw [flux, if_pos (hb.active.le ((hb.listed.le (hc h).1).1.resolve_right hJ)), if_neg hJ, sub_zero]

theorem run_eq (hr : RulesOK) (h0 : RemovalOK) (h : eq_ok e = 1) : ∃ x, Run e (e + 1) x ∧
    Run (item_first (eq_first e)) (item_first (eq_first (e + 1)))
      ((if e = 0 then signed (eq_lambda e) * F (baseU e) (baseJ e) else 0) + signed (eq_constant e) - x) := by
  simp only [eq_ok, bits] at h
  obtain ⟨hw, hole, hl, h1, hv, hm, hc0, hc, ho, hk⟩ := h
  --> hw : eq_slots (4 * e + 0) ≠ 0 ∧ eq_slots (4 * e + 1) ≠ 0 ∧ eq_slots (4 * e + 2) ≠ 0 ∧ eq_slots (4 * e + 3) ≠ 0
  --> hole : 4 < eq_slots (4 * e + 0) % 128 + eq_slots (4 * e + 1) % 128 + eq_slots (4 * e + 2) % 128 + eq_slots (4 * e + 3) % 128
  --> hl : eq_lambda e ≤ 18446744073709551615;  h1 : eq_first e ≤ eq_first (e + 1)
  --> hv : occ_eq (occ_data e) = e ∧ occ_site (occ_data e) = 0 ∧ True ∧ term_coef (occ_term (occ_data e)) < 512
  --> hm : term_patch (occ_term (occ_data e)) = 0;  hc0 : term_coef (occ_term (occ_data e)) ≠ 0
  --> hc : term_coef (occ_term (occ_data e)) = base_coef e
  --> ho : ∀ t < eq_first (e + 1) - eq_first e, item_ok e (eq_kind e) (eq_first e + t) = 1 ∧ (t = 0 ∨ item_site (item_data (eq_first e + t - 1)) < item_site (item_data (eq_first e + t)))
  --> hk : eq_kind e = 0 ∨ eq_kind e = 1 ∧ eq_first (e + 1) - eq_first e = pop (eq_slots (4 * e + 0) / 128) + pop (eq_slots (4 * e + 1) / 128) + pop (eq_slots (4 * e + 2) / 128) + pop (eq_slots (4 * e + 3) / 128)
  have hw : ∀ k < 4, eq_slots (4 * e + k) ≠ 0 := of_four hw
  have h4 : ∑ k ∈ range 4, eq_slots (4 * e + k) % 128 = #(numbers (innerWord e)) + 4 := by
    rw [card_numbers, sum_congr rfl fun k hk => (of_slots (mem_range.1 hk) (hw k (mem_range.1 hk))).2.2, sum_add_distrib]
    --> ⊢ ∑ x ∈ range 4, pop (innerWord e x) + ∑ x ∈ range 4, 1 = ∑ k ∈ range 4, pop (innerWord e k) + 4
    rfl
  obtain ⟨n, h1⟩ := Nat.exists_eq_add_of_le h1
  --> n : ℕ;  h1 : eq_first (e + 1) = eq_first e + n
  simp only [sum_range_succ, sum_range_zero, zero_add] at h4
  --> h4 : eq_slots (4 * e + 0) % 128 + eq_slots (4 * e + 1) % 128 + eq_slots (4 * e + 2) % 128 + eq_slots (4 * e + 3) % 128 = #(numbers (innerWord e)) + 4
  simp only [base_coef, h1, Nat.add_sub_cancel_left, h4, Nat.add_sub_cancel, ← rule_entry_eq] at hole hc ho hk
  --> hole : 4 < #(numbers (innerWord e)) + 4
  --> hc : term_coef (occ_term (occ_data e)) = (∑ t ∈ range n, term_coef (rule_entry (item_rule (item_data (eq_first e + t))) (0 + 1)) + eq_kind e * #(numbers (innerWord e)) + if e = 0 then 257 else 256) - 256 * n
  --> ho : ∀ t < n, item_ok e (eq_kind e) (eq_first e + t) = 1 ∧ (t = 0 ∨ item_site (item_data (eq_first e + t - 1)) < item_site (item_data (eq_first e + t)))
  --> hk : eq_kind e = 0 ∨ eq_kind e = 1 ∧ n = …
  obtain ⟨p, hp⟩ := card_pos.1 (Nat.pos_of_lt_add_left hole)
  --> p : ℕ;  hp : p ∈ numbers (innerWord e)
  have hb := base_of hw (mem_numbers.1 hp).2
  --> hb : Base e
  have hi t ht := hb.item hl hr h0 (ho t ht).1
  --> hi : ∀ t < n, (eq_kind e = 1 → item_site (item_data (eq_first e + t)) ∈ numbers (listed e)) ∧ Run (item_first (eq_first e + t)) (item_first (eq_first e + t + 1)) (signed (eq_lambda e) * (↑(eq_kind e) * flux (baseU e) (baseJ e) (site (item_site (item_data (eq_first e + t)))) - coef (rule_term (item_rule (item_data (eq_first e + t))) 0) * F (baseU e) (baseJ e)))
  refine ⟨_, hb.occ hl (m := occ_term (occ_data e)) (if_pos ⟨hv.1, hv.2.1, rfl, hv.2.2.2⟩) (by decide) (by decide) hb.valid (by simp [kidU, term_X, term_K, hm, h0.1, h0.2.1])
    (by simp [term_K, hm, h0.2.1]), h1 ▸ (Run.sum_from item_first (eq_first e) fun t ht => (hi t ht).2).congr ?_⟩
  --> ⊢ ∑ t ∈ range n, signed (eq_lambda e) * (↑(eq_kind e) * flux (baseU e) (baseJ e) (site (item_site (item_data (eq_first e + t)))) - coef (rule_term (item_rule (item_data (eq_first e + t))) 0) * F (baseU e) (baseJ e)) = … - signed (eq_lambda e) * (coef (occ_term (occ_data e)) * F (baseU e) (baseJ e))
  have key : signed (eq_constant e) = signed (eq_lambda e) * eq_kind e * (∑ t ∈ range n,
      flux (baseU e) (baseJ e) (site (item_site (item_data (eq_first e + t)))) + #(numbers (innerWord e)) * F (baseU e) (baseJ e)) := by
    obtain hk | ⟨hk, hn⟩ := hk
    --> hk : eq_kind e = 0
    · simp [eq_constant, hk, signed_eq]
    --> hk : eq_kind e = 1
    --> hn : n = pop (eq_slots (4 * e + 0) / 128) + pop (eq_slots (4 * e + 1) / 128) + pop (eq_slots (4 * e + 2) / 128) + pop (eq_slots (4 * e + 3) / 128)
    · rw [hb.balance (fun t ht => (hi t ht).1 hk) (by simpa [card_numbers, sum_range_succ, listed] using hn)
        fun t ht => Nat.add_succ_sub_one (eq_first e) t ▸ (ho t.succ (Nat.add_lt_of_lt_sub ht)).2.resolve_left t.succ_ne_zero]
      --> ⊢ signed (eq_constant e) = signed (eq_lambda e) * ↑(eq_kind e) * if baseJ e = ∅ then 1 else 0
      simp only [eq_constant, hk, baseJ, sites_eq_empty, Nat.forall_lt_succ_right, base_word]
      --> ⊢ signed (if True ∧ eq_word (eq_index e (4 + 0)) = 0 ∧ eq_word (eq_index e (4 + 1)) = 0 ∧ eq_word (eq_index e (4 + 2)) = 0 ∧ eq_word (eq_index e (4 + 3)) = 0 then eq_lambda e else 0) = signed (eq_lambda e) * ↑1 * if ((((∀ m < 0, eq_word (eq_index e (4 + m)) = 0) ∧ eq_word (eq_index e (4 + 0)) = 0) ∧ eq_word (eq_index e (4 + 1)) = 0) ∧ eq_word (eq_index e (4 + 2)) = 0) ∧ eq_word (eq_index e (4 + 3)) = 0 then 1 else 0
      simp [apply_ite signed, signed_eq 0, and_assoc]
  have hc := congrArg (Nat.cast (R := ℝ)) ((Nat.sub_eq_iff_eq_add (Nat.lt_of_sub_ne_zero (hc ▸ hc0)).le).1 hc.symm)
  --> hc : ↑… = ↑(term_coef (occ_term (occ_data e)) + 256 * n)
  have h2 r : rule_term r 0 = rule_entry r 1 := rfl
  push_cast at hc
  --> hc : (∑ x ∈ range n, ↑(term_coef (rule_entry (item_rule (item_data (eq_first e + x))) 1)) + ↑(eq_kind e) * ↑(#(numbers (innerWord e))) + if e = 0 then 257 else 256) = ↑(term_coef (occ_term (occ_data e))) + 256 * ↑n
  simp only [key, ← mul_sum, sum_sub_distrib, ← sum_mul, coef, sum_const, card_range, nsmul_eq_mul, h2]
  split_ifs at hc ⊢ <;> linear_combination -signed (eq_lambda e) * F (baseU e) (baseJ e) * hc

/-- The assertions that don't depend on the side, the leaf or the draw. -/
structure Checked : Prop where
  rules : RulesOK
  removal : RemovalOK
  root : base_word 0 0 = 771 ∧ base_word 0 1 = 257 ∧ base_word 0 2 = 3 ∧ base_word 0 3 = 1 ∧
    base_word 0 4 = 0 ∧ base_word 0 5 = 0 ∧ base_word 0 6 = 0 ∧ base_word 0 7 = 0
  equations : ∀ e < eq_count, eq_ok e = 1
  counts : 0 < eq_count ∧ eq_first 0 = 0 ∧ item_first 0 = eq_count ∧ item_first (eq_first eq_count) = occ_count

theorem Checked.root_eq (h : Checked) : F (baseU 0) (baseJ 0) = rho := by
  have hJ : baseJ 0 = ∅ := sites_eq_empty.2 fun k hk => by interval_cases k <;> simp [h.root]
  have hU : baseU 0 = sites ([771, 257, 3, 1].getD · 0) := sites_congr fun k hk => by interval_cases k <;> simp [h.root]
  rw [← F_root (1, 1), hJ, hU]
  --> ⊢ F (sites fun x => [771, 257, 3, 1].getD x 0) ∅ = F (blk (1, 1)) ∅
  refine congrArg (F · ∅) (Set.ext fun z => ⟨fun hz => ?_, fun hz => ?_⟩)
  --> z : Pt;  hz : z ∈ sites fun x => [771, 257, 3, 1].getD x 0  ⊢ z ∈ blk (1, 1)
  · obtain ⟨k, hk, i, j, rfl⟩ := exists_point z
    --> k : ℕ;  hk : k < 4;  i j : ℤ;  hz : point k i j ∈ sites fun x => [771, 257, 3, 1].getD x 0
    --> ⊢ point k i j ∈ blk (1, 1)
    refine ((mem_sites hk).1 hz).of_mask (fun i j => Near (1, 1) (point k i j)) ?_
    --> ⊢ [771, 257, 3, 1].getD k 0 < 2 ^ 64 ∧ ∀ n < 64, ([771, 257, 3, 1].getD k 0).testBit n = true → Near (1, 1) (point k (↑n % 8) (↑n / 8))
    clear hz
    revert k
    --> ⊢ ∀ k < 4, [771, 257, 3, 1].getD k 0 < 2 ^ 64 ∧ ∀ n < 64, ([771, 257, 3, 1].getD k 0).testBit n = true → Near (1, 1) (point k (↑n % 8) (↑n / 8))
    decide +kernel
  --> z : Pt;  hz : z ∈ blk (1, 1)  ⊢ z ∈ sites fun x => [771, 257, 3, 1].getD x 0
  · obtain ⟨t, ht, rfl⟩ := near_iff_spot.1 hz
    --> t : ℕ;  ht : t < 9;  hz : spot (1, 1) t ∈ blk (1, 1)
    --> ⊢ spot (1, 1) t ∈ sites fun x => [771, 257, 3, 1].getD x 0
    simp only [sites, Cell, Bit, Set.mem_ofPred]
    --> ⊢ 0 ≤ (spot (1, 1) t).1 / 2 ∧ (spot (1, 1) t).1 / 2 < 8 ∧ 0 ≤ (spot (1, 1) t).1 / 2 + 8 * ((spot (1, 1) t).2 / 2) ∧ ([771, 257, 3, 1].getD ((spot (1, 1) t).1 % 2 + 2 * ((spot (1, 1) t).2 % 2)).toNat 0).testBit ((spot (1, 1) t).1 / 2 + 8 * ((spot (1, 1) t).2 / 2)).toNat = true
    clear hz
    revert t
    --> ⊢ ∀ t < 9, 0 ≤ (spot (1, 1) t).1 / 2 ∧ (spot (1, 1) t).1 / 2 < 8 ∧ 0 ≤ (spot (1, 1) t).1 / 2 + 8 * ((spot (1, 1) t).2 / 2) ∧ ([771, 257, 3, 1].getD ((spot (1, 1) t).1 % 2 + 2 * ((spot (1, 1) t).2 % 2)).toNat 0).testBit ((spot (1, 1) t).1 / 2 + 8 * ((spot (1, 1) t).2 / 2)).toNat = true
    decide +kernel

theorem Checked.run (h : Checked) : Run 0 occ_count (signed (eq_lambda 0) * rho + ∑ e ∈ range eq_count, signed (eq_constant e)) := by
  choose! x h1 h2 using fun e he => run_eq h.rules h.removal (h.equations e he)
  --> x : ℕ → ℝ;  h1 : ∀ e < eq_count, Run e (e + 1) (x e)
  --> h2 : ∀ e < eq_count, Run (item_first (eq_first e)) (item_first (eq_first (e + 1))) ((if e = 0 then signed (eq_lambda e) * F (baseU e) (baseJ e) else 0) + signed (eq_constant e) - x e)
  have := Run.sum (fun e => item_first (eq_first e)) h2
  --> this : Run (item_first (eq_first 0)) (item_first (eq_first eq_count)) (∑ t ∈ range eq_count, ((if t = 0 then signed (eq_lambda t) * F (baseU t) (baseJ t) else 0) + signed (eq_constant t) - x t))
  simp only [h.counts] at this
  --> this : Run eq_count occ_count …
  exact ((Run.sum (·) h1).trans this).congr (by simp [sum_add_distrib, h.root_eq, h.counts])

end

end Engine

end

section -- Engine.Family


namespace Engine

open RSA

/-- One call of `leaf` values up to 32 states with the same `U`. -/
def FamilySpec (rate : ℕ) (member : (t0 t1 t2 t3 j0 j1 j2 j3 r : ℕ) → ℕ)
    (leaf : (u0 u1 u2 u3 t0 t1 t2 t3 n : ℕ) → (ℕ → ℕ) → Chance.Draw → ℕ) : Prop :=
  ∀ (u0 u1 u2 u3 t0 t1 t2 t3 n : ℕ) (j : ℕ → ℕ → ℕ) (r : ℕ → ℕ), (∀ k < n, Valid (board u0 u1 u2 u3) (sites (j k))) →
    Bet (rate * ∑ k ∈ .range n, r k * F (board u0 u1 u2 u3) (sites (j k)))
      (leaf u0 u1 u2 u3 t0 t1 t2 t3 n fun k => if k < n then member t0 t1 t2 t3 (j k 0) (j k 1) (j k 2) (j k 3) (r k) else 0)

end Engine

end

section -- Engine.Tries


namespace Engine

open MeasureTheory ProbabilityTheory Finset Chance
open scoped ENNReal

variable {X Y : Draw → ℝ} {S : Draw → Prop} {l m a : ℝ}

theorem lintegral_randint {f : ℕ → Draw → ℝ≥0∞} (hf : ∀ t, Measurable (f t)) {n : ℕ} (hn : 0 < n) (j : ℕ) :
    ∫⁻ d, f (randint (part d 1) j n) (part d 0) ∂law = (∑ t ∈ range n, ∫⁻ d, f t d ∂law) * .ofReal (1 / n) := by
  let e t := Set.indicator {d | randint d j n = t} (1 : Draw → ℝ≥0∞)
  have hs t : MeasurableSet {d | randint d j n = t} := measurable_randint j n (.singleton t)
  have he t : Measurable (e t) := measurable_one.indicator (hs t)
  have key d : f (randint (part d 1) j n) (part d 0) = ∑ t ∈ range n, f t (part d 0) * e t (part d 1) := by
    simp [e, Set.indicator_apply, randint_lt _ _ hn]
  rw [lintegral_congr key, lintegral_finsetSum _ fun _ _ => by fun_prop, sum_mul]
  --> ⊢ ∑ b ∈ range n, ∫⁻ (a : Draw), f b (part a 0) * e b (part a 1) ∂law = ∑ i ∈ range n, (∫⁻ (d : Draw), f i d ∂law) * ENNReal.ofReal (1 / ↑n)
  refine sum_congr rfl fun t ht => ?_
  --> t : ℕ;  ht : t ∈ range n
  --> ⊢ ∫⁻ (a : Draw), f t (part a 0) * e t (part a 1) ∂law = (∫⁻ (d : Draw), f t d ∂law) * ENNReal.ofReal (1 / ↑n)
  rw [← law_randint j (mem_range.1 ht), ofReal_measureReal, ← lintegral_indicator_one (hs t),
    ← (law_part 0).lintegral_comp (hf t), ← (law_part 1).lintegral_comp (he t)]
  --> ⊢ … = (∫⁻ (a : Draw), f t (part a 0) ∂law) * ∫⁻ (a : Draw), e t (part a 1) ∂law
  exact lintegral_mul_eq_lintegral_mul_lintegral_of_indepFun ((hf t).comp (measurable_part 0))
    ((he t).comp (measurable_part 1)) ((indep_part.indepFun zero_ne_one).comp (hf t) (he t))

theorem MeanLE.threshold (h : MeanLE X m) {n : ℕ} (hn : 0 < n) (j : ℕ) (c : ℕ) :
    MeanLE (fun d => if ((randint (part d 1) j n + 1) * c : ℕ) ≤ X (part d 0) then c else 0) (m * (1 / n)) := by
  obtain ⟨g, h1, h2, h3⟩ := h
  --> g : Draw → ℝ≥0∞;  h1 : Measurable g;  h2 : ∀ (d : Draw), ENNReal.ofReal (X d) ≤ g d
  --> h3 : ∫⁻ (d : Draw), g d ∂law ≤ ENNReal.ofReal m
  let f t d : ℝ≥0∞ := if ((t + 1) * c : ℕ) ≤ g d then c else 0
  have hf t : Measurable (f t) := .ite (measurableSet_le measurable_const h1) measurable_const measurable_const
  have layers d n : ∑ t ∈ range n, f t d ≤ g d := by
    induction n with
    --> hn : 0 < n  ⊢ ∑ t ∈ range 0, f t d ≤ g d
    | zero => simp
    | succ n ih =>
      --> ih : ∑ t ∈ range n, f t d ≤ g d  ⊢ ∑ t ∈ range (n + 1), f t d ≤ g d
      by_cases e : ((n + 1) * c : ℕ) ≤ g d
      --> e : ↑((n + 1) * c) ≤ g d
      · exact (sum_le_card_nsmul _ _ (c : ℝ≥0∞) fun t _ => (ite_le_sup ..).trans (by simp)).trans (by simpa using e)
      --> e : ¬↑((n + 1) * c) ≤ g d
      · rwa [sum_range_succ, show f n d = 0 from if_neg e, add_zero]
  refine ⟨_, measurable_pick hf (r := fun d => randint (part d 1) j n) (by fun_prop) 0, fun d => ?_, ?_⟩
  --> d : Draw  ⊢ ENNReal.ofReal (… d) ≤ f (randint (part d 1) j n) (part d 0)
  · beta_reduce
    --> ⊢ ENNReal.ofReal (if … then ↑c else 0) ≤ …
    split_ifs with e
    --> e : ↑((randint (part d 1) j n + 1) * c) ≤ X (part d 0)
    --> ⊢ ENNReal.ofReal ↑c ≤ f (randint (part d 1) j n) (part d 0)
    · exact (ENNReal.ofReal_natCast c).trans_le (if_pos (by grw [← h2, ← e, ENNReal.ofReal_natCast])).ge
    --> e : ¬↑((randint (part d 1) j n + 1) * c) ≤ X (part d 0)
    --> ⊢ ENNReal.ofReal 0 ≤ f (randint (part d 1) j n) (part d 0)
    · simp
  --> ⊢ ∫⁻ (d : Draw), f (randint (part d 1) j n) (part d 0) ∂law ≤ ENNReal.ofReal (m * (1 / ↑n))
  · grw [lintegral_randint hf hn j, ← lintegral_finsetSum _ fun t _ => hf t, lintegral_mono (layers · n), h3, ENNReal.ofReal_mul' (by positivity)]

theorem MeanLE.split (h : MeanLE X m) (hm : 0 ≤ m) (ha : 0 ≤ a) :
    ∃ b, 0 ≤ b ∧ b ≤ m ∧ MeanLE (fun d => X d - a) (m - b) ∧ MeanLE (fun d => min (X (part d 0)) a) b := by
  obtain ⟨g, h1, h2, h3⟩ := h
  --> g : Draw → ℝ≥0∞;  h1 : Measurable g;  h2 : ∀ (d : Draw), ENNReal.ofReal (X d) ≤ g d
  --> h3 : ∫⁻ (d : Draw), g d ∂law ≤ ENNReal.ofReal m
  have hg : Measurable fun d => min (g d) (.ofReal a) := h1.min measurable_const
  rw [← lintegral_congr fun d => tsub_add_min (a := g d) (b := .ofReal a), lintegral_add_right _ hg] at h3
  --> h3 : ∫⁻ (a_1 : Draw), g a_1 - ENNReal.ofReal a ∂law + ∫⁻ (a_1 : Draw), min (g a_1) (ENNReal.ofReal a) ∂law ≤ ENNReal.ofReal m
  have e := ne_top_of_le_ne_top ENNReal.ofReal_ne_top (le_add_self.trans h3)
  --> e : ∫⁻ (a_1 : Draw), min (g a_1) (ENNReal.ofReal a) ∂law ≠ ∞
  refine ⟨_, ENNReal.toReal_nonneg, ENNReal.toReal_le_of_le_ofReal hm (le_add_self.trans h3),
    ⟨_, h1.sub_const (.ofReal a), fun d => (ENNReal.ofReal_sub _ ha).trans_le (tsub_le_tsub_right (h2 d) _), ?_⟩,
    _, hg.comp (measurable_part 0), fun d => (ENNReal.ofReal_min ..).trans_le (min_le_min_right _ (h2 _)),
    ((law_part 0).lintegral_comp hg).trans_le (ENNReal.ofReal_toReal e).ge⟩
  --> ⊢ ∫⁻ (d : Draw), g d - ENNReal.ofReal a ∂law ≤ ENNReal.ofReal (m - (∫⁻ (a_1 : Draw), min (g a_1) (ENNReal.ofReal a) ∂law).toReal)
  rw [ENNReal.ofReal_sub _ ENNReal.toReal_nonneg, ENNReal.ofReal_toReal e]
  --> ⊢ … ≤ ENNReal.ofReal m - ∫⁻ (a_1 : Draw), min (g a_1) (ENNReal.ofReal a) ∂law
  exact ENNReal.le_sub_of_add_le_right e h3

theorem MeanLE.exp_add (hX : MeanLE (fun d => (X d).exp) m) (hY : MeanLE (fun d => (Y d).exp) 1) (hm : 0 ≤ m) :
    MeanLE (fun d => (X (part d 0) + Y (part d 1)).exp) m := by
  have h := MeanLE.prod (s := {0, 1}) (X := fun i d => (if i = 0 then X d else Y d).exp) (m := fun i => if i = 0 then m else 1)
    (fun i _ => by split_ifs <;> assumption) (fun _ _ _ => Real.exp_nonneg _) fun _ _ => by positivity
  --> h : MeanLE (fun d => ∏ i ∈ {0, 1}, Real.exp (if i = 0 then X (part d i) else Y (part d i))) (∏ i ∈ {0, 1}, if i = 0 then m else 1)
  simpa [Real.exp_add] using h

theorem Est.le_one (h : Est l X m) (hl : 0 ≤ l) (e : m ≤ a) : MeanLE (fun d => (l * (X d - a)).exp) 1 :=
  MeanLE.mono (h.add_const (-a)) (fun _ => le_rfl) (Real.exp_le_one_iff.2 (mul_nonpos_of_nonneg_of_nonpos hl (by linarith)))

/-- A game with stake 1 that pays `exp X`, and also `10 ^ 9` if `S` holds. -/
def FairGame (S : Draw → Prop) (X : Draw → ℝ) : Prop :=
  ∃ m, 0 ≤ m ∧ MeanLE (fun d => (X d).exp) m ∧ 10 ^ 9 * law.real {d | S d} + m ≤ 1

def Cashes (r : ℕ) (d : Draw) (x : ℝ) : Prop := Real.log ((randint (part d 1) 0 1000 + 1) * 1000000 + r : ℕ) ≤ x

theorem FairGame.next (h : FairGame S X) (hY : MeanLE (fun d => (Y d).exp) 1) {r : ℕ} (hr : 0 < r) :
    FairGame (fun d => S (part (part d 0) 0) ∨ Cashes r d (X (part (part d 0) 0) + Y (part (part d 0) 1)))
      fun d => min (X (part (part d 0) 0) + Y (part (part d 0) 1)) (Real.log r) := by
  obtain ⟨m, hm, hX, e⟩ := h
  --> m : ℝ;  hm : 0 ≤ m;  hX : MeanLE (fun d => Real.exp (X d)) m;  e : 10 ^ 9 * law.real {d | S d} + m ≤ 1
  obtain ⟨b, b0, bm, h1, h2⟩ := (hX.exp_add hY hm).split hm r.cast_nonneg
  --> b : ℝ;  b0 : 0 ≤ b;  bm : b ≤ m
  --> h1 : MeanLE (fun d => Real.exp (X (part d 0) + Y (part d 1)) - ↑r) (m - b)
  --> h2 : MeanLE (fun d => min (Real.exp (X (part (part d 0) 0) + Y (part (part d 0) 1))) ↑r) b
  refine ⟨b, b0, h2.mono (fun d => by rw [Real.exp_monotone.map_min, Real.exp_log (by positivity)]) le_rfl, ?_⟩
  --> ⊢ 10 ^ 9 * law.real {d | … d} + b ≤ 1
  have key {s t : Set Draw} (ht : 1000000 * law.real t ≤ (m - b) * (1 / 1000)) (hs : s ⊆ (part · 0) ⁻¹' ((part · 0) ⁻¹' {d | S d}) ∪ t) :
      10 ^ 9 * law.real s + b ≤ 1 := by
    have h s : law.real ((part · 0) ⁻¹' s) ≤ law.real s := ENNReal.toReal_mono (measure_ne_top _ _) ((law_part 0).measure_preimage_le s)
    grw [measureReal_mono hs, measureReal_union_le, h, h]
    --> ⊢ 10 ^ 9 * (law.real {d | S d} + law.real t) + b ≤ 1
    linarith
  refine key ((h1.threshold (n := 1000) (by simp) 0 1000000).markov (by positivity) (by simp)) fun d hd => hd.imp_right fun e => ?_
  --> d : Draw
  --> hd : d ∈ {d | (fun d => S (part (part d 0) 0) ∨ Cashes r d (X (part (part d 0) 0) + Y (part (part d 0) 1))) d}
  --> e : Cashes r d (X (part (part d 0) 0) + Y (part (part d 0) 1))
  --> ⊢ d ∈ {d | 1000000 ≤ if ↑((randint (part d 1) 0 1000 + 1) * 1000000) ≤ Real.exp … - ↑r then ↑1000000 else 0}
  rw [Set.mem_ofPred, if_pos (le_sub_iff_add_le.2 ((Nat.cast_add ..).ge.trans (Real.le_exp_of_log_le e)))]
  --> ⊢ 1000000 ≤ ↑1000000
  rfl

theorem le_of_tries (Y : ℕ → Draw → ℝ) (h : ∀ i, MeanLE (fun d => (Y i d).exp) 1) (r : ℕ) (hr : 0 < r) {s : Set Draw}
    (hs : ∀ d ∈ s,
      letI d1 := part (part d 0) 0
      letI d0 := part (part d1 0) 0
      letI x := Y 4 (part (part d0 0) 1)
      letI y := min x (Real.log r) + Y 1 (part (part d1 0) 1)
      Cashes r d0 x ∨ Cashes r d1 y ∨ Cashes r d (min y (Real.log r) + Y 2 (part (part d 0) 1))) : law.real s ≤ 1 / 10 ^ 9 := by
  have start : FairGame (fun _ => False) fun _ => 0 := ⟨1, zero_le_one, .of_le (by simp), by simp⟩
  --> start : FairGame (fun x => False) fun x => 0
  obtain ⟨m, hm, -, e⟩ := ((start.next (h 4) hr).next (h 1) hr).next (h 2) hr
  --> m : ℝ;  hm : 0 ≤ m
  simp only [false_or, zero_add, or_assoc] at e
  have key {t} (e : 10 ^ 9 * law.real t + m ≤ 1) (h : s ⊆ t) : law.real s ≤ 1 / 10 ^ 9 := by linarith [measureReal_mono (μ := law) h]
  exact key e hs

end Engine

end

section -- Walk.Locals


/-! Stepping through the locals of a large program. A local that has been passed is an opaque variable, so that no kernel can inline it. -/

namespace Walk

open Lean Meta Elab Tactic

/-- For a goal `P (fun xs => body)`. -/
def withProgram (k : MVarId → Expr → Array Expr → Expr → TacticM Unit) : TacticM Unit := withMainContext do
  let goal ← getMainGoal
  let .app P f := (← instantiateMVars (← goal.getType)).cleanupAnnotations.headBeta | throwError "not an application"
  lambdaTelescope f.headBeta fun xs body => k goal P xs body.headBeta

def skipLocals (stop : Name) : TacticM Unit := withProgram fun goal P xs body => do
  let rec count : Expr → ℕ
    | .letE name _ v b _ => if name == stop || v.hasAnyFVar (xs.contains <| .fvar ·) then 0 else count b + 1
    | _ => 0
  letBoundedTelescope body (count body) fun ys body => do
    let type ← mkForallFVars ys (.app P (← mkLambdaFVars xs body)) (usedLetOnly := false)
    let rest ← goal.withContext <| mkFreshExprSyntheticOpaqueMVar type
    goal.assign (← mkLetFVars ys (mkAppN (mkExpectedPropHint rest type) ys) (generalizeNondepLet := false))
    replaceMainGoal [(← rest.mvarId!.introNP ys.size).2]

/-- Forgets the values of the leading locals that don't depend on `xs`, up to the one named. -/
elab "skip_locals" stop:(colGt ident)? : tactic => skipLocals (stop.elim .anonymous (·.getId))

/-- Skips to the local `x`, asks for a proof that its value satisfies `Q`, and goes on knowing only `x' : Q x`. -/
elab "local_spec" x:ident " : " Q:term : tactic => do
  skipLocals x.getId
  withProgram fun goal P xs body => do
    let .letE name t v b _ := body | throwError "no local is left"
    unless name == x.getId do throwError "{name} depends on the position or the draw"
    let Q ← goal.withContext do Tactic.elabTermEnsuringType Q (← mkArrow t (.sort 0))
    let type ← withLocalDeclD name t fun x => withLocalDeclD (name.appendAfter "'") (Q.beta #[x]) fun h => do
      mkForallFVars #[x, h] (.app P (← mkLambdaFVars xs (b.instantiate1 x)))
    let spec ← goal.withContext <| mkFreshExprSyntheticOpaqueMVar (Q.beta #[v])
    let rest ← goal.withContext <| mkFreshExprSyntheticOpaqueMVar type
    goal.assign (mkApp2 (mkExpectedPropHint rest type) v spec)
    replaceMainGoal [spec.mvarId!, (← rest.mvarId!.introNP 2).2]

end Walk

end

section -- Engine.Main






/-! The buckets share out the occurrences, and each group in a bucket is one state. -/

namespace Engine

open Finset Numerics RSA

noncomputable section

variable {b m n s v R boost : ℕ} {f u tally debt live rank boards : ℕ → ℕ} {x : ℕ → ℝ}

abbrev leaves (u0 u1 u2 u3 t0 t1 t2 t3 n : ℕ) (w : ℕ → ℕ) : Chance.Draw → ℕ := leaf u0 u1 u2 u3 t0 t1 t2 t3 n
  (w 0) (w 1) (w 2) (w 3) (w 4) (w 5) (w 6) (w 7) (w 8) (w 9) (w 10) (w 11) (w 12) (w 13) (w 14) (w 15)
  (w 16) (w 17) (w 18) (w 19) (w 20) (w 21) (w 22) (w 23) (w 24) (w 25) (w 26) (w 27) (w 28) (w 29) (w 30) (w 31)

abbrev LeafOK : Prop := FamilySpec RATE walk_member leaves

theorem LeafOK.bet (hl : LeafOK) {t0 t1 t2 t3 : ℕ} {j : ℕ → ℕ → ℕ} (r : ℕ → ℕ) (hu : ∀ q < 4, u q ≤ 2 ^ 64 - 1) :
    (∀ i < n, Valid (sites u) (sites (j i))) → Bet ((RATE * boost : ℕ) * ∑ i ∈ range n, r i * F (sites u) (sites (j i)))
      (leaves (rows u 0) (rows u 1) (rows u 2) (rows u 3) t0 t1 t2 t3 n
        fun i => if i < n then walk_member t0 t1 t2 t3 (j i 0) (j i 1) (j i 2) (j i 3) (boost * r i) else 0) := by
  rw [← board_rows (w := u) fun z hz => ?_]
  --> ⊢ (∀ i < n, Valid (board (rows u 0) (rows u 1) (rows u 2) (rows u 3)) (sites (j i))) → Bet (↑(RATE * boost) * ∑ i ∈ range n, ↑(r i) * F (board (rows u 0) (rows u 1) (rows u 2) (rows u 3)) (sites (j i))) …
  · exact fun h => (hl _ _ _ _ t0 t1 t2 t3 n j (boost * r ·) h).mono (by simp only [Nat.cast_mul, mul_sum, mul_assoc, le_rfl])
  --> z : Pt;  hz : z ∈ sites u  ⊢ z.2 < 16
  obtain ⟨k, hk, i, j, rfl⟩ := exists_point z
  --> k : ℕ;  hk : k < 4;  i j : ℤ;  hz : point k i j ∈ sites u  ⊢ (point k i j).2 < 16
  have := ((mem_sites hk).1 hz).of_mask (fun _ j => j < 8) ⟨Nat.lt_succ_of_le (hu k hk), fun _ _ _ => by omega⟩
  --> this : j < 8
  simp only [point]
  --> ⊢ 2 * j + ↑k / 2 < 16
  omega

theorem lam_nonneg : 0 ≤ LAM boost := div_nonneg (Nat.cast_nonneg _) (by simp)

theorem Sound.le_worth (h : Sound v) : -2 ^ 71 ≤ worth v := by
  refine neg_le_of_abs_le ?_
  --> ⊢ |worth v| ≤ 2 ^ 71
  rw [worth, abs_mul, time, abs_of_nonneg (F_nonneg _ _)]
  --> ⊢ |signed (occ_weight v)| * F (stateU v) (stateJ v) ≤ 2 ^ 71
  exact (mul_le_of_le_one_right (abs_nonneg _) (F_le_one _ _)).trans h.small

/-- What `debt s < 2 ^ 64` says about the list `f` of the bucket `b`. -/
structure Step (b : ℕ) (f tally debt : ℕ → ℕ) (s : ℕ) : Prop where
  mem : f s ∈ {o ∈ range occ_count | key_bucket (occ_key o) = b}
  rises : s = 0 ∨ key_hash (occ_key (f (s - 1))) < key_hash (occ_key (f s)) + if f (s - 1) < f s then 1 else 0
  adds : tally (s + 1) / 2 + neg_part (occ_weight (occ_data (f s))) =
    (if tally s % 2 = 1 then tally s / 2 else 2305843009213693952) + pos_part (occ_weight (occ_data (f s)))
  same : tally s % 2 = 1 → time (occ_data (f (s - 1))) = time (occ_data (f s))
  owes : debt s = (2305843009213693952 - tally (s + 1) / 2) * (1 - tally (s + 1) % 2)

theorem Step.injOn (h : ∀ s < n, Step b f tally debt s) : Set.InjOn f (range n) := by
  refine .of_comp (g := fun o => toLex (key_hash (occ_key o), o)) ?_
  --> ⊢ Set.InjOn ((fun o => toLex (key_hash (occ_key o), o)) ∘ f) ↑(range n)
  refine (strictMonoOn_Iic_of_lt_succ fun s hs => ?_).injOn.mono fun t ht => Nat.le_sub_one_of_lt (mem_range.1 ht)
  --> s : ℕ;  hs : s < n - 1  ⊢ … s < ((fun o => toLex (key_hash (occ_key o), o)) ∘ f) (Order.succ s)
  have := (h (s + 1) (Nat.add_lt_of_lt_sub hs)).rises
  --> this : s + 1 = 0 ∨ key_hash (occ_key (f (s + 1 - 1))) < key_hash (occ_key (f (s + 1))) + if f (s + 1 - 1) < f (s + 1) then 1 else 0
  simp only [Function.comp, Prod.Lex.toLex_lt_toLex, Order.succ_eq_add_one, Nat.add_sub_cancel] at this ⊢
  --> this : s + 1 = 0 ∨ key_hash (occ_key (f s)) < key_hash (occ_key (f (s + 1))) + if f s < f (s + 1) then 1 else 0
  --> ⊢ key_hash (occ_key (f s)) < key_hash (occ_key (f (s + 1))) ∨ key_hash (occ_key (f s)) = key_hash (occ_key (f (s + 1))) ∧ f s < f (s + 1)
  split at this <;> omega

/-- The worth of the group of `s - 1`, up to there. -/
def gathered (f tally : ℕ → ℕ) (s : ℕ) : ℝ := ((tally s / 2 : ℕ) - 2305843009213693952) * time (occ_data (f (s - 1)))

theorem Step.sum (h0 : tally 0 % 2 = 0) (h : ∀ s < n, Step b f tally debt s) : ∑ s ∈ range n, worth (occ_data (f s)) =
    ∑ s ∈ range n, (if tally (s + 1) % 2 = 1 then 0 else gathered f tally (s + 1)) + if tally n % 2 = 1 then gathered f tally n else 0 := by
  induction n with
  --> h : ∀ s < 0, Step b f tally debt s
  --> ⊢ ∑ s ∈ range 0, worth (occ_data (f s)) = (∑ s ∈ range 0, …) + if tally 0 % 2 = 1 then gathered f tally 0 else 0
  | zero => simp [h0]
  | succ n ih =>
    --> ih : (∀ s < n, Step b f tally debt s) → ∑ s ∈ range n, worth (occ_data (f s)) = (∑ s ∈ range n, if tally (s + 1) % 2 = 1 then 0 else gathered f tally (s + 1)) + if tally n % 2 = 1 then gathered f tally n else 0
    --> h : ∀ s < n + 1, Step b f tally debt s
    --> ⊢ ∑ s ∈ range (n + 1), worth (occ_data (f s)) = (∑ s ∈ range (n + 1), …) + if tally (n + 1) % 2 = 1 then gathered f tally (n + 1) else 0
    obtain ⟨h, -, -, adds, same⟩ := Nat.forall_lt_succ_right.1 h
    --> h : ∀ m < n, Step b f tally debt m
    --> adds : tally (n + 1) / 2 + neg_part (occ_weight (occ_data (f n))) = (if tally n % 2 = 1 then tally n / 2 else 2305843009213693952) + pos_part (occ_weight (occ_data (f n)))
    --> same : tally n % 2 = 1 → time (occ_data (f (n - 1))) = time (occ_data (f n))
    --> owes✝ : debt n = (2305843009213693952 - tally (n + 1) / 2) * (1 - tally (n + 1) % 2)
    simp only [sum_range_succ, ih h, add_assoc, ite_add_ite, zero_add, add_zero, ite_self, add_right_inj]
    --> ⊢ (if tally n % 2 = 1 then gathered f tally n else 0) + worth (occ_data (f n)) = gathered f tally (n + 1)
    have adds := congrArg (Nat.cast (R := ℝ)) adds
    --> adds : ↑(tally (n + 1) / 2 + …) = ↑(… + …)
    simp only [gathered, worth, signed, Nat.add_sub_cancel]
    --> ⊢ (if tally n % 2 = 1 then (↑(tally n / 2) - 2305843009213693952) * time (occ_data (f (n - 1))) else 0) + (↑(pos_part (occ_weight (occ_data (f n)))) - ↑(neg_part (occ_weight (occ_data (f n))))) * time (occ_data (f n)) = (↑(tally (n + 1) / 2) - 2305843009213693952) * time (occ_data (f n))
    push_cast at adds
    --> adds : ↑(tally (n + 1) / 2) + ↑(neg_part (occ_weight (occ_data (f n)))) = (if tally n % 2 = 1 then ↑(tally n / 2) else 2305843009213693952) + ↑(pos_part (occ_weight (occ_data (f n))))
    split_ifs at adds ⊢ with e <;> [rw [same e]; skip] <;> linear_combination -time (occ_data (f n)) * adds

def credit (f tally : ℕ → ℕ) (s : ℕ) : ℝ :=
  if tally s % 2 = 0 then (tally s / 2 - 2305843009213693952 : ℕ) * time (occ_data (f (s - 1))) else 0

theorem credit_nonneg (s : ℕ) : 0 ≤ credit f tally s := ite_nonneg (mul_nonneg (Nat.cast_nonneg _) (F_nonneg ..)) le_rfl

theorem Step.credit_le (h : Step b f tally debt s) :
    credit f tally (s + 1) - debt s ≤ if tally (s + 1) % 2 = 1 then 0 else gathered f tally (s + 1) := by
  have key (a c : ℕ) {t : ℝ} (ht : t ≤ 1) : (a - c : ℕ) * t - (c - a : ℕ) ≤ (a - c) * t := by
    have : (a - c : ℕ) + c = ((c - a : ℕ) + a : ℝ) := by norm_cast; /-> ⊢ a - c + c = c - a + a -/ omega
    linear_combination t * this + ((c - a : ℕ) : ℝ) * ht
  obtain e | e := (tally (s + 1)).mod_two_eq_zero_or_one <;> rw [credit, h.owes, e]
  --> e : tally (s + 1) % 2 = 0
  --> ⊢ (if 0 = 0 then ↑(tally (s + 1) / 2 - 2305843009213693952) * time (occ_data (f (s + 1 - 1))) else 0) - ↑((2305843009213693952 - tally (s + 1) / 2) * (1 - 0)) ≤ if 0 = 1 then 0 else gathered f tally (s + 1)
  · rw [if_pos rfl, if_neg zero_ne_one, Nat.sub_zero, mul_one]
    --> ⊢ … - ↑… ≤ gathered f tally (s + 1)
    exact key _ 2305843009213693952 (F_le_one ..)
  --> e : tally (s + 1) % 2 = 1
  --> ⊢ (if 1 = 0 then ↑(tally (s + 1) / 2 - 2305843009213693952) * time (occ_data (f (s + 1 - 1))) else 0) - ↑((2305843009213693952 - tally (s + 1) / 2) * (1 - 1)) ≤ if 1 = 1 then 0 else gathered f tally (s + 1)
  · simp

def share (b : ℕ) : ℝ := ∑ o ∈ range occ_count with key_bucket (occ_key o) = b, (worth (occ_data o) + 2 ^ 71)

theorem le_share (h : ∀ o < occ_count, Sound (occ_data o)) (hs : ∀ s < n, Step b f tally debt s) (h0 : tally 0 % 2 = 0) (hn : tally n % 2 = 0) :
    ∑ s ∈ range n, credit f tally (s + 1) + (2 ^ 71 * n - (∑ s ∈ range n, debt s : ℕ)) ≤ share b := by
  grw [share, ← sum_le_sum_of_subset_of_nonneg (image_subset_iff.2 fun s hn => (hs s (mem_range.1 hn)).mem)
    fun o ho _ => neg_le_iff_add_nonneg.1 (h o (mem_range.1 (mem_filter.1 ho).1)).le_worth, sum_image (Step.injOn hs), sum_add_distrib,
    Step.sum h0 hs, hn, if_neg zero_ne_one, ← sum_le_sum fun s hn => (hs s (mem_range.1 hn)).credit_le]
  --> ⊢ … ≤ ∑ i ∈ range n, (credit f tally (i + 1) - ↑(debt i)) + 0 + ∑ x ∈ range n, 2 ^ 71
  simp only [sum_sub_distrib, sum_const, card_range, nsmul_eq_mul, Nat.cast_sum]
  --> ⊢ … + (2 ^ 71 * ↑n - ∑ x ∈ range n, ↑(debt x)) ≤ ∑ s ∈ range n, credit f tally (s + 1) - ∑ x ∈ range n, ↑(debt x) + 0 + ↑n * 2 ^ 71
  linarith

theorem sum_live (hx : ∀ s, 0 ≤ x s) (h : ∀ k < m, live (k + 1) < live k ∧ live k ≤ n) :
    ∀ a ≤ min (live m) n, ∑ s ∈ range a, x (s + 1) + ∑ k ∈ range m, x (live k) ≤ ∑ s ∈ range n, x (s + 1) := by
  have mono {a n} (h : a ≤ n) := sum_le_sum_of_subset_of_nonneg (range_mono h) fun s _ _ => hx (s + 1)
  --> mono : ∀ {a n : ℕ}, a ≤ n → ∑ i ∈ range a, x (i + 1) ≤ ∑ i ∈ range n, x (i + 1)
  induction m with intro a ha
  --> h : ∀ k < 0, live (k + 1) < live k ∧ live k ≤ n;  a : ℕ;  ha : a ≤ min (live 0) n
  --> ⊢ ∑ s ∈ range a, x (s + 1) + ∑ k ∈ range 0, x (live k) ≤ ∑ s ∈ range n, x (s + 1)
  | zero => simpa using mono (le_min_iff.1 ha).2
  | succ m ih =>
    --> ih : (∀ k < m, live (k + 1) < live k ∧ live k ≤ n) → ∀ a ≤ min (live m) n, ∑ s ∈ range a, x (s + 1) + ∑ k ∈ range m, x (live k) ≤ ∑ s ∈ range n, x (s + 1)
    --> h : ∀ k < m + 1, live (k + 1) < live k ∧ live k ≤ n;  a : ℕ;  ha : a ≤ min (live (m + 1)) n
    --> ⊢ ∑ s ∈ range a, x (s + 1) + ∑ k ∈ range (m + 1), x (live k) ≤ ∑ s ∈ range n, x (s + 1)
    obtain ⟨h, h1, h2⟩ := Nat.forall_lt_succ_right.1 h
    --> h : ∀ m_1 < m, live (m_1 + 1) < live m_1 ∧ live m_1 ≤ n;  h1 : live (m + 1) < live m;  h2 : live m ≤ n
    obtain ⟨c, e⟩ := Nat.exists_eq_add_one_of_ne_zero (Nat.ne_zero_of_lt h1)
    --> c : ℕ;  e : live m = c + 1
    grw [← ih h (c + 1) (by omega), mono (show a ≤ c by omega), sum_range_succ, sum_range_succ, e]
    --> ⊢ ∑ i ∈ range c, x (i + 1) + (∑ x_1 ∈ range m, x (live x_1) + x (c + 1)) ≤ ∑ x_1 ∈ range c, x (x_1 + 1) + x (c + 1) + ∑ k ∈ range m, x (live k)
    linarith

theorem sum_families (h0 : rank 0 = 0) (h : ∀ k < m, rank (k + 1) = 0 ∨ rank (k + 1) = rank k + 1) : ∑ k ∈ range m, x k =
    ∑ k ∈ range m, (if rank (k + 1) = 0 then ∑ i ∈ range (rank k + 1), x (k - i) else 0) + ∑ i ∈ range (rank m), x (m - (i + 1)) := by
  induction m with
  --> h : ∀ k < 0, rank (k + 1) = 0 ∨ rank (k + 1) = rank k + 1
  --> ⊢ ∑ k ∈ range 0, x k = (∑ k ∈ range 0, …) + ∑ i ∈ range (rank 0), x (0 - (i + 1))
  | zero => simp [h0]
  | succ m ih =>
    --> ih : (∀ k < m, rank (k + 1) = 0 ∨ rank (k + 1) = rank k + 1) → ∑ k ∈ range m, x k = (∑ k ∈ range m, if rank (k + 1) = 0 then ∑ i ∈ range (rank k + 1), x (k - i) else 0) + ∑ i ∈ range (rank m), x (m - (i + 1))
    --> h : ∀ k < m + 1, rank (k + 1) = 0 ∨ rank (k + 1) = rank k + 1
    --> ⊢ ∑ k ∈ range (m + 1), x k = (∑ k ∈ range (m + 1), …) + ∑ i ∈ range (rank (m + 1)), x (m + 1 - (i + 1))
    obtain ⟨h, e⟩ := Nat.forall_lt_succ_right.1 h
    --> h : ∀ m_1 < m, rank (m_1 + 1) = 0 ∨ rank (m_1 + 1) = rank m_1 + 1
    --> e : rank (m + 1) = 0 ∨ rank (m + 1) = rank m + 1
    simp only [sum_range_succ _ m, ih h]
    --> ⊢ (∑ k ∈ range m, …) + ∑ i ∈ range (rank m), x (m - (i + 1)) + x m = ((∑ k ∈ range m, if rank (k + 1) = 0 then ∑ i ∈ range (rank k + 1), x (k - i) else 0) + if rank (m + 1) = 0 then ∑ i ∈ range (rank m + 1), x (m - i) else 0) + …
    obtain e | e := e <;> simp [e, sum_range_succ', add_assoc]

def memberU (boards : ℕ → ℕ) (k : ℕ) : Set Pt := sites fun q => boards (8 * k + q)

def memberJ (boards : ℕ → ℕ) (k : ℕ) : Set Pt := sites fun q => boards (8 * k + (4 + q))

structure Fits (n : ℕ) (f tally live rank boards : ℕ → ℕ) (k : ℕ) : Prop where
  falls : live (k + 1) < live k ∧ live k ≤ n
  even : tally (live k) % 2 = 0
  small : ∀ q < 4, boards (8 * k + q) ≤ 2 ^ 64 - 1 ∧ boards (8 * k + (4 + q)) ≤ 2 ^ 64 - 1
  joins : rank (k + 1) = 0 ∨ rank (k + 1) = rank k + 1 ∧ memberU boards k = memberU boards (k + 1)
  words : ∃ h, ∀ q < 8, boards (8 * k + q) = framed (occ_data (f (live k - 1))) h q

theorem Fits.state (h : Fits n f tally live rank boards s) (hv : ∀ s < n, Sound (occ_data (f s))) : Valid (memberU boards s) (memberJ boards s) ∧
    credit f tally (live s) = (tally (live s) / 2 - 2305843009213693952 : ℕ) * F (memberU boards s) (memberJ boards s) := by
  obtain ⟨g, e⟩ := h.words
  --> g : ℕ;  e : ∀ q < 8, boards (8 * s + q) = framed (occ_data (f (live s - 1))) g q
  have eU q (hq : q < 4) := e q (by omega)
  --> eU : ∀ q < 4, boards (8 * s + q) = framed (occ_data (f (live s - 1))) g q
  have eJ q (hq : q < 4) := e (4 + q) (by omega)
  --> eJ : ∀ q < 4, boards (8 * s + (4 + q)) = framed (occ_data (f (live s - 1))) g (4 + q)
  obtain ⟨hU, hJ⟩ := mem_framed fun q hq => eU q hq ▸ eJ q hq ▸ h.small q hq
  --> hU : ∀ (z : Pt), z ∈ sites (framed (occ_data (f (live s - 1))) g) ↔ motion g z ∈ stateU (occ_data (f (live s - 1)))
  --> hJ : ∀ (z : Pt), (z ∈ sites fun k => framed (occ_data (f (live s - 1))) g (4 + k)) ↔ motion g z ∈ stateJ (occ_data (f (live s - 1)))
  rw [memberU, memberJ, sites_congr eU, sites_congr eJ, (rigid_motion g).valid_iff hU hJ, (rigid_motion g).F_eq hU hJ]
  --> ⊢ Valid (stateU (occ_data (f (live s - 1)))) (stateJ (occ_data (f (live s - 1)))) ∧ credit f tally (live s) = … * F (stateU (occ_data (f (live s - 1)))) (stateJ (occ_data (f (live s - 1))))
  exact ⟨(hv _ (by have := h.falls; omega)).valid, if_pos h.even⟩

theorem Fits.same (h0 : rank 0 = 0) (h : ∀ k < m, Fits n f tally live rank boards k) (hs : s < rank m + 1) :
    memberU boards (m - s) = memberU boards m := by
  induction m generalizing s with
  --> h : ∀ k < 0, Fits n f tally live rank boards k;  hs : s < rank 0 + 1
  --> ⊢ memberU boards (0 - s) = memberU boards 0
  | zero => simp
  | succ m ih =>
    --> ih : ∀ {s : ℕ}, (∀ k < m, Fits n f tally live rank boards k) → s < rank m + 1 → memberU boards (m - s) = memberU boards m
    --> h : ∀ k < m + 1, Fits n f tally live rank boards k;  hs : s < rank (m + 1) + 1
    --> ⊢ memberU boards (m + 1 - s) = memberU boards (m + 1)
    obtain ⟨h, e⟩ := Nat.forall_lt_succ_right.1 h
    --> h : ∀ m_1 < m, Fits n f tally live rank boards m_1;  e : Fits n f tally live rank boards m
    obtain _ | s := s
    --> hs : 0 < rank (m + 1) + 1  ⊢ memberU boards (m + 1 - 0) = memberU boards (m + 1)
    · rfl
    --> hs : s + 1 < rank (m + 1) + 1  ⊢ memberU boards (m + 1 - (s + 1)) = memberU boards (m + 1)
    obtain e | e := e.joins
    --> e : rank (m + 1) = 0
    · omega
    --> e : rank (m + 1) = rank m + 1 ∧ memberU boards m = memberU boards (m + 1)
    · rw [Nat.add_sub_add_right, ih h (by omega), e.2]

def Bets (R : ℕ) (tally live rank boards : ℕ → ℕ) (family : ℕ → Chance.Draw → ℕ) : Prop :=
  ∀ k, (∀ q < 4, boards (8 * k + q) ≤ 2 ^ 64 - 1) → (∀ i < rank k + 1, Valid (memberU boards k) (memberJ boards (k - i))) → Bet (R *
    ∑ i ∈ range (rank k + 1), (tally (live (k - i)) / 2 - 2305843009213693952 : ℕ) * F (memberU boards k) (memberJ boards (k - i))) (family k)

theorem Bets.bet {family} (hb : Bets R tally live rank boards family) (hv : ∀ s < n, Sound (occ_data (f s))) (h0 : rank 0 = 0)
    (h : ∀ k < m, Fits n f tally live rank boards k) (k) (hk : k ∈ range m) :
    Bet (R * if rank (k + 1) = 0 then ∑ i ∈ range (rank k + 1), credit f tally (live (k - i)) else 0)
      fun d => if rank (k + 1) = 0 then family k d else 4611686018427387904 := by
  rw [mem_range] at hk
  --> hk : k < m
  split_ifs; swap
  --> h✝ : ¬rank (k + 1) = 0  ⊢ Bet (↑R * 0) fun d => 4611686018427387904
  · exact .none (by simp)
  --> h✝ : rank (k + 1) = 0
  --> ⊢ Bet (↑R * ∑ i ∈ range (rank k + 1), credit f tally (live (k - i))) fun d => family k d
  have key i (hi : i < rank k + 1) := Fits.same h0 (fun _ e => h _ (e.trans hk)) hi ▸ (h (k - i) (by omega)).state hv
  --> key : ∀ i < rank k + 1, Valid (memberU boards k) (memberJ boards (k - i)) ∧ credit f tally (live (k - i)) = ↑(tally (live (k - i)) / 2 - 2305843009213693952) * F (memberU boards k) (memberJ boards (k - i))
  rw [sum_congr rfl fun i hi => (key i (mem_range.1 hi)).2]
  --> ⊢ Bet (↑R * ∑ i ∈ range (rank k + 1), ↑(tally (live (k - i)) / 2 - 2305843009213693952) * F (memberU boards k) (memberJ boards (k - i))) fun d => family k d
  exact hb k (fun q hq => ((h k hk).small q hq).1) fun i hi => (key i hi).1

theorem Fits.sum (h0 : rank 0 = 0) (h : ∀ k < m, Fits n f tally live rank boards k) :
    ∑ k ∈ range m, (if rank (k + 1) = 0 then ∑ i ∈ range (rank k + 1), credit f tally (live (k - i)) else 0) ≤
      ∑ s ∈ range n, credit f tally (s + 1) := by
  grw [← sum_live credit_nonneg (fun k hk => (h k hk).falls) 0 (by simp), sum_range_zero, zero_add,
    sum_families (x := fun k => credit f tally (live k)) h0 fun k hk => (h k hk).joins.imp_right And.left]
  --> ⊢ … ≤ (∑ k ∈ range m, if rank (k + 1) = 0 then ∑ i ∈ range (rank k + 1), credit f tally (live (k - i)) else 0) + ∑ i ∈ range (rank m), credit f tally (live (m - (i + 1)))
  exact le_add_of_nonneg_right (sum_nonneg fun _ _ => credit_nonneg _)

theorem est_bucket (hl : LeafOK) (h : ∀ o < occ_count, Sound (occ_data o)) (b : ℕ) : Est (LAM boost) (bucket b boost) (share b) := by
  show flip (Est (LAM boost)) _ (bucket b boost)
  --> ⊢ flip (Est (LAM boost)) (share b) (bucket b boost)
  delta bucket
  local_spec key : (· = fun i => occ_key (occurrence i)); /-> m5 : ℕ → ℕ → ℕ;  n : ℕ;  occurrence : ℕ → ℕ  ⊢ (long) -/ rfl
  --> m5 : ℕ → ℕ → ℕ;  n : ℕ;  occurrence key : ℕ → ℕ;  key' : key = fun i => occ_key (occurrence i)
  --> ⊢ (long)
  local_spec desc : (· = fun i => occ_data (occurrence i)); /-> k26 : ℕ;  ranked : ℕ → ℕ  ⊢ (long) -/ rfl
  --> k26 : ℕ;  ranked desc : ℕ → ℕ;  desc' : desc = fun i => occ_data (occurrence i)  ⊢ (long)
  local_spec load : (· = fun s => occ_weight (desc s)); rfl
  --> load : ℕ → ℕ;  load' : load = fun s => occ_weight (desc s)  ⊢ (long)
  local_spec debt : fun debt => ∀ s, debt s ≤ 2 ^ 64 - 1 → Step b (fun s => occurrence (ranked s)) tally debt s
  --> tally prefetch : ℕ → ℕ;  alive : ℕ;  live frame : ℕ → ℕ;  cF e36 f36 : ℕ  ⊢ (long)
  · subst key' load' desc'
    intro s e
    --> s : ℕ  ⊢ (long)
    obtain ⟨⟨h1, h2, h3, h4, h5⟩, e⟩ := of_bounded e
    exact ⟨mem_filter.2 ⟨mem_range.2 h1, h2⟩, h3, h4, fun e => of_same_state (h5.neg_resolve_left e), e⟩
  --> tally prefetch : ℕ → ℕ;  alive : ℕ;  live frame : ℕ → ℕ;  cF e36 f36 : ℕ;  debt : ℕ → ℕ
  --> debt' : ∀ (s : ℕ), debt s ≤ 2 ^ 64 - 1 → Step b (fun s => occurrence (ranked s)) tally debt s
  --> ⊢ (long)
  local_spec board_word : (· = fun i => framed (desc (ranked (live (i / 8) - 1))) (frame (i / 8)) (i % 8)); rfl
  --> board_word : ℕ → ℕ
  --> board_word' : board_word = fun i => framed (desc (ranked (live (i / 8) - 1))) (frame (i / 8)) (i % 8)
  --> ⊢ (long)
  local_spec boards : fun boards => ∀ k, ∀ q < 8, boards (8 * k + q) = framed (occ_data (occurrence (ranked (live k - 1)))) (frame k) q
  --> ⊢ ∀ (k q : ℕ), q < 8 → (fun i => board_word i) (8 * k + q) = framed (occ_data (occurrence (ranked (live k - 1)))) (frame k) q
  · intro k q hq
    --> k q : ℕ;  hq : q < 8
    simp only [board_word', desc', show (8 * k + q) / 8 = k ∧ (8 * k + q) % 8 = q by clear * - hq; omega]
  --> boards : ℕ → ℕ
  --> boards' : ∀ (k q : ℕ), q < 8 → boards (8 * k + q) = framed (occ_data (occurrence (ranked (live k - 1)))) (frame k) q
  --> ⊢ (long)
  local_spec same_U : fun same => ∀ k, same (k + 1) = 1 → memberU boards k = memberU boards (k + 1)
  · exact fun k e => sites_congr (of_four (of_flag e))
  --> same_U : ℕ → ℕ;  same_U' : ∀ (k : ℕ), same_U (k + 1) = 1 → memberU boards k = memberU boards (k + 1)
  --> ⊢ (long)
  local_spec fits : fun fits => ∀ k, fits k = 1 → Fits n (fun s => occurrence (ranked s)) tally live rank boards k
  --> rank : ℕ → ℕ;  tiles : ℕ → ℕ → ℕ  ⊢ (long)
  · intro k e
    --> k : ℕ  ⊢ Fits n (fun s => occurrence (ranked s)) tally live rank boards k
    obtain ⟨h1, h2, h3, h4, h5⟩ := of_flag e
    --> h1 : live (k + 1) < live k;  h2 : live k ≤ n;  h3 : tally (live k) % 2 = 0
    --> h5 : rank (k + 1) = 0 ∨ rank (k + 1) = rank k + 1 ∧ same_U (k + 1) = 1
    exact ⟨⟨h1, h2⟩, h3, of_four h4, h5.imp_right (.imp_right (same_U' k)), _, boards' k⟩
  --> rank : ℕ → ℕ;  tiles : ℕ → ℕ → ℕ;  fits : ℕ → ℕ
  --> fits' : ∀ (k : ℕ), fits k = 1 → Fits n (fun s => occurrence (ranked s)) tally live rank boards k
  --> ⊢ (long)
  local_spec family : Bets (RATE * boost) tally live rank boards
  · exact fun k => hl.bet _
  --> family : ℕ → Chance.Draw → ℕ;  family' : Bets (RATE * boost) tally live rank boards family  ⊢ (long)
  local_spec debts : fun x => x = ∑ s ∈ range n, debt s; /-> ⊢ ∑ s ∈ range n, debt s = ∑ s ∈ range n, debt s -/ rfl
  --> debts : ℕ;  debts' : debts = ∑ s ∈ range n, debt s  ⊢ (long)
  subst debts'
  refine .ite (fun ⟨e, h0, hn, r0, hf⟩ => ?_) fun _ => .of_le lam_nonneg fun _ => ?_
  --> x✝ : ∑ s ∈ range n, debt s ≤ 18446744073709551615 ∧ tally 0 % 2 = 0 ∧ tally n % 2 = 0 ∧ rank 0 = 0 ∧ ∀ k < alive, fits k = 1
  --> e : ∑ s ∈ range n, debt s ≤ 18446744073709551615;  h0 : tally 0 % 2 = 0;  hn : tally n % 2 = 0
  --> r0 : rank 0 = 0;  hf : ∀ k < alive, fits k = 1
  --> ⊢ Est (LAM boost) (fun d => (4611686018427387904 * ↑alive - (4294967296 * ↑(∑ k ∈ range alive, (fun k => if rank (k + 1) = 0 then family k (Chance.part d k) else 4611686018427387904) k / 4294967296) + ↑(∑ k ∈ range alive, (fun k => if rank (k + 1) = 0 then family k (Chance.part d k) else 4611686018427387904) k % 4294967296))) / ↑(16 * (RATE * boost)) + (2 ^ 71 * ↑n - ↑(∑ s ∈ range n, debt s))) (share b)
  · have hs s (hs : s < n) := debt' s ((single_le_sum (fun _ _ => Nat.zero_le _) (mem_range.2 hs)).trans e)
    --> hs : ∀ s < n, Step b (fun s => occurrence (ranked s)) tally debt s
    have hf k hk := fits' k (hf k hk)
    --> hf : ∀ k < alive, Fits n (fun s => occurrence (ranked s)) tally live rank boards k
    exact ((Bet.total _ (family'.bet (fun s e => h _ (mem_range.1 (mem_filter.1 (hs s e).mem).1)) r0 hf)).add_const _).mono lam_nonneg
      (fun _ => le_rfl) ((add_le_add_left (Fits.sum r0 hf) _).trans (le_share h hs h0 hn))
  --> x✝¹ : ¬(∑ s ∈ range n, debt s ≤ 18446744073709551615 ∧ tally 0 % 2 = 0 ∧ tally n % 2 = 0 ∧ rank 0 = 0 ∧ ∀ k < alive, fits k = 1)
  --> x✝ : Chance.Draw  ⊢ 0 ≤ share b
  · simpa using le_share (n := 0) (f := 0) (tally := 0) (debt := 0) h nofun rfl rfl

theorem Checked.est (h : Checked) (hl : LeafOK) : Est (LAM boost) (estimate boost) (signed (eq_lambda 0) * rho) := by
  refine (((Est.sum (s := range bucket_count) _ fun b _ => est_bucket hl (fun o => h.run.sound o o.zero_le) b).add_const
    (-(2 ^ 71 * occ_count))).add_const _).mono lam_nonneg (fun _ => add_le_add_left (sub_eq_add_neg ..).le _) ?_
  --> ⊢ ∑ i ∈ range bucket_count, share i + -(2 ^ 71 * ↑occ_count) + (↑(∑ e ∈ range eq_count, neg_part (eq_constant e)) - ↑(∑ e ∈ range eq_count, pos_part (eq_constant e))) ≤ signed (eq_lambda 0) * rho
  unfold share
  --> ⊢ ∑ i ∈ range bucket_count, ∑ o ∈ range occ_count with key_bucket (occ_key o) = i, (worth (occ_data o) + 2 ^ 71) + -(2 ^ 71 * ↑occ_count) + … ≤ signed (eq_lambda 0) * rho
  grw [sum_fiberwise_le_sum_of_sum_fiber_nonneg fun _ _ => sum_nonneg fun o ho =>
    neg_le_iff_add_nonneg.1 (h.run.sound o o.zero_le (mem_range.1 (mem_filter.1 ho).1)).le_worth]
  --> ⊢ ∑ x ∈ range occ_count, (worth (occ_data x) + 2 ^ 71) + -(2 ^ 71 * ↑occ_count) + … ≤ signed (eq_lambda 0) * rho
  rw [sum_add_distrib, sum_const, card_range, range_eq_Ico occ_count, h.run.total]
  --> ⊢ signed (eq_lambda 0) * rho + ∑ e ∈ range eq_count, signed (eq_constant e) + occ_count • 2 ^ 71 + -(2 ^ 71 * ↑occ_count) + … ≤ signed (eq_lambda 0) * rho
  simp only [signed, sum_sub_distrib, Nat.cast_sum, nsmul_eq_mul]
  --> ⊢ (↑(pos_part (eq_lambda 0)) - ↑(neg_part (eq_lambda 0))) * rho + (∑ x ∈ range eq_count, ↑(pos_part (eq_constant x)) - ∑ x ∈ range eq_count, ↑(neg_part (eq_constant x))) + ↑occ_count * 2 ^ 71 + -(2 ^ 71 * ↑occ_count) + (∑ x ∈ range eq_count, ↑(neg_part (eq_constant x)) - ∑ x ∈ range eq_count, ↑(pos_part (eq_constant x))) ≤ (↑(pos_part (eq_lambda 0)) - ↑(neg_part (eq_lambda 0))) * rho
  linarith

theorem Checked.le (h : Checked) (hl : LeafOK) {b : ℝ} (hp : 1 / 10 ^ 9 < Chance.law.real {d | passes b d = 1 ∧ True}) :
    4398046511104 * b ≤ signed (eq_lambda 0) * rho := by
  by_contra! e
  --> e : signed (eq_lambda 0) * rho < 4398046511104 * b  ⊢ False
  refine hp.not_ge <| le_of_tries (evidence b) (fun boost => (h.est (boost := boost) hl).le_one lam_nonneg e.le) reserve (by decide) fun d hd => ?_
  --> d : Chance.Draw;  hd : d ∈ {d | passes b d = 1 ∧ True}  ⊢ (long)
  exact (((Ne.ite_eq_left_iff one_ne_zero).1 hd.1).imp_right (Ne.ite_eq_left_iff one_ne_zero).1 :)

theorem lower (h : Checked) (hl : LeafOK) (e : eq_lambda 0 = 35184372088832) {b : ℝ}
    (hp : 1 / 10 ^ 9 < Chance.law.real {d | passes b d = 1 ∧ True}) : Lower b := by
  have := h.le hl hp
  --> this : 4398046511104 * b ≤ signed (eq_lambda 0) * rho
  norm_num [e, signed_eq] at this
  --> this : 4398046511104 * b ≤ 17592186044416 * rho
  exact lower_of_rho (by linarith)

theorem upper (h : Checked) (hl : LeafOK) (e : eq_lambda 0 = 35184372088833) {b : ℝ}
    (hp : 1 / 10 ^ 9 < Chance.law.real {d | passes (-b) d = 1 ∧ True}) : Upper b := by
  have := h.le hl hp
  --> this : 4398046511104 * -b ≤ signed (eq_lambda 0) * rho
  norm_num [e, signed_eq] at this
  --> this : 17592186044416 * rho ≤ 4398046511104 * b
  exact upper_of_rho (by linarith)

end

end Engine

end

section -- Walk3.Board




/-! The set `U` is the leaf's board and a list of moves. It is read through a 5 by 5 window. -/

namespace Walk

open Finset Engine Numerics RSA

theorem of_flag {p : Prop} {_ : Decidable p} (h : (if p then 1 else 0) = 1) : p := by simpa using h

theorem entry_ok (ok : walk_ok = 1) {e b : ℕ} (h : e < 4096 ∧ b < 41) : walk_entry_ok e b = 1 := by
  simpa only [(Nat.div_mod_unique (d := b) (by decide)).2 ⟨rfl, h.1⟩] using (of_flag (walk_ok.eq_def.symm.trans ok)).2 (e + 4096 * b) (by omega)

set_option linter.defProp false in
def facts (ok : walk_ok = 1) (e b : ℕ) (h : e < 4096 ∧ b < 41) := of_flag ((walk_entry_ok.eq_def e b).symm.trans (entry_ok ok h))

theorem bit_one {x i : ℕ} : bit x i = 1 ↔ x.testBit i := by simp only [bits]

theorem two64_small {k : ℕ} (h : k < 64) : two64 k = 2 ^ k := by rw [two64_eq, Nat.mod_eq_of_lt h]

def pt (z : ℕ) : Pt := (z % 64 - 24, z / 64 - 24)

theorem pt_injective : pt.Injective := fun a b h => by simp only [pt, Prod.ext_iff] at h; /-> h : ↑a % 64 - 24 = ↑b % 64 - 24 ∧ ↑a / 64 - 24 = ↑b / 64 - 24  ⊢ a = b -/ omega

/-- Bit `b` of the window at `y`. -/
def spot (y b : ℕ) : Pt := (y % 64 + b % 9 - 26, y / 64 + b / 9 - 26)

theorem spot_injective (y : ℕ) : (spot y).Injective := fun a b h => by
  --> ⊢ a = b
  simp only [spot, Prod.ext_iff, sub_left_inj, add_right_inj] at h
  --> h : ↑a % 9 = ↑b % 9 ∧ ↑a / 9 = ↑b / 9
  exact Nat.ext_div_mod (n := 9) (Int.ofNat_inj.1 h.2) (Int.ofNat_inj.1 h.1)

def Inside (y : ℕ) : Prop := 4 ≤ y % 64 ∧ y % 64 < 60 ∧ 256 ≤ y ∧ y < 3840

def Sees (U : Set Pt) (y win : ℕ) : Prop := ∀ b, b < 41 ∧ b % 9 < 5 → (win.testBit b ↔ spot y b ∈ U)

variable {U : Set Pt} {u0 u1 u2 u3 x y z b s code win : ℕ} {S : List ℕ} {base : ℕ → ℕ}

theorem mem_board {p : Pt} : p ∈ board u0 u1 u2 u3 ↔ (0 ≤ p.1 ∧ p.1 < 16 ∧ 0 ≤ p.2 ∧ p.2 < 16) ∧
    (walk_word u0 u1 u2 u3 (p.2.toNat / 4)).testBit (p.1.toNat + 16 * (p.2.toNat % 4)) := by
  have e : ∀ k, [u0, u1, u2, u3].getD k 0 = if k < 4 then walk_word u0 u1 u2 u3 k else 0
    | 0 | 1 | 2 | 3 | _ + 4 => rfl
  --> e : ∀ (k : ℕ), [u0, u1, u2, u3].getD k 0 = if k < 4 then walk_word u0 u1 u2 u3 k else 0
  simp only [board, ofRows, Set.mem_ofPred, Nat.testBit_mod_two_pow, Nat.testBit_div_two_pow, e, Bool.and_eq_true, decide_eq_true_eq, ← and_assoc]
  --> ⊢ ((0 ≤ p.1 ∧ 0 ≤ p.2) ∧ p.1.toNat < 16) ∧ (if p.2.toNat / 4 < 4 then walk_word u0 u1 u2 u3 (p.2.toNat / 4) else 0).testBit (p.1.toNat + 16 * (p.2.toNat % 4)) = true ↔ (((0 ≤ p.1 ∧ p.1 < 16) ∧ 0 ≤ p.2) ∧ p.2 < 16) ∧ …
  split_ifs
  --> h✝ : p.2.toNat / 4 < 4
  --> ⊢ … ∧ … ↔ (((0 ≤ p.1 ∧ p.1 < 16) ∧ 0 ≤ p.2) ∧ p.2 < 16) ∧ (walk_word u0 u1 u2 u3 (p.2.toNat / 4)).testBit (p.1.toNat + 16 * (p.2.toNat % 4)) = true
  · exact and_congr_left fun _ => by omega
  --> h✝ : ¬p.2.toNat / 4 < 4  ⊢ … ∧ Nat.testBit 0 (p.1.toNat + 16 * (p.2.toNat % 4)) = true ↔ …
  · exact iff_of_false (by simp) (by omega)

def Row (U : Set Pt) (y w : ℕ) : Prop := ∀ i : ℕ, i < 16 → (w.testBit i ↔ ((i, y - 24) : Pt) ∈ U)

def word (u0 u1 u2 u3 q : ℕ) : ℕ :=
  (u0 * if q = 6 then 1 else 0) ^^^ ((u1 * if q = 7 then 1 else 0) ^^^ ((u2 * if q = 8 then 1 else 0) ^^^ u3 * if q = 9 then 1 else 0))

theorem word_eq : ∀ q, word u0 u1 u2 u3 q = if 6 ≤ q ∧ q < 10 then walk_word u0 u1 u2 u3 (q - 6) else 0
  | 0 | 1 | 2 | 3 | 4 | 5 | 6 | 7 | 8 | 9 | _ + 10 => by simp [word, walk_word]

theorem word_row (q : ℕ) {t : ℕ} (h : t < 4) : Row (board u0 u1 u2 u3) (4 * q + t) (word u0 u1 u2 u3 q / 2 ^ (t * 16)) := by
  intro i hi
  --> i : ℕ;  hi : i < 16
  --> ⊢ (word u0 u1 u2 u3 q / 2 ^ (t * 16)).testBit i = true ↔ (↑i, ↑(4 * q + t) - 24) ∈ board u0 u1 u2 u3
  rw [mem_board, word_eq, Nat.testBit_div_two_pow]
  --> ⊢ (if 6 ≤ q ∧ q < 10 then walk_word u0 u1 u2 u3 (q - 6) else 0).testBit (i + t * 16) = true ↔ (0 ≤ (↑i, ↑(4 * q + t) - 24).1 ∧ (↑i, ↑(4 * q + t) - 24).1 < 16 ∧ 0 ≤ (↑i, ↑(4 * q + t) - 24).2 ∧ (↑i, ↑(4 * q + t) - 24).2 < 16) ∧ (walk_word u0 u1 u2 u3 ((↑i, ↑(4 * q + t) - 24).2.toNat / 4)).testBit ((↑i, ↑(4 * q + t) - 24).1.toNat + 16 * ((↑i, ↑(4 * q + t) - 24).2.toNat % 4)) = true
  split_ifs
  --> h✝ : 6 ≤ q ∧ q < 10  ⊢ (walk_word u0 u1 u2 u3 (q - 6)).testBit (i + t * 16) = true ↔ …
  · obtain ⟨h1, h2⟩ := (Nat.div_mod_unique (a := ((4 * q + t : ℕ) - 24 : ℤ).toNat) (d := q - 6) four_pos).2 ⟨by omega, h⟩
    --> h1 : (↑(4 * q + t) - 24).toNat / 4 = q - 6;  h2 : (↑(4 * q + t) - 24).toNat % 4 = t
    rw [h1, h2, mul_comm t]
    --> ⊢ … (i + 16 * t) = true ↔ … ∧ (walk_word u0 u1 u2 u3 (q - 6)).testBit ((↑i, ↑(4 * q + t) - 24).1.toNat + 16 * t) = true
    clear h1 h2
    exact (and_iff_right (by omega)).symm
  --> h✝ : ¬(6 ≤ q ∧ q < 10)  ⊢ Nat.testBit 0 (i + t * 16) = true ↔ …
  · exact iff_of_false (by simp) (by omega)

theorem funnel {a b q r k : ℕ} (ha : ∀ {t}, t < 4 → Row U (4 * q + t) (a / 2 ^ (t * 16))) (hb : ∀ {t}, t < 4 → Row U (4 * (q + 1) + t) (b / 2 ^ (t * 16)))
    (hr : r < 4) (hk : k < 4 := by decide) : Row U (4 * q + r + k) ((a % 2 ^ 64 / 2 ^ (r * 16) ^^^ b % 2 ^ (r * 16) * two64 (64 - r * 16)) / 2 ^ (k * 16)) := by
  intro i hi
  --> i : ℕ;  hi : i < 16  ⊢ ….testBit i = true ↔ (↑i, ↑(4 * q + r + k) - 24) ∈ U
  have e : b % 2 ^ (r * 16) * two64 (64 - r * 16) = b % 2 ^ (r * 16) * 2 ^ (64 - r * 16) := by
    interval_cases r
    --> hr : 0 < 4  ⊢ b % 2 ^ (0 * 16) * two64 (64 - 0 * 16) = b % 2 ^ (0 * 16) * 2 ^ (64 - 0 * 16)
    exacts [by simp [Nat.mod_one], rfl, rfl, rfl]
  simp only [e, Nat.testBit_div_two_pow, Nat.testBit_xor, Nat.testBit_mul_two_pow, Nat.testBit_mod_two_pow]
  --> ⊢ (decide (i + k * 16 + r * 16 < 64) && a.testBit (i + k * 16 + r * 16) ^^ decide (64 - r * 16 ≤ i + k * 16) && (decide (i + k * 16 - (64 - r * 16) < r * 16) && b.testBit (i + k * 16 - (64 - r * 16)))) = true ↔ (↑i, ↑(4 * q + r + k) - 24) ∈ U
  clear e
  obtain h | h := lt_or_ge (r + k) 4
  --> h : r + k < 4
  · rw [decide_eq_true (by omega), decide_eq_false (by omega), add_assoc _ r, ← ha h i hi]
    --> ⊢ (true && a.testBit (i + k * 16 + r * 16) ^^ false && …) = true ↔ (a / 2 ^ ((r + k) * 16)).testBit i = true
    simp [Nat.testBit_div_two_pow, add_mul, add_assoc, add_comm r]
  --> h : 4 ≤ r + k
  · obtain ⟨t, e⟩ := Nat.le.dest h
    --> t : ℕ;  e : 4 + t = r + k
    rw [decide_eq_false (by omega), decide_eq_true (by omega), decide_eq_true (by omega), show 4 * q + r + k = 4 * (q + 1) + t by omega,
      ← hb (by omega) i hi, Nat.sub_eq_of_eq_add (c := i + t * 16) (by omega)]
    --> ⊢ (false && a.testBit (i + k * 16 + r * 16) ^^ true && (true && b.testBit (i + t * 16))) = true ↔ (b / 2 ^ (t * 16)).testBit i = true
    simp [Nat.testBit_div_two_pow]

theorem Row.bit {w : ℕ} (h : Row (board u0 u1 u2 u3) y w) (hx : x < 64) (hb : b < 5) :
    (w % 2 ^ 16 * (two64 (103 - x) % 1048576) / 2 ^ 15).testBit b ↔ ((x + b - 24, y - 24) : Pt) ∈ board u0 u1 u2 u3 := by
  have e : (w % 2 ^ 16 * (two64 (103 - x) % 1048576) / 2 ^ 15).testBit b ↔ (24 ≤ x + b ∧ x + b < 40) ∧ w.testBit (b + 15 - (39 - x)) := by
    rw [two64_eq, (by decide +kernel : ∀ x < 64, 2 ^ ((103 - x) % 64) % 1048576 = if 20 ≤ x ∧ x < 40 then 2 ^ (39 - x) else 0) x hx]
    --> ⊢ ((w % 2 ^ 16 * if 20 ≤ x ∧ x < 40 then 2 ^ (39 - x) else 0) / 2 ^ 15).testBit b = true ↔ …
    split_ifs
    --> h✝ : 20 ≤ x ∧ x < 40  ⊢ (w % 2 ^ 16 * 2 ^ (39 - x) / 2 ^ 15).testBit b = true ↔ …
    · simp only [Nat.testBit_mul_two_pow, Nat.testBit_mod_two_pow, Nat.testBit_div_two_pow, Bool.and_eq_true, decide_eq_true_eq, ← and_assoc]
      --> ⊢ (39 - x ≤ b + 15 ∧ b + 15 - (39 - x) < 16) ∧ … ↔ (24 ≤ x + b ∧ x + b < 40) ∧ w.testBit (b + 15 - (39 - x)) = true
      exact and_congr_left' (by omega)
    --> h✝ : ¬(20 ≤ x ∧ x < 40)
    --> ⊢ (w % 2 ^ 16 * 0 / 2 ^ 15).testBit b = true ↔ (24 ≤ x + b ∧ x + b < 40) ∧ w.testBit (b + 15 - (39 - x)) = true
    · exact iff_of_false (by simp) (by omega)
  by_cases c : 24 ≤ x + b ∧ x + b < 40
  --> c : 24 ≤ x + b ∧ x + b < 40
  · rw [e, and_iff_right c, h _ (by omega), show (b + 15 - (39 - x) : ℕ) = (x + b - 24 : ℤ) by omega]
  --> c : ¬(24 ≤ x + b ∧ x + b < 40)
  · exact iff_of_false (fun h => c (e.1 h).1) fun h => by have := (mem_board.1 h).1; /-> h : (↑x + ↑b - 24, ↑y - 24) ∈ board u0 u1 u2 u3;  this : 0 ≤ (↑x + ↑b - 24, ↑y - 24).1 ∧ (↑x + ↑b - 24, ↑y - 24).1 < 16 ∧ 0 ≤ (↑x + ↑b - 24, ↑y - 24).2 ∧ (↑x + ↑b - 24, ↑y - 24).2 < 16  ⊢ False -/ omega

theorem board_card : (board u0 u1 u2 u3).ncard ≤ pop u0 + pop u1 + pop u2 + pop u3 := by
  refine (Set.ncard_le_ncard_of_injOn (t := ((range 4).sigma fun k => {i ∈ range 64 | (walk_word u0 u1 u2 u3 k).testBit i} : Finset _))
    (fun p : Pt => (⟨p.2.toNat / 4, p.1.toNat + 16 * (p.2.toNat % 4)⟩ : (_ : ℕ) × ℕ)) (fun p hp => ?_) (fun p hp q hq e => ?_)).trans_eq ?_
  --> p : Pt;  hp : p ∈ board u0 u1 u2 u3
  --> ⊢ ⟨p.2.toNat / 4, p.1.toNat + 16 * (p.2.toNat % 4)⟩ ∈ ↑((range 4).sigma fun k => {i ∈ range 64 | (walk_word u0 u1 u2 u3 k).testBit i = true})
  · rw [mem_board] at hp
    --> hp : (0 ≤ p.1 ∧ p.1 < 16 ∧ 0 ≤ p.2 ∧ p.2 < 16) ∧ (walk_word u0 u1 u2 u3 (p.2.toNat / 4)).testBit (p.1.toNat + 16 * (p.2.toNat % 4)) = true
    simp only [mem_coe, mem_sigma, mem_range, mem_filter, hp.2, and_true]
    --> ⊢ p.2.toNat / 4 < 4 ∧ p.1.toNat + 16 * (p.2.toNat % 4) < 64
    omega
  --> p : Pt;  hp : p ∈ board u0 u1 u2 u3;  q : Pt;  hq : q ∈ board u0 u1 u2 u3
  --> e : (fun p => ⟨p.2.toNat / 4, p.1.toNat + 16 * (p.2.toNat % 4)⟩) p = (fun p => ⟨p.2.toNat / 4, p.1.toNat + 16 * (p.2.toNat % 4)⟩) q
  --> ⊢ p = q
  · simp only [mem_board, Sigma.ext_iff, heq_eq_eq, Prod.ext_iff] at *
    --> hp : (0 ≤ p.1 ∧ p.1 < 16 ∧ 0 ≤ p.2 ∧ p.2 < 16) ∧ (walk_word u0 u1 u2 u3 (p.2.toNat / 4)).testBit (p.1.toNat + 16 * (p.2.toNat % 4)) = true
    --> hq : (0 ≤ q.1 ∧ q.1 < 16 ∧ 0 ≤ q.2 ∧ q.2 < 16) ∧ (walk_word u0 u1 u2 u3 (q.2.toNat / 4)).testBit (q.1.toNat + 16 * (q.2.toNat % 4)) = true
    --> e : p.2.toNat / 4 = q.2.toNat / 4 ∧ p.1.toNat + 16 * (p.2.toNat % 4) = q.1.toNat + 16 * (q.2.toNat % 4)
    --> ⊢ p.1 = q.1 ∧ p.2 = q.2
    omega
  --> ⊢ (↑((range 4).sigma fun k => {i ∈ range 64 | (walk_word u0 u1 u2 u3 k).testBit i = true})).ncard = pop u0 + pop u1 + pop u2 + pop u3
  · simp only [Set.ncard_coe_finset, card_sigma, ← pop_eq, sum_range_succ, sum_range_zero, zero_add]
    --> ⊢ pop (walk_word u0 u1 u2 u3 0) + pop (walk_word u0 u1 u2 u3 1) + pop (walk_word u0 u1 u2 u3 2) + pop (walk_word u0 u1 u2 u3 3) = pop u0 + pop u1 + pop u2 + pop u3
    rfl

theorem sees_base (hy : Inside y) : Sees (board u0 u1 u2 u3) y (walk_base u0 u1 u2 u3 y) := by
  intro b hb
  --> b : ℕ;  hb : b < 41 ∧ b % 9 < 5
  --> ⊢ (walk_base u0 u1 u2 u3 y).testBit b = true ↔ spot y b ∈ board u0 u1 u2 u3
  unfold Inside at hy
  --> hy : 4 ≤ y % 64 ∧ y % 64 < 60 ∧ 256 ≤ y ∧ y < 3840
  have key k {w} (h : Row (board u0 u1 u2 u3) (4 * ((y - 130) / 256) + (y - 130) / 64 % 4 + k) w) :
      (w % 2 ^ 16 * (two64 (103 - (y - 130) % 64) % 1048576) / 2 ^ 15 % 2 ^ 5 * 2 ^ (9 * k)).testBit b ↔ b / 9 = k ∧ spot y b ∈ board u0 u1 u2 u3 := by
    rw [← Nat.div_div_eq_div_mul _ 64 4, Nat.div_add_mod] at h
    --> h : Row (board u0 u1 u2 u3) ((y - 130) / 64 + k) w
    simp only [Nat.testBit_mul_two_pow, Nat.testBit_mod_two_pow, Bool.and_eq_true, decide_eq_true_eq, ← and_assoc,
      show 9 * k ≤ b ∧ b - 9 * k < 5 ↔ b / 9 = k by omega]
    --> ⊢ b / 9 = k ∧ (… / 2 ^ 15).testBit (b - 9 * k) = true ↔ …
    exact and_congr_right fun _ => (h.bit (Nat.mod_lt _ (by decide)) (by omega)).trans (iff_of_eq (congrArg _ (congrArg₂ _ (by omega) (by omega))))
  have step {a c k : ℕ} {p : Prop} (h : a.testBit b ↔ b / 9 = k ∧ p) (e : c.testBit b ↔ k + 1 ≤ b / 9 ∧ p) : (bxor a c).testBit b ↔ k ≤ b / 9 ∧ p := by
    rw [bxor_eq, Nat.testBit_xor, Bool.xor_iff_ne, Ne, Bool.eq_iff_iff, h, e]
    --> ⊢ ¬(b / 9 = k ∧ p ↔ k + 1 ≤ b / 9 ∧ p) ↔ k ≤ b / 9 ∧ p
    generalize b / 9 = q
    --> q : ℕ  ⊢ ¬(q = k ∧ p ↔ k + 1 ≤ q ∧ p) ↔ k ≤ q ∧ p
    by_cases hp : p <;> simp only [hp, and_true, and_false, not_true]
    --> hp : p  ⊢ ¬(q = k ↔ k + 1 ≤ q) ↔ k ≤ q
    clear * -
    omega
  have flag k : two64 ((y - 130) / 256) / 2 ^ k % 2 = if (y - 130) / 256 = k then 1 else 0 := by
    rw [two64_small (by omega), ← Nat.toNat_testBit, Nat.testBit_two_pow]
    --> ⊢ (decide ((y - 130) / 256 = k)).toNat = if (y - 130) / 256 = k then 1 else 0
    exact Bool.cond_decide ..
  have hr := ((y - 130) / 64).mod_lt four_pos
  --> hr : (y - 130) / 64 % 4 < 4
  have row k hk := key k (funnel (word_row _) (word_row _) hr hk)
  --> row : ∀ k < 4, ((word u0 u1 u2 u3 ((y - 130) / 256) % 2 ^ 64 / 2 ^ ((y - 130) / 64 % 4 * 16) ^^^ word u0 u1 u2 u3 ((y - 130) / 256 + 1) % 2 ^ ((y - 130) / 64 % 4 * 16) * two64 (64 - (y - 130) / 64 % 4 * 16)) / 2 ^ (k * 16) % 2 ^ 16 * (two64 (103 - (y - 130) % 64) % 1048576) / 2 ^ 15 % 2 ^ 5 * 2 ^ (9 * k)).testBit b = true ↔ b / 9 = k ∧ spot y b ∈ board u0 u1 u2 u3
  have last := key 4 (by rw [add_right_comm]; /-> ⊢ Row (board u0 u1 u2 u3) (4 * ((y - 130) / 256) + 4 + (y - 130) / 64 % 4) ?m.453 -/ exact word_row (_ + 1) hr)
  --> last : (word u0 u1 u2 u3 ((y - 130) / 256 + 1) / 2 ^ ((y - 130) / 64 % 4 * 16) % 2 ^ 16 * (two64 (103 - (y - 130) % 64) % 1048576) / 2 ^ 15 % 2 ^ 5 * 2 ^ (9 * 4)).testBit b = true ↔ b / 9 = 4 ∧ spot y b ∈ board u0 u1 u2 u3
  refine .trans (iff_of_eq (congrArg (Nat.testBit · b = true) ?_)) ((step (row 0 (by decide)) (step (row 1 (by decide)) (step (row 2 (by decide))
    (step (row 3 (by decide)) (last.trans (and_congr_left' (by omega))))))).trans (and_iff_right (Nat.zero_le _)))
  have cut a : (if a ≤ 18446744073709551615 then a else band a 18446744073709551615) = a % 2 ^ 64 :=
    ite_eq_iff'.2 ⟨fun h => (Nat.mod_eq_of_lt (h.trans_lt (by decide))).symm, fun _ => (band_eq ..).trans (Nat.and_two_pow_sub_one_eq_mod a 64)⟩
  have e := And.intro (flag 5) (And.intro (flag 6) (And.intro (flag 7) (And.intro (flag 8) (flag 9))))
  --> e : (two64 ((y - 130) / 256) / 2 ^ 5 % 2 = if (y - 130) / 256 = 5 then 1 else 0) ∧ (two64 ((y - 130) / 256) / 2 ^ 6 % 2 = if (y - 130) / 256 = 6 then 1 else 0) ∧ (two64 ((y - 130) / 256) / 2 ^ 7 % 2 = if (y - 130) / 256 = 7 then 1 else 0) ∧ (two64 ((y - 130) / 256) / 2 ^ 8 % 2 = if (y - 130) / 256 = 8 then 1 else 0) ∧ two64 ((y - 130) / 256) / 2 ^ 9 % 2 = if (y - 130) / 256 = 9 then 1 else 0
  --> ⊢ (long)
  simp only [Nat.reducePow] at e
  --> e : (two64 ((y - 130) / 256) / 32 % 2 = …) ∧ (two64 ((y - 130) / 256) / 64 % 2 = …) ∧ (two64 ((y - 130) / 256) / 128 % 2 = …) ∧ (two64 ((y - 130) / 256) / 256 % 2 = …) ∧ two64 ((y - 130) / 256) / 512 % 2 = …
  --> ⊢ (long)
  simp only [walk_base, cut, bxor_eq, word, e, two64_small (Nat.mul_lt_mul_of_pos_right hr (by decide : 0 < 16)), Nat.reduceMul, Nat.reducePow, Nat.reduceEqDiff]

def added (y code : ℕ) : Set Pt := spot y '' {b | (walk_shape code).testBit b}

theorem mem_added : spot y b ∈ added y code ↔ (walk_shape code).testBit b := (spot_injective y).mem_set_image

noncomputable def patches (S : List ℕ) (y : ℕ) : ℕ := S.foldr (fun s a => if s = 0 then 0 else bor (walk_patch s y) a) 0

theorem patches_bit (h : S.Pairwise (· = 0 → · = 0)) : (patches S y).testBit b ↔ ∃ s ∈ S, s ≠ 0 ∧ (walk_patch s y).testBit b := by
  unfold patches
  --> ⊢ (List.foldr (fun s a => if s = 0 then 0 else bor (walk_patch s y) a) 0 S).testBit b = true ↔ …
  induction h with
  --> ⊢ (List.foldr … 0 []).testBit b = true ↔ ∃ s ∈ [], …
  | nil => simp
  | @cons s S h _ ih =>
    --> s : ℕ;  h : ∀ a' ∈ S, s = 0 → a' = 0
    --> ih : (List.foldr (fun s a => if s = 0 then 0 else bor (walk_patch s y) a) 0 S).testBit b = true ↔ ∃ s ∈ S, s ≠ 0 ∧ (walk_patch s y).testBit b = true
    --> ⊢ (List.foldr … 0 (s :: S)).testBit b = true ↔ ∃ s_1 ∈ s :: S, s_1 ≠ 0 ∧ (walk_patch s_1 y).testBit b = true
    rw [List.foldr_cons, List.exists_mem_cons_iff]
    --> ⊢ (if s = 0 then 0 else bor (walk_patch s y) (List.foldr … 0 S)).testBit b = true ↔ s ≠ 0 ∧ (walk_patch s y).testBit b = true ∨ ∃ x ∈ S, x ≠ 0 ∧ (walk_patch x y).testBit b = true
    split_ifs with e
    --> e : s = 0  ⊢ Nat.testBit 0 b = true ↔ …
    · exact iff_of_false (by simp) (not_or_intro (·.1 e) fun ⟨a, ha, h0, _⟩ => h0 (h a ha e))
    --> e : ¬s = 0  ⊢ (bor (walk_patch s y) …).testBit b = true ↔ …
    · rw [bor_eq, Nat.testBit_or, Bool.or_eq_true, ih, and_iff_right e]

def Shows (U : Set Pt) (base : ℕ → ℕ) (S : List ℕ) : Prop :=
  S.Pairwise (· = 0 → · = 0) ∧ ∀ y, Inside y → Sees U y (bor (base y) (patches S y))

theorem shows_board (n : ℕ) : Shows (board u0 u1 u2 u3) (walk_base u0 u1 u2 u3) (.replicate (n + 1) 0) :=
  ⟨by simp, fun y hy => by simpa [patches, List.replicate_succ, bor_eq] using sees_base hy⟩

theorem carry {e r : ℕ} (he : (y + 4096 + 65 * r - z) % 4096 = e) (h : y % 64 + r < 64 ∧ y / 64 + r < 64 ∧ z < 4096) :
    e % 64 + z % 64 = y % 64 + r + 64 ∨
      e < 4096 ∧ e % 64 + z % 64 = y % 64 + r ∧ (e / 64 + z / 64 = y / 64 + r ∨ e / 64 + z / 64 = y / 64 + r + 64) := by
  have : e < 4096 ∧ (e + z = y + 65 * r ∨ e + z = y + 65 * r + 4096) := by omega
  have split (a : ℕ) := And.intro (a.mod_add_div 64) (a.mod_lt (y := 64) (by decide))
  --> split : ∀ (a : ℕ), a % 64 + 64 * (a / 64) = a ∧ a % 64 < 64
  have h1 := And.intro (split e) (And.intro (split y) (split z))
  --> h1 : (e % 64 + 64 * (e / 64) = e ∧ e % 64 < 64) ∧ (y % 64 + 64 * (y / 64) = y ∧ y % 64 < 64) ∧ z % 64 + 64 * (z / 64) = z ∧ z % 64 < 64
  clear he split
  generalize e % 64 = a, e / 64 = b, y % 64 = c, y / 64 = d, z % 64 = f, z / 64 = g at h h1 ⊢
  --> a b c d f g : ℕ;  h : c + r < 64 ∧ d + r < 64 ∧ z < 4096
  --> h1 : (a + 64 * b = e ∧ a < 64) ∧ (c + 64 * d = y ∧ c < 64) ∧ f + 64 * g = z ∧ f < 64
  --> ⊢ a + f = c + r + 64 ∨ e < 4096 ∧ a + f = c + r ∧ (b + g = d + r ∨ b + g = d + r + 64)
  obtain e | e : a + f = c + r + 64 ∨ a + f = c + r := by omega
  --> ⊢ a + f = c + r + 64 ∨ e✝ < 4096 ∧ a + f = c + r ∧ (b + g = d + r ∨ b + g = d + r + 64)
  exacts [.inl e, .inr ⟨this.1, e, this.2.imp (by omega) (by omega)⟩]

variable (ok : walk_ok = 1)
include ok

theorem shape_bit (hc : code < 512) (h : (walk_shape code).testBit b) : b < 41 ∧ b % 9 < 5 :=
  have e b hb := Nat.mod_eq_of_lt hc ▸ (facts ok code b ⟨hc.trans (by decide), hb⟩).2.1
  have hb := lt_of_testBit (n := 41) (e 0 (by decide)).1 h
  ⟨hb, (e b hb).2.neg_resolve_right (bit_one.2 h)⟩

theorem finite_added (hc : code < 512) : (added y code).Finite :=
  ((Set.finite_Iio 41).subset fun _ h => (shape_bit ok hc h).1).image _

theorem Sees.card (h : Sees U y win) (hU : U.Finite) (hc : code < 512) :
    (U ∪ added y code).ncard ≤ U.ncard + pop (bxor (walk_shape code) (band (walk_shape code) win)) := by
  grw [pop_eq, ← card_image_le (f := spot y), ← Set.ncard_coe_finset, ← Set.ncard_union_le]
  --> ⊢ (U ∪ added y code).ncard ≤ (U ∪ ↑(image (spot y) ({i ∈ range 64 | ….testBit i = true}))).ncard
  refine Set.ncard_le_ncard (Set.union_subset Set.subset_union_left ?_) (hU.union (finite_toSet _))
  --> ⊢ added y code ⊆ U ∪ …
  rintro _ ⟨b, hb : _ = true, rfl⟩
  --> b : ℕ;  hb : (walk_shape code).testBit b = true  ⊢ spot y b ∈ …
  have := shape_bit ok hc hb
  --> this : b < 41 ∧ b % 9 < 5
  refine or_iff_not_imp_left.2 fun e => mem_image_of_mem _ (mem_filter.2 ⟨mem_range.2 (by omega), ?_⟩)
  --> e : spot y b ∉ U  ⊢ (bxor (walk_shape code) (band (walk_shape code) win)).testBit b = true
  simpa [bxor_eq, band_eq, hb, ← h b this] using e

theorem patch_bit (hy : Inside y) (hz : Inside z) (hc : code < 512) (hb : b < 41 ∧ b % 9 < 5) :
    (walk_patch (s * 2097152 + (4096 * code + z)) y).testBit b ↔ spot y b ∈ added z code ∨ s ≠ 0 ∧ (walk_patch s y).testBit b := by
  unfold Inside at hy hz
  --> hy : 4 ≤ y % 64 ∧ y % 64 < 60 ∧ 256 ≤ y ∧ y < 3840
  --> hz : 4 ≤ z % 64 ∧ z % 64 < 60 ∧ 256 ≤ z ∧ z < 3840
  generalize e : s * _ + _ = t
  --> t : ℕ;  e : s * 2097152 + (4096 * code + z) = t
  --> ⊢ (walk_patch t y).testBit b = true ↔ spot y b ∈ added z code ∨ s ≠ 0 ∧ (walk_patch s y).testBit b = true
  rw [walk_patch.eq_def, show t % 4096 = z by omega, show t / 4096 % 512 = code by omega, show t / 2097152 = s by omega]
  --> ⊢ (have q := walk_shift ((y % 4096 + 4356 - z) % 4096); have m := w_min q 41; have a := band (walk_shape code / two64 (q - m)) (two64 m - 1) * two64 (41 - m); if t < 2097152 then a else bor a (walk_patch s y)).testBit b = true ↔ …
  extract_lets q m a
  --> q m a : ℕ  ⊢ (if t < 2097152 then a else bor a (walk_patch s y)).testBit b = true ↔ …
  have key : a.testBit b ↔ spot y b ∈ added z code := by
    clear e
    have hq : q = _ := (facts ok _ 0 ⟨Nat.mod_lt _ (by decide), by decide⟩).2.2.1
    --> hq : q = if (y % 4096 + 4356 - z) % 4096 % 64 < 9 ∧ (y % 4096 + 4356 - z) % 4096 / 64 < 9 then (y % 4096 + 4356 - z) % 4096 % 64 + (y % 4096 + 4356 - z) % 4096 / 64 * 9 + 1 else 0
    simp only [a, show m = min q 41 from (min_def_lt ..).symm, tsub_min, min_comm q 41 ▸ tsub_min (a := 41) (b := q), two64_eq, band_eq,
      Nat.and_two_pow_sub_one_eq_mod, Nat.testBit_mul_two_pow, Nat.testBit_mod_two_pow, Nat.testBit_div_two_pow, Bool.and_eq_true,
      decide_eq_true_eq, added, Set.mem_image, Set.mem_ofPred, spot, Prod.ext_iff]
    --> ⊢ (41 - q) % 64 ≤ b ∧ b - (41 - q) % 64 < min q 41 % 64 ∧ (walk_shape code).testBit (b - (41 - q) % 64 + (q - 41) % 64) = true ↔ ∃ x, (walk_shape code).testBit x = true ∧ ↑z % 64 + ↑x % 9 - 26 = ↑y % 64 + ↑b % 9 - 26 ∧ ↑z / 64 + ↑x / 9 - 26 = ↑y / 64 + ↑b / 9 - 26
    clear a m
    clear_value q
    replace hq : q = if z % 64 ≤ y % 64 + 4 ∧ y % 64 ≤ z % 64 + 4 ∧ z / 64 ≤ y / 64 + 4 ∧ y / 64 ≤ z / 64 + 4
        then y % 64 + y / 64 * 9 + 41 - (z % 64 + z / 64 * 9) else 0 := by
      rw [Nat.mod_eq_of_lt (a := y) (by omega)] at hq
      --> hq : q = if (y + 4356 - z) % 4096 % 64 < 9 ∧ (y + 4356 - z) % 4096 / 64 < 9 then (y + 4356 - z) % 4096 % 64 + (y + 4356 - z) % 4096 / 64 * 9 + 1 else 0
      generalize he : (y + 4356 - z) % 4096 = e at hq
      --> e : ℕ;  he : (y + 4356 - z) % 4096 = e
      --> hq : q = if e % 64 < 9 ∧ e / 64 < 9 then e % 64 + e / 64 * 9 + 1 else 0
      have := carry (r := 4) he (by omega)
      --> this : e % 64 + z % 64 = y % 64 + 4 + 64 ∨ e < 4096 ∧ e % 64 + z % 64 = y % 64 + 4 ∧ (e / 64 + z / 64 = y / 64 + 4 ∨ e / 64 + z / 64 = y / 64 + 4 + 64)
      clear he
      split_ifs at hq ⊢ <;> omega
    clear hy hz
    have : q < 82 := by split_ifs at hq <;> omega
    rw [Nat.mod_eq_of_lt (a := 41 - q) (by omega), Nat.mod_eq_of_lt (a := q - 41) (by omega), Nat.mod_eq_of_lt (a := min q 41) (by omega)]
    --> ⊢ 41 - q ≤ b ∧ b - (41 - q) < min q 41 ∧ (walk_shape code).testBit (b - (41 - q) + (q - 41)) = true ↔ …
    refine ⟨fun ⟨_, _, h⟩ => ⟨_, h, ?_⟩, fun ⟨c, h, _⟩ => ?_⟩ <;> have := shape_bit ok hc h
    --> x✝ : 41 - q ≤ b ∧ b - (41 - q) < min q 41 ∧ (walk_shape code).testBit (b - (41 - q) + (q - 41)) = true
    --> left✝¹ : 41 - q ≤ b;  left✝ : b - (41 - q) < min q 41
    --> h : (walk_shape code).testBit (b - (41 - q) + (q - 41)) = true
    --> this : b - (41 - q) + (q - 41) < 41 ∧ (b - (41 - q) + (q - 41)) % 9 < 5
    --> ⊢ ↑z % 64 + ↑(b - (41 - q) + (q - 41)) % 9 - 26 = ↑y % 64 + ↑b % 9 - 26 ∧ ↑z / 64 + ↑(b - (41 - q) + (q - 41)) / 9 - 26 = ↑y / 64 + ↑b / 9 - 26
    · split_ifs at hq <;> omega
    --> x✝ : ∃ x, (walk_shape code).testBit x = true ∧ ↑z % 64 + ↑x % 9 - 26 = ↑y % 64 + ↑b % 9 - 26 ∧ ↑z / 64 + ↑x / 9 - 26 = ↑y / 64 + ↑b / 9 - 26
    --> c : ℕ;  h : (walk_shape code).testBit c = true
    --> right✝ : ↑z % 64 + ↑c % 9 - 26 = ↑y % 64 + ↑b % 9 - 26 ∧ ↑z / 64 + ↑c / 9 - 26 = ↑y / 64 + ↑b / 9 - 26
    --> this : c < 41 ∧ c % 9 < 5
    --> ⊢ 41 - q ≤ b ∧ b - (41 - q) < min q 41 ∧ (walk_shape code).testBit (b - (41 - q) + (q - 41)) = true
    · have : c + 41 = b + q := by split_ifs at hq <;> omega
      exact ⟨by omega, by omega, by convert h; /-> ⊢ b - (41 - q) + (q - 41) = c -/ omega⟩
  clear_value a
  split_ifs
  --> h✝ : t < 2097152
  --> ⊢ a.testBit b = true ↔ spot y b ∈ added z code ∨ s ≠ 0 ∧ (walk_patch s y).testBit b = true
  · simp [key, show s = 0 by omega]
  --> h✝ : ¬t < 2097152  ⊢ (bor a (walk_patch s y)).testBit b = true ↔ …
  · simp [key, bor_eq, show s ≠ 0 by omega]

theorem Shows.push (h : Shows U base (S ++ [s])) (hz : Inside z) (hc : code < 512) :
    Shows (U ∪ added z code) base ((s * 2097152 + (4096 * code + z)) :: S) := by
  have h0 : s * 2097152 + (4096 * code + z) ≠ 0 := by have := hz.1; /-> this : 4 ≤ z % 64 -/ omega
  have hp := (List.pairwise_append.1 h.1).1.cons fun _ _ e => (h0 e).elim
  --> hp : List.Pairwise (fun x1 x2 => x1 = 0 → x2 = 0) ((s * 2097152 + (4096 * code + z)) :: S)
  refine ⟨hp, fun y hy b hb => ?_⟩
  --> y : ℕ;  hy : Inside y;  b : ℕ;  hb : b < 41 ∧ b % 9 < 5
  --> ⊢ (bor (base y) (patches … y)).testBit b = true ↔ spot y b ∈ U ∪ added z code
  simp only [Set.mem_union, ← h.2 y hy b hb, bor_eq, Nat.testBit_or, Bool.or_eq_true, patches_bit hp, patches_bit h.1,
    (List.perm_append_singleton s S).mem_iff, List.exists_mem_cons_iff, patch_bit ok hy hz hc hb, and_iff_right h0]
  --> ⊢ ((base y).testBit b = true ∨ (spot y b ∈ added z code ∨ s ≠ 0 ∧ (walk_patch s y).testBit b = true) ∨ ∃ x ∈ S, x ≠ 0 ∧ (walk_patch x y).testBit b = true) ↔ ((base y).testBit b = true ∨ s ≠ 0 ∧ (walk_patch s y).testBit b = true ∨ ∃ x ∈ S, x ≠ 0 ∧ (walk_patch x y).testBit b = true) ∨ spot y b ∈ added z code
  ac_nf

end Walk

end

section -- Walk3.Tiles


/-! The tiles are a list of sites, five to a word. -/

namespace Walk

open Finset Engine Numerics RSA

def Site (z : ℕ) : Prop := 3 ≤ z % 64 ∧ z % 64 < 61 ∧ 192 ≤ z ∧ z < 3904

def pack (L : List ℕ) (k : ℕ) : ℕ :=
  L.getD k 0 + 4096 * (L.getD (k + 1) 0 + 4096 * (L.getD (k + 2) 0 + 4096 * (L.getD (k + 3) 0 + 4096 * L.getD (k + 4) 0)))

def tiles (L : List ℕ) : Set Pt := pt '' {z | z ∈ L}

structure Listed (L : List ℕ) : Prop where
  site : ∀ z ∈ L, Site z
  nodup : L.Nodup
  length : L.length ≤ 20

variable {K L : List ℕ} {k x z t b : ℕ}

theorem tiles_cons : tiles (z :: L) = tiles L ∪ {pt z} := by ext; /-> x✝ : Pt  ⊢ x✝ ∈ tiles (z :: L) ↔ x✝ ∈ tiles L ∪ {pt z} -/ simp [tiles, eq_comm]

theorem mem_tiles : pt z ∈ tiles L ↔ z ∈ L := pt_injective.mem_set_image

theorem finite_tiles : (tiles L).Finite := L.finite_toSet.image _

theorem getD_mem (h : x < L.length) : L.getD x 0 ∈ L := by simp [h]

theorem Listed.lt (h : Listed L) (i : ℕ) : L.getD i 0 < 4096 :=
  (le_or_gt L.length i).elim (by simp +contextual) fun e => (h.site _ (getD_mem e)).2.2.2.trans (by decide)

theorem tiles_mono (e : K.Sublist L) : tiles K ⊆ tiles L := Set.image_mono fun _ h => e.subset h

theorem Listed.sub (h : Listed L) (e : K.Sublist L) : Listed K :=
  ⟨fun z hz => h.site z (e.subset hz), e.nodup h.nodup, e.length_le.trans h.length⟩

theorem Listed.cons (h : Listed L) (hz : Site z) (e : z ∉ L) (hc : L.length ≠ 20) : Listed (z :: L) :=
  ⟨List.forall_mem_cons.2 ⟨hz, h.site⟩, h.nodup.cons e, h.length.lt_of_ne hc⟩

theorem Listed.tiles_erase (h : Listed L) (hx : x < L.length) : tiles (L.eraseIdx x) = tiles L \ {pt (L.getD x 0)} := by
  rw [tiles, tiles, ← Set.image_singleton, ← Set.image_sdiff pt_injective, ← h.nodup.erase_getElem x hx]
  --> ⊢ pt '' {z | z ∈ L.erase L[x]} = pt '' ({z | z ∈ L} \ {L.getD x 0})
  congr 1
  --> ⊢ {z | z ∈ L.erase L[x]} = {z | z ∈ L} \ {L.getD x 0}
  ext
  --> ⊢ x✝ ∈ {z | z ∈ L.erase L[x]} ↔ x✝ ∈ {z | z ∈ L} \ {L.getD x 0}
  simp [h.nodup.mem_erase_iff, hx, and_comm]

theorem pack_zero (h : L.length ≤ k) : pack L k = 0 := by simp (disch := omega) only [pack, List.getD_eq_default]

theorem digit {a b : ℕ} (h : a < 4096) (s : ℕ) :
    (a + 4096 * b) % 4096 = a ∧ (a + 4096 * b) / 4096 = b ∧
    (a + 4096 * b) / 4096 ^ (s + 1) = b / 4096 ^ s ∧ (a + 4096 * b) % 4096 ^ (s + 1) = a + 4096 * (b % 4096 ^ s) := by
  have e : (a + 4096 * b) % 4096 = a ∧ (a + 4096 * b) / 4096 = b := by omega
  simp only [pow_succ', ← Nat.div_div_eq_div_mul, Nat.mod_mul, e, and_self]

theorem twelve (h : x < 5) : two64 (12 * x) = 4096 ^ x := by rw [two64_eq, Nat.mod_eq_of_lt (by omega), pow_mul]; /-> ⊢ (2 ^ 12) ^ x = 4096 ^ x -/ rfl

theorem Listed.field (h : Listed L) (k s : ℕ) (hs : s < 5 := by omega) : pack L k / 4096 ^ s % 4096 = L.getD (k + s) 0 := by
  interval_cases s <;> simp only [pack, digit, h.lt, pow_zero, Nat.div_one, add_zero, Nat.add_mul_mod_self_left, Nat.mod_eq_of_lt (h.lt _)]

theorem Listed.nth (h : Listed L) (hx : x < 20) : walk_nth (pack L 0) (pack L 5) (pack L 10) (pack L 15) x = L.getD x 0 := by
  have e k (hk : k < 4) : walk_word (pack L 0) (pack L 5) (pack L 10) (pack L 15) k = pack L (5 * k) := by interval_cases k <;> rfl
  rw [walk_nth, e _ (by omega), twelve (by omega), h.field _ (x % 5), Nat.div_add_mod]

theorem Listed.pack_erase (h : Listed L) (x k : ℕ) : pack (L.eraseIdx x) k = walk_erase (pack L k) (pack L (k + 5)) (x - k) := by
  have e s : (L.eraseIdx x).getD (k + s) 0 = L.getD (k + if s < x - k then s else s + 1) 0 := by
    simp only [List.getD_eq_getElem?_getD, List.getElem?_eraseIdx, lt_tsub_iff_left]
    --> ⊢ (if k + s < x then L[k + s]? else L[k + s + 1]?).getD 0 = L[k + if k + s < x then s else s + 1]?.getD 0
    split_ifs <;> rfl
  generalize x - k = p at e
  --> p : ℕ;  e : ∀ (s : ℕ), (L.eraseIdx x).getD (k + s) 0 = L.getD (k + if s < p then s else s + 1) 0
  --> ⊢ pack (L.eraseIdx x) k = walk_erase (pack L k) (pack L (k + 5)) p
  rw [pack, e, e, e, e, show (L.eraseIdx x).getD k 0 = _ from e 0, walk_erase]
  --> ⊢ L.getD (k + if 0 < p then 0 else 0 + 1) 0 + 4096 * (L.getD (k + if 1 < p then 1 else 1 + 1) 0 + 4096 * (L.getD (k + if 2 < p then 2 else 2 + 1) 0 + 4096 * (L.getD (k + if 3 < p then 3 else 3 + 1) 0 + 4096 * L.getD (k + if 4 < p then 4 else 4 + 1) 0))) = if p < 5 then pack L k % two64 (12 * p) + (pack L k / 4096 + pack L (k + 5) % 4096 * 281474976710656) / two64 (12 * p) * two64 (12 * p) else pack L k
  clear e
  by_cases hp : p < 5
  --> hp : p < 5
  · rw [if_pos hp, twelve hp, pack, pack, (digit (h.lt _) 0).1, (digit (h.lt _) 0).2.1,
      show ∀ a b c d e : ℕ, a + 4096 * (b + 4096 * (c + 4096 * d)) + e * 281474976710656 = a + 4096 * (b + 4096 * (c + 4096 * (d + 4096 * e))) by omega]
    --> ⊢ … = (L.getD k 0 + 4096 * (L.getD (k + 1) 0 + 4096 * (L.getD (k + 2) 0 + 4096 * (L.getD (k + 3) 0 + 4096 * L.getD (k + 4) 0)))) % 4096 ^ p + (L.getD (k + 1) 0 + 4096 * (L.getD (k + 2) 0 + 4096 * (L.getD (k + 3) 0 + 4096 * (L.getD (k + 4) 0 + 4096 * L.getD (k + 5) 0)))) / 4096 ^ p * 4096 ^ p
    interval_cases p <;> simp only [digit, h.lt, Nat.reduceLT, ↓reduceIte] <;> simp only [Nat.reduceAdd, add_zero] <;> omega
  --> hp : ¬p < 5
  · simp (disch := omega) only [if_pos, if_neg, pack, add_zero]

theorem Listed.pack_cons (h : Listed L) (z : ℕ) : pack (z :: L) 0 = pack L 0 % 281474976710656 * 4096 + z ∧
    ∀ k, pack (z :: L) (k + 5) = pack L (k + 5) % 281474976710656 * 4096 + pack L k / 281474976710656 := by
  simp only [pack, List.getD_cons_zero, List.getD_cons_succ, show 281474976710656 = 4096 ^ 4 from rfl, digit, h.lt]
  simp only [add_assoc, Nat.reduceAdd]
  exact ⟨by omega, fun k => by omega⟩

theorem Listed.pack_erase' (h : Listed L) (hx : x < L.length) (k : ℕ) :
    pack (L.eraseIdx x) k = if k + 1 < L.length then walk_erase (pack L k) (pack L (k + 5)) (x - k) else 0 := by
  split_ifs with e
  --> e : k + 1 < L.length  ⊢ pack (L.eraseIdx x) k = walk_erase (pack L k) (pack L (k + 5)) (x - k)
  exacts [h.pack_erase x k, pack_zero (List.length_eraseIdx_of_lt hx ▸ Nat.sub_le_of_le_add (not_lt.1 e))]

theorem Listed.pack_tail (h : Listed (z :: L)) (k : ℕ) : pack (z :: L) k / 4096 + pack (z :: L) (k + 5) % 4096 * 281474976710656 = pack L k := by
  refine .trans ?_ (h.pack_erase 0 k).symm
  --> ⊢ … = walk_erase (pack (z :: L) k) (pack (z :: L) (k + 5)) (0 - k)
  rw [Nat.zero_sub, walk_erase, if_pos (by decide), twelve (by decide), pow_zero, Nat.mod_one, zero_add, Nat.div_one, mul_one]

theorem Listed.pack_lt (h : Listed L) (e : L.length ≤ k + 4) : pack L k < 281474976710656 := by
  have step {i b n : ℕ} (e : b < n) : L.getD i 0 + 4096 * b < 4096 * n := by have := h.lt i; /-> this : L.getD i 0 < 4096 -/ omega
  exact step (step (step (step ((L.getD_eq_default 0 e).trans_lt one_pos))))

theorem getD_drop : (L.drop k).getD x 0 = L.getD (k + x) 0 := by simp

theorem pack_drop : pack (L.drop k) 0 = pack L k := by simp only [pack, getD_drop, zero_add, add_zero]

theorem Listed.fields (h : Listed L) (k : ℕ) : pack L k % 4096 = L.getD k 0 ∧ pack L k / 4096 % 4096 = L.getD (k + 1) 0 ∧
    pack L k / 16777216 % 4096 = L.getD (k + 2) 0 ∧ pack L k / 68719476736 % 4096 = L.getD (k + 3) 0 ∧
    pack L k / 281474976710656 % 4096 = L.getD (k + 4) 0 :=
  ⟨(digit (h.lt k) 0).1, h.field k 1, h.field k 2, h.field k 3, h.field k 4⟩

theorem Listed.of_pack_zero (h : Listed L) (e : pack L k = 0) : L.length ≤ k :=
  not_lt.1 fun l => Nat.ne_zero_of_lt (h.site _ (getD_mem l)).2.2.1 (by rw [← (h.fields k).1, e])

def OnBoard (z : ℕ) : Prop := 24 ≤ z % 64 ∧ z % 64 < 40 ∧ 1536 ≤ z ∧ z < 2560

theorem of_length {t0 t1 t2 c r n : ℕ} (hc : c ≤ 15) (e : walk_length t0 t1 t2 c r = n) (hn : n ≤ 15) :
    ∃ L, Listed L ∧ (∀ z ∈ L, OnBoard z ∧ r < walk_rank z) ∧ L.length ≤ c ∧ n = L.length ∧ t0 = pack L 0 ∧ t1 = pack L 5 ∧ t2 = pack L 10 := by
  induction c using Nat.strong_induction_on generalizing t0 t1 t2 r n with | _ c ih
  --> ih : ∀ m < c, ∀ {t0 t1 t2 r n : ℕ}, m ≤ 15 → walk_length t0 t1 t2 m r = n → n ≤ 15 → ∃ L, Listed L ∧ (∀ z ∈ L, OnBoard z ∧ r < walk_rank z) ∧ L.length ≤ m ∧ n = L.length ∧ t0 = pack L 0 ∧ t1 = pack L 5 ∧ t2 = pack L 10
  rw [walk_length.eq_def] at e
  --> e : (have z := t0 % 4096; if t0 = 0 ∧ t1 = 0 ∧ t2 = 0 then 0 else if c = 0 then 16 else if (24 ≤ z % 64 ∧ z % 64 < 40 ∧ 1536 ≤ z ∧ z < 2560) ∧ r < walk_rank z ∧ t0 / 1152921504606846976 = 0 ∧ t1 / 1152921504606846976 = 0 then walk_length (t0 / 4096 + t1 % 4096 * 281474976710656) (t1 / 4096 + t2 % 4096 * 281474976710656) (t2 / 4096) (c - 1) (walk_rank z) + 1 else 16) = n
  dsimp only at e
  --> e : (if t0 = 0 ∧ t1 = 0 ∧ t2 = 0 then 0 else if c = 0 then 16 else if (24 ≤ t0 % 4096 % 64 ∧ t0 % 4096 % 64 < 40 ∧ 1536 ≤ t0 % 4096 ∧ t0 % 4096 < 2560) ∧ r < walk_rank (t0 % 4096) ∧ … then walk_length … … (t2 / 4096) (c - 1) (walk_rank (t0 % 4096)) + 1 else 16) = n
  obtain ⟨h0, rfl⟩ | ⟨-, e⟩ := ite_eq_iff.1 e
  --> h0 : t0 = 0 ∧ t1 = 0 ∧ t2 = 0
  --> e : (if t0 = 0 ∧ t1 = 0 ∧ t2 = 0 then 0 else if c = 0 then 16 else if (24 ≤ t0 % 4096 % 64 ∧ t0 % 4096 % 64 < 40 ∧ 1536 ≤ t0 % 4096 ∧ t0 % 4096 < 2560) ∧ r < walk_rank (t0 % 4096) ∧ t0 / 1152921504606846976 = 0 ∧ t1 / 1152921504606846976 = 0 then walk_length (t0 / 4096 + t1 % 4096 * 281474976710656) (t1 / 4096 + t2 % 4096 * 281474976710656) (t2 / 4096) (c - 1) (walk_rank (t0 % 4096)) + 1 else 16) = 0
  --> hn : 0 ≤ 15  ⊢ ∃ L, Listed L ∧ … ∧ L.length ≤ c ∧ 0 = L.length ∧ …
  · exact ⟨[], ⟨nofun, .nil, by decide⟩, nofun, c.zero_le, rfl, h0⟩
  --> e : (if c = 0 then 16 else …) = n
  obtain ⟨-, rfl⟩ | ⟨h0, e⟩ := ite_eq_iff.1 e
  --> e✝ : (if t0 = 0 ∧ t1 = 0 ∧ t2 = 0 then 0 else if c = 0 then 16 else if (24 ≤ t0 % 4096 % 64 ∧ t0 % 4096 % 64 < 40 ∧ 1536 ≤ t0 % 4096 ∧ t0 % 4096 < 2560) ∧ r < walk_rank (t0 % 4096) ∧ t0 / 1152921504606846976 = 0 ∧ t1 / 1152921504606846976 = 0 then walk_length (t0 / 4096 + t1 % 4096 * 281474976710656) (t1 / 4096 + t2 % 4096 * 281474976710656) (t2 / 4096) (c - 1) (walk_rank (t0 % 4096)) + 1 else 16) = 16
  --> hn : 16 ≤ 15
  --> e : (if c = 0 then 16 else if (24 ≤ t0 % 4096 % 64 ∧ t0 % 4096 % 64 < 40 ∧ 1536 ≤ t0 % 4096 ∧ t0 % 4096 < 2560) ∧ r < walk_rank (t0 % 4096) ∧ t0 / 1152921504606846976 = 0 ∧ t1 / 1152921504606846976 = 0 then walk_length (t0 / 4096 + t1 % 4096 * 281474976710656) (t1 / 4096 + t2 % 4096 * 281474976710656) (t2 / 4096) (c - 1) (walk_rank (t0 % 4096)) + 1 else 16) = 16
  --> ⊢ ∃ L, Listed L ∧ … ∧ L.length ≤ c ∧ 16 = L.length ∧ …
  · contradiction
  --> h0 : ¬c = 0;  e : (if … then … else 16) = n
  obtain ⟨⟨hz, hr, ht⟩, rfl⟩ | ⟨-, rfl⟩ := ite_eq_iff.1 e; swap
  --> e✝¹ : (if t0 = 0 ∧ t1 = 0 ∧ t2 = 0 then 0 else if c = 0 then 16 else if (24 ≤ t0 % 4096 % 64 ∧ t0 % 4096 % 64 < 40 ∧ 1536 ≤ t0 % 4096 ∧ t0 % 4096 < 2560) ∧ r < walk_rank (t0 % 4096) ∧ t0 / 1152921504606846976 = 0 ∧ t1 / 1152921504606846976 = 0 then walk_length (t0 / 4096 + t1 % 4096 * 281474976710656) (t1 / 4096 + t2 % 4096 * 281474976710656) (t2 / 4096) (c - 1) (walk_rank (t0 % 4096)) + 1 else 16) = 16
  --> hn : 16 ≤ 15
  --> e✝ : (if c = 0 then 16 else if (24 ≤ t0 % 4096 % 64 ∧ t0 % 4096 % 64 < 40 ∧ 1536 ≤ t0 % 4096 ∧ t0 % 4096 < 2560) ∧ r < walk_rank (t0 % 4096) ∧ t0 / 1152921504606846976 = 0 ∧ t1 / 1152921504606846976 = 0 then walk_length (t0 / 4096 + t1 % 4096 * 281474976710656) (t1 / 4096 + t2 % 4096 * 281474976710656) (t2 / 4096) (c - 1) (walk_rank (t0 % 4096)) + 1 else 16) = 16
  --> e : (if (24 ≤ t0 % 4096 % 64 ∧ t0 % 4096 % 64 < 40 ∧ 1536 ≤ t0 % 4096 ∧ t0 % 4096 < 2560) ∧ r < walk_rank (t0 % 4096) ∧ t0 / 1152921504606846976 = 0 ∧ t1 / 1152921504606846976 = 0 then walk_length (t0 / 4096 + t1 % 4096 * 281474976710656) (t1 / 4096 + t2 % 4096 * 281474976710656) (t2 / 4096) (c - 1) (walk_rank (t0 % 4096)) + 1 else 16) = 16
  --> ⊢ ∃ L, Listed L ∧ … ∧ L.length ≤ c ∧ 16 = L.length ∧ …
  · exact absurd hn (by decide)
  --> hz : 24 ≤ t0 % 4096 % 64 ∧ t0 % 4096 % 64 < 40 ∧ 1536 ≤ t0 % 4096 ∧ t0 % 4096 < 2560
  --> hr : r < walk_rank (t0 % 4096);  ht : t0 / 1152921504606846976 = 0 ∧ t1 / 1152921504606846976 = 0
  --> hn : walk_length (t0 / 4096 + t1 % 4096 * 281474976710656) (t1 / 4096 + t2 % 4096 * 281474976710656) (t2 / 4096) (c - 1) (walk_rank (t0 % 4096)) + 1 ≤ 15
  --> e : … = walk_length (t0 / 4096 + t1 % 4096 * 281474976710656) (t1 / 4096 + t2 % 4096 * 281474976710656) (t2 / 4096) (c - 1) (walk_rank (t0 % 4096)) + 1
  --> ⊢ ∃ L, Listed L ∧ … ∧ L.length ≤ c ∧ walk_length (t0 / 4096 + t1 % 4096 * 281474976710656) (t1 / 4096 + t2 % 4096 * 281474976710656) (t2 / 4096) (c - 1) (walk_rank (t0 % 4096)) + 1 = L.length ∧ …
  obtain ⟨L, h, hL, hl, e, e0, e1, e2⟩ := ih _ (Nat.sub_one_lt h0) ((c.sub_le 1).trans hc) rfl (le_self_add.trans hn)
  --> L : List ℕ;  h : Listed L;  hL : ∀ z ∈ L, OnBoard z ∧ walk_rank (t0 % 4096) < walk_rank z
  --> hl : L.length ≤ c - 1;  e : … = L.length;  e0 : t0 / 4096 + t1 % 4096 * 281474976710656 = pack L 0
  --> e1 : t1 / 4096 + t2 % 4096 * 281474976710656 = pack L 5;  e2 : t2 / 4096 = pack L 10
  replace hl := hl.trans_lt (Nat.sub_one_lt h0)
  --> hl : L.length < c
  have h14 : L.length ≤ 14 := Nat.le_of_lt_succ (hl.trans_le hc)
  refine ⟨t0 % 4096 :: L, h.cons ⟨le_trans (by decide) hz.1, hz.2.1.trans (by decide), le_trans (by decide) hz.2.2.1, hz.2.2.2.trans (by decide)⟩
    (fun e => (hL _ e).2.false) (h14.trans_lt (by decide)).ne, List.forall_mem_cons.2 ⟨⟨hz, hr⟩, fun z e => (hL z e).imp_right hr.trans⟩,
    hl, congrArg (· + 1) e, ?_⟩
  --> ⊢ t0 = pack (t0 % 4096 :: L) 0 ∧ t1 = pack (t0 % 4096 :: L) 5 ∧ t2 = pack (t0 % 4096 :: L) 10
  have := e2 ▸ h.pack_lt (k := 10) h14
  --> this : t2 / 4096 < 281474976710656
  simp only [h.pack_cons, Nat.reduceAdd, ← e0, ← e1, ← e2]
  --> ⊢ t0 = (t0 / 4096 + t1 % 4096 * 281474976710656) % 281474976710656 * 4096 + t0 % 4096 ∧ t1 = (t1 / 4096 + t2 % 4096 * 281474976710656) % 281474976710656 * 4096 + (t0 / 4096 + t1 % 4096 * 281474976710656) / 281474976710656 ∧ t2 = t2 / 4096 % 281474976710656 * 4096 + (t1 / 4096 + t2 % 4096 * 281474976710656) / 281474976710656
  clear * - ht this
  omega

end Walk

end

section -- Walk3.Cover


/-! Nine octal digits count the tiles near each site of a block. -/

namespace Walk

open Finset Engine Numerics RSA

def octal (f : ℕ → ℕ) (n : ℕ) : ℕ := ∑ k ∈ range n, 8 ^ k * f k

/-- Site `k` of the block at `z`. -/
def around (z k : ℕ) : Pt := ((z % 64 + k % 3 : ℕ) - 25, (z / 64 + k / 3 : ℕ) - 25)

theorem pt_def (z : ℕ) : pt z = (((z % 64 : ℕ) - 24, (z / 64 : ℕ) - 24) : Pt) := rfl

open Classical in
noncomputable def crowd (L : List ℕ) (p : Pt) : ℕ := L.countP fun t => Near (pt t) p

noncomputable def cover (L : List ℕ) (z : ℕ) : ℕ := octal (fun k => crowd L (around z k)) 9

noncomputable def overlap (t z : ℕ) : ℕ := walk_overlap ((t + (4226 - z)) % 4096)

noncomputable def area (L : List ℕ) : ℕ := (nbhd (tiles L)).ncard

variable {K L : List ℕ} {k n x z t e : ℕ} {f : ℕ → ℕ} {p : Pt}

theorem octal_congr {g : ℕ → ℕ} (h : ∀ k < n, f k = g k) : octal f n = octal g n := sum_congr rfl fun k hk => by rw [h k (mem_range.1 hk)]

theorem octal_lt (h : ∀ k, f k < 8) (n : ℕ) : octal f n < 8 ^ n := by
  induction n with
  --> ⊢ octal f 0 < 8 ^ 0
  | zero => exact one_pos
  | succ n ih =>
    --> ih : octal f n < 8 ^ n  ⊢ octal f (n + 1) < 8 ^ (n + 1)
    rw [octal, sum_range_succ, ← octal]
    --> ⊢ octal f n + 8 ^ n * f n < 8 ^ (n + 1)
    linear_combination ih + 8 ^ n * (Nat.le_of_lt_succ (h n) : f n ≤ 7)

theorem octal_digit (h : ∀ k, f k < 8) (hk : k < n) : octal f n / 8 ^ k % 8 = f k := by
  obtain ⟨a, e⟩ : 8 ^ (k + 1) ∣ ∑ i ∈ Ico (k + 1) n, 8 ^ i * f i := dvd_sum fun i hi => (pow_dvd_pow 8 (mem_Ico.1 hi).1).mul_right _
  rw [octal, ← sum_range_add_sum_Ico _ (m := k + 1) hk, e, sum_range_succ, pow_succ, mul_assoc, add_assoc, ← mul_add,
    Nat.add_mul_div_left _ _ (by positivity), ← octal, Nat.div_eq_of_lt (octal_lt h k), zero_add, Nat.add_mul_mod_self_left, Nat.mod_eq_of_lt (h k)]

theorem crowd_lt (h : Listed L) (hp : Packing (tiles L)) (p : Pt) : crowd L p < 8 := by
  rw [crowd, List.countP_eq_length_filter, ← List.length_map fun t => (decide ((pt t).1 ≤ p.1), decide ((pt t).2 ≤ p.2))]
  --> ⊢ (List.map (fun t => (decide ((pt t).1 ≤ p.1), decide ((pt t).2 ≤ p.2))) (List.filter (fun t => decide (Near (pt t) p)) L)).length < 8
  refine ((h.nodup.filter _).map_on fun a ha b hb e => ?_).length_le_card.trans_lt (by decide)
  --> a : ℕ;  ha : a ∈ List.filter (fun t => decide (Near (pt t) p)) L;  b : ℕ
  --> hb : b ∈ List.filter (fun t => decide (Near (pt t) p)) L
  --> e : (decide ((pt a).1 ≤ p.1), decide ((pt a).2 ≤ p.2)) = (decide ((pt b).1 ≤ p.1), decide ((pt b).2 ≤ p.2))
  --> ⊢ a = b
  simp only [List.mem_filter, decide_eq_true_eq, Prod.ext_iff, decide_eq_decide] at ha hb e
  --> ha : a ∈ L ∧ Near (pt a) p;  hb : b ∈ L ∧ Near (pt b) p
  --> e : ((pt a).1 ≤ p.1 ↔ (pt b).1 ≤ p.1) ∧ ((pt a).2 ≤ p.2 ↔ (pt b).2 ≤ p.2)
  refine pt_injective (hp _ (mem_tiles.2 ha.1) _ (mem_tiles.2 hb.1) ?_)
  --> ⊢ Near (pt a) (pt b)
  obtain ⟨⟨-, a1, a2, a3, a4⟩, -, b1, b2, b3, b4⟩ := And.intro ha hb
  --> a1 : (pt a).1 ≤ p.1 + 1;  a2 : p.1 ≤ (pt a).1 + 1;  a3 : (pt a).2 ≤ p.2 + 1;  a4 : p.2 ≤ (pt a).2 + 1
  --> b1 : (pt b).1 ≤ p.1 + 1;  b2 : p.1 ≤ (pt b).1 + 1;  b3 : (pt b).2 ≤ p.2 + 1;  b4 : p.2 ≤ (pt b).2 + 1
  have key {a b p : ℤ} (e : a ≤ p ↔ b ≤ p) (h1 : a ≤ p + 1) (h2 : p ≤ b + 1) : a ≤ b + 1 := by clear * - e h1 h2; omega
  exact ⟨key e.1 a1 b2, key e.1.symm b1 a2, key e.2 a3 b4, key e.2.symm b3 a4⟩

theorem crowd_eq_zero : crowd L p = 0 ↔ p ∉ nbhd (tiles L) := by
  simp only [crowd, List.countP_eq_zero, decide_eq_true_eq, mem_nbhd, tiles, Set.exists_mem_image, Set.mem_ofPred, not_exists, not_and]

theorem near_around (hk : k < 9) : Near (pt z) (around z k) := by simp only [Near, pt_def, around]; /-> ⊢ ↑(z % 64) - 24 ≤ ↑(z % 64 + k % 3) - 25 + 1 ∧ ↑(z % 64 + k % 3) - 25 ≤ ↑(z % 64) - 24 + 1 ∧ ↑(z / 64) - 24 ≤ ↑(z / 64 + k / 3) - 25 + 1 ∧ ↑(z / 64 + k / 3) - 25 ≤ ↑(z / 64) - 24 + 1 -/ omega

theorem cover_cons (t : ℕ) (L : List ℕ) : cover (t :: L) z = cover L z + cover [t] z := by
  simp only [cover, octal, crowd, List.countP_cons, List.countP_nil, zero_add, mul_add, sum_add_distrib]

theorem cover_self : cover [z] z = 19173961 :=
  (octal_congr (g := fun _ => 1) fun k hk => by simp [crowd, near_around hk]).trans rfl

theorem cover_zero (hz : Site z) : cover [0] z = 0 := by
  refine (octal_congr (g := fun _ => 0) fun k _ => ?_).trans rfl
  --> k : ℕ;  x✝ : k < 9  ⊢ crowd [0] (around z k) = 0
  suffices ¬Near (pt 0) (around z k) by simpa [crowd]
  refine fun e => e.2.1.not_gt ?_
  --> e : Near (pt 0) (around z k)  ⊢ (pt 0).1 + 1 < (around z k).1
  have := hz.1
  --> this : 3 ≤ z % 64
  simp only [pt_def, around]
  --> ⊢ ↑(0 % 64) - 24 + 1 < ↑(z % 64 + k % 3) - 25
  omega

theorem perm_erase (hx : x < L.length) : (L.getD x 0 :: L.eraseIdx x).Perm L := List.getD_eq_getElem L 0 hx ▸ List.getElem_cons_eraseIdx_perm hx

theorem cover_erase (hx : x < L.length) : cover L (L.getD x 0) - 19173961 = cover (L.eraseIdx x) (L.getD x 0) := by
  refine Nat.sub_eq_of_eq_add ?_
  --> ⊢ cover L (L.getD x 0) = cover (L.eraseIdx x) (L.getD x 0) + 19173961
  rw [← cover_self (z := L.getD x 0), ← cover_cons]
  --> ⊢ cover L (L.getD x 0) = cover (L.getD x 0 :: L.eraseIdx x) (L.getD x 0)
  simp only [cover, crowd, (perm_erase hx).countP_eq]

variable (ok : walk_ok = 1)
include ok

theorem overlap_octal (e : ℕ) : walk_overlap (e % 4096) = octal (walk_near (e % 4096)) 9 := by
  rw [(facts ok _ 0 ⟨e.mod_lt (by decide), by decide⟩).2.2.2.1]
  --> ⊢ walk_octal (e % 4096) 9 = octal (walk_near (e % 4096)) 9
  generalize e % 4096 = e
  --> ⊢ walk_octal e 9 = octal (walk_near e) 9
  induction 9 with rw [walk_octal.eq_def]
  --> ⊢ (if 0 = 0 then 0 else walk_octal e (0 - 1) + 8 ^ (0 - 1) * walk_near e (0 - 1)) = octal (walk_near e) 0
  | zero => rfl
  --> n : ℕ;  ih : walk_octal e n = octal (walk_near e) n
  --> ⊢ (if n + 1 = 0 then 0 else walk_octal e (n + 1 - 1) + 8 ^ (n + 1 - 1) * walk_near e (n + 1 - 1)) = octal (walk_near e) (n + 1)
  | succ n ih => rw [if_neg n.succ_ne_zero, Nat.add_sub_cancel, ih, octal, octal, sum_range_succ]

theorem overlap_eq (ht : t % 64 < 61 ∧ t < 3904) (hz : Site z) : overlap t z = cover [t] z := by
  refine (overlap_octal ok _).trans (octal_congr fun k hk => ?_)
  --> k : ℕ;  hk : k < 9  ⊢ walk_near ((t + (4226 - z)) % 4096) k = crowd [t] (around z k)
  classical
  simp only [crowd, List.countP_singleton, walk_near, decide_eq_true_eq]
  --> ⊢ (if k % 3 ≤ (t + (4226 - z)) % 4096 % 64 ∧ (t + (4226 - z)) % 4096 % 64 ≤ k % 3 + 2 ∧ k / 3 ≤ (t + (4226 - z)) % 4096 / 64 ∧ (t + (4226 - z)) % 4096 / 64 ≤ k / 3 + 2 then 1 else 0) = if Near (pt t) (around z k) then 1 else 0
  refine if_congr ?_ rfl rfl
  --> ⊢ … ↔ Near (pt t) (around z k)
  rw [← Nat.add_sub_assoc (hz.2.2.2.le.trans (by decide))]
  --> ⊢ k % 3 ≤ (t + 4226 - z) % 4096 % 64 ∧ (t + 4226 - z) % 4096 % 64 ≤ k % 3 + 2 ∧ k / 3 ≤ (t + 4226 - z) % 4096 / 64 ∧ (t + 4226 - z) % 4096 / 64 ≤ k / 3 + 2 ↔ Near (pt t) (around z k)
  generalize he : (t + 4226 - z) % 4096 = e
  --> e : ℕ;  he : (t + 4226 - z) % 4096 = e
  --> ⊢ k % 3 ≤ e % 64 ∧ e % 64 ≤ k % 3 + 2 ∧ k / 3 ≤ e / 64 ∧ e / 64 ≤ k / 3 + 2 ↔ Near (pt t) (around z k)
  have h1 : z % 64 < 61 ∧ z / 64 < 61 ∧ k / 3 < 3 ∧ k % 3 < 3 ∧ e % 64 < 64 ∧ e / 64 < 64 := ⟨hz.2.1, Nat.div_lt_of_lt_mul hz.2.2.2,
    Nat.div_lt_of_lt_mul hk, k.mod_lt three_pos, e.mod_lt (by decide), Nat.div_lt_of_lt_mul (he ▸ Nat.mod_lt _ (by decide))⟩
  have h2 := carry (r := 2) he ⟨Nat.add_lt_add_right (ht.1.trans (by decide : 61 < 62)) 2,
    Nat.add_lt_add_right (m := 62) (Nat.div_lt_of_lt_mul (ht.2.trans (by decide))) 2, hz.2.2.2.trans (by decide)⟩
  --> h2 : e % 64 + z % 64 = t % 64 + 2 + 64 ∨ e < 4096 ∧ e % 64 + z % 64 = t % 64 + 2 ∧ (e / 64 + z / 64 = t / 64 + 2 ∨ e / 64 + z / 64 = t / 64 + 2 + 64)
  simp only [Near, pt_def, around]
  --> ⊢ … ↔ ↑(t % 64) - 24 ≤ ↑(z % 64 + k % 3) - 25 + 1 ∧ ↑(z % 64 + k % 3) - 25 ≤ ↑(t % 64) - 24 + 1 ∧ ↑(t / 64) - 24 ≤ ↑(z / 64 + k / 3) - 25 + 1 ∧ ↑(z / 64 + k / 3) - 25 ≤ ↑(t / 64) - 24 + 1
  clear * - h1 h2
  generalize e % 64 = a, e / 64 = b, t % 64 = c, t / 64 = d, z % 64 = f, z / 64 = g, k % 3 = i, k / 3 = j at *
  --> a b c d f g i j : ℕ;  h1 : f < 61 ∧ g < 61 ∧ j < 3 ∧ i < 3 ∧ a < 64 ∧ b < 64
  --> h2 : a + f = c + 2 + 64 ∨ e < 4096 ∧ a + f = c + 2 ∧ (b + g = d + 2 ∨ b + g = d + 2 + 64)
  --> ⊢ i ≤ a ∧ a ≤ i + 2 ∧ j ≤ b ∧ b ≤ j + 2 ↔ ↑c - 24 ≤ ↑(f + i) - 25 + 1 ∧ ↑(f + i) - 25 ≤ ↑c - 24 + 1 ∧ ↑d - 24 ≤ ↑(g + j) - 25 + 1 ∧ ↑(g + j) - 25 ≤ ↑d - 24 + 1
  omega

theorem Listed.sum_overlap (h : Listed L) (hz : Site z) (hn : L.length ≤ n) : ∑ i ∈ range n, overlap (L.getD i 0) z = cover L z := by
  have h0 : cover [] z = 0 := rfl
  induction L generalizing n with
  --> h : Listed [];  hn : [].length ≤ n  ⊢ ∑ i ∈ range n, overlap ([].getD i 0) z = cover [] z
  | nil => exact h0.symm ▸ sum_eq_zero fun _ _ => (overlap_eq ok (t := 0) (by decide) hz).trans (cover_zero hz)
  | cons t L ih =>
    --> t : ℕ;  ih : ∀ {n : ℕ}, Listed L → L.length ≤ n → ∑ i ∈ range n, overlap (L.getD i 0) z = cover L z
    --> h : Listed (t :: L);  hn : (t :: L).length ≤ n
    --> ⊢ ∑ i ∈ range n, overlap ((t :: L).getD i 0) z = cover (t :: L) z
    obtain _ | n := n
    --> hn : (t :: L).length ≤ 0  ⊢ ∑ i ∈ range 0, overlap ((t :: L).getD i 0) z = cover (t :: L) z
    · cases hn
    --> hn : (t :: L).length ≤ n + 1  ⊢ ∑ i ∈ range (n + 1), overlap ((t :: L).getD i 0) z = cover (t :: L) z
    have ht := h.site t (.head _)
    --> ht : Site t
    rw [sum_range_succ', cover_cons]
    --> ⊢ ∑ k ∈ range n, overlap ((t :: L).getD (k + 1) 0) z + overlap ((t :: L).getD 0 0) z = cover L z + cover [t] z
    exact congrArg₂ _ (ih (h.sub (L.sublist_cons_self t)) (Nat.le_of_succ_le_succ hn)) (overlap_eq ok ⟨ht.2.1, ht.2.2.2⟩ hz)

theorem pluses (a z : ℕ) : walk_overlap ((a + (4226 - z)) % 4096) = overlap a z ∧
    ∀ b, plus (overlap a z) (overlap b z) = overlap a z + overlap b z ∧
    ∀ c, plus (overlap a z) (overlap b z + overlap c z) = overlap a z + (overlap b z + overlap c z) ∧
    ∀ d, plus (overlap a z) (overlap b z + (overlap c z + overlap d z)) = overlap a z + (overlap b z + (overlap c z + overlap d z)) ∧
    ∀ e, plus (overlap a z) (overlap b z + (overlap c z + (overlap d z + overlap e z))) =
      overlap a z + (overlap b z + (overlap c z + (overlap d z + overlap e z))) := by
  have h t : overlap t z < 8 ^ 9 := (overlap_octal ok _).trans_lt (octal_lt (fun _ => (ite_le_sup ..).trans_lt (by decide)) 9)
  have key {x n} (e : x < n) (hn : 8 ^ 9 + n ≤ 18446744073709551615) : plus (overlap a z) x = overlap a z + x := by
    rw [plus, Nat.sub_sub, Nat.sub_sub_self ((Nat.add_lt_add (h a) e).le.trans hn)]
  have more t {x n} (e : x < n) := Nat.add_lt_add (h t) e
  --> more : ∀ (t : ℕ) {x n : ℕ}, x < n → overlap t z + x < 8 ^ 9 + n
  exact ⟨rfl, fun b => ⟨key (h b) (by decide), fun c => ⟨key (more b (h c)) (by decide), fun d => ⟨key (more b (more c (h d))) (by decide),
    fun e => key (more b (more c (more d (h e)))) (by decide)⟩⟩⟩⟩

theorem Listed.cover_eq (h : Listed L) (hz : Site z) : walk_cover z (pack L 0) (pack L 5) (pack L 10) (pack L 15) L.length = cover L z := by
  have e k : ∑ i ∈ range (k + 5), overlap (L.getD i 0) z = ∑ i ∈ range k, overlap (L.getD i 0) z + walk_five (pack L k) z := by
    simp only [walk_five, Nat.div_one, h.fields, Nat.mod_eq_of_lt (hz.2.2.2.trans (by decide : _ < 4096)), pluses ok]
    --> ⊢ … = … + (overlap (L.getD k 0) z + (overlap (L.getD (k + 1) 0) z + (overlap (L.getD (k + 2) 0) z + (overlap (L.getD (k + 3) 0) z + overlap (L.getD (k + 4) 0) z))))
    simp only [sum_range_succ, add_assoc]
  unfold walk_cover
  --> ⊢ (if L.length ≤ 5 then walk_five (pack L 0) z else walk_five (pack L 0) z + walk_five (pack L 5) z + if L.length ≤ 10 then 0 else walk_five (pack L 10) z + walk_five (pack L 15) z) = cover L z
  split_ifs with h5 h10
  --> h5 : L.length ≤ 5  ⊢ walk_five (pack L 0) z = cover L z
  · rw [← h.sum_overlap ok hz h5, e 0, sum_range_zero, zero_add]
  --> h5 : ¬L.length ≤ 5;  h10 : L.length ≤ 10
  --> ⊢ walk_five (pack L 0) z + walk_five (pack L 5) z + 0 = cover L z
  · rw [← h.sum_overlap ok hz h10, e 5, e 0, sum_range_zero, zero_add, add_zero]
  --> h5 : ¬L.length ≤ 5;  h10 : ¬L.length ≤ 10
  --> ⊢ … + (walk_five (pack L 10) z + walk_five (pack L 15) z) = cover L z
  · rw [← h.sum_overlap ok hz h.length, e 15, e 10, e 5, e 0, sum_range_zero, zero_add, ← add_assoc]

theorem free_eq (s : ℕ) : walk_free s = ∑ k ∈ range 9, (1 - s / 8 ^ k % 8) := by
  have key e : walk_zeros (e % 512) = 1 - e % 8 + (1 - e / 8 % 8) + (1 - e / 64 % 8) := by
    have := (facts ok (e % 512) 0 ⟨(e.mod_lt (by decide)).trans (by decide), by decide⟩).2.2.2.2
    --> this : walk_zeros (e % 512 % 512) = 1 - e % 512 % 8 + (1 - e % 512 / 8 % 8) + (1 - e % 512 / 64 % 8)
    rwa [Nat.mod_mod, Nat.mod_mul_right_mod e 8 64, Nat.mod_mul_right_div_self e 8 64, Nat.mod_mul_right_mod _ 8 8,
      Nat.mod_mul_right_div_self e 64 8, Nat.mod_mod] at this
  simp only [walk_free, key, sum_range_succ, sum_range_zero, zero_add, Nat.div_div_eq_div_mul, Nat.reduceMul, Nat.reducePow, Nat.div_one, add_assoc]

theorem free_le (s : ℕ) : walk_free s ≤ 9 := (free_eq ok s).trans_le (sum_le_card_nsmul _ _ 1 fun _ _ => Nat.sub_le ..)

theorem Listed.area_cons (h : Listed L) (hp : Packing (tiles L)) (z : ℕ) : walk_free (cover L z) + area L = area (z :: L) := by
  classical
  have key k (hk : k ∈ range 9) : 1 - cover L z / 8 ^ k % 8 = if around z k ∉ nbhd (tiles L) then 1 else 0 := by
    simp only [cover, octal_digit (fun _ => crowd_lt h hp _) (mem_range.1 hk), ← crowd_eq_zero]
    --> ⊢ 1 - crowd L (around z k) = if crowd L (around z k) = 0 then 1 else 0
    cases crowd L _ <;> simp
  rw [area, area, tiles_cons, Set.union_comm, nbhd_union, nbhd_singleton, ← Set.ncard_sdiff_add_ncard _ _ (finite_blk _) (finite_nbhd finite_tiles),
    free_eq ok, sum_congr rfl key, ← card_filter, ← Set.ncard_coe_finset]
  --> ⊢ (↑({i ∈ range 9 | around z i ∉ nbhd (tiles L)})).ncard + (nbhd (tiles L)).ncard = (blk (pt z) \ nbhd (tiles L)).ncard + (nbhd (tiles L)).ncard
  congr 1
  --> ⊢ (↑({i ∈ range 9 | around z i ∉ nbhd (tiles L)})).ncard = (blk (pt z) \ nbhd (tiles L)).ncard
  refine Set.ncard_congr (fun k _ => around z k) (fun k hk => ?_) (fun a b _ _ e => ?_) fun p hp => ?_
  --> k : ℕ;  hk : k ∈ ↑({i ∈ range 9 | around z i ∉ nbhd (tiles L)})
  --> ⊢ around z k ∈ blk (pt z) \ nbhd (tiles L)
  · exact (mem_filter.1 hk).imp_left fun e => near_around (mem_range.1 e)
  --> a b : ℕ;  x✝¹ : a ∈ ↑({i ∈ range 9 | around z i ∉ nbhd (tiles L)})
  --> x✝ : b ∈ ↑({i ∈ range 9 | around z i ∉ nbhd (tiles L)});  e : around z a = around z b  ⊢ a = b
  · simp only [around, Prod.ext_iff, sub_left_inj, Nat.cast_inj, add_right_inj] at e
    --> e : a % 3 = b % 3 ∧ a / 3 = b / 3
    exact Nat.ext_div_mod e.2 e.1
  --> p : Pt;  hp : p ∈ blk (pt z) \ nbhd (tiles L)
  --> ⊢ ∃ a, ∃ (_ : a ∈ ↑({i ∈ range 9 | around z i ∉ nbhd (tiles L)})), around z a = p
  · obtain ⟨k, hk, rfl⟩ : ∃ k < 9, around z k = p := by
      have := hp.1
      --> this : p ∈ blk (pt z)
      simp only [mem_blk, Near, pt_def, around, Prod.ext_iff] at this ⊢
      --> this : ↑(z % 64) - 24 ≤ p.1 + 1 ∧ p.1 ≤ ↑(z % 64) - 24 + 1 ∧ ↑(z / 64) - 24 ≤ p.2 + 1 ∧ p.2 ≤ ↑(z / 64) - 24 + 1
      --> ⊢ ∃ k < 9, ↑(z % 64 + k % 3) - 25 = p.1 ∧ ↑(z / 64 + k / 3) - 25 = p.2
      generalize z % 64 = x, z / 64 = y at this ⊢
      --> x y : ℕ;  this : ↑x - 24 ≤ p.1 + 1 ∧ p.1 ≤ ↑x - 24 + 1 ∧ ↑y - 24 ≤ p.2 + 1 ∧ p.2 ≤ ↑y - 24 + 1
      --> ⊢ ∃ k < 9, ↑(x + k % 3) - 25 = p.1 ∧ ↑(y + k / 3) - 25 = p.2
      obtain ⟨a, ha⟩ := Int.le.dest this.1
      --> a : ℕ;  ha : ↑x - 24 + ↑a = p.1 + 1
      obtain ⟨b, hb⟩ := Int.le.dest this.2.2.1
      --> b : ℕ;  hb : ↑y - 24 + ↑b = p.2 + 1
      refine ⟨a + 3 * b, by omega, ?_⟩
      --> ⊢ ↑(x + (a + 3 * b) % 3) - 25 = p.1 ∧ ↑(y + (a + 3 * b) / 3) - 25 = p.2
      simp only [(Nat.div_mod_unique (c := a) (d := b) three_pos).2 ⟨rfl, by omega⟩]
      --> ⊢ ↑(x + a) - 25 = p.1 ∧ ↑(y + b) - 25 = p.2
      omega
    --> ⊢ ∃ a, ∃ (_ : a ∈ ↑({i ∈ range 9 | around z i ∉ nbhd (tiles L)})), around z a = around z k
    exact ⟨k, mem_filter.2 ⟨mem_range.2 hk, hp.2⟩, rfl⟩

omit ok in
theorem cut_field (t : ℕ) (h : x < 5) :
    bxor (band t (walk_low x / 4096)) (bxor t (band t (walk_low x)) / 4096) = t % 4096 ^ x + t / (4096 * 4096 ^ x) * 4096 ^ x ∧
    band t (walk_low x) * walk_up x / 281474976710656 % 4096 = t / 4096 ^ x % 4096 := by
  obtain ⟨h1, h2, h3, h4⟩ := (by decide +kernel : ∀ x < 5, walk_low x / 4096 = 2 ^ (12 * x) - 1 ∧ walk_low x = 2 ^ (12 + 12 * x) - 1 ∧
    281474976710656 = 2 ^ (12 * x) * walk_up x ∧ 0 < walk_up x) x h
  --> h1 : walk_low x / 4096 = 2 ^ (12 * x) - 1;  h2 : walk_low x = 2 ^ (12 + 12 * x) - 1
  --> h3 : 281474976710656 = 2 ^ (12 * x) * walk_up x;  h4 : 0 < walk_up x
  rw [h1, h2, h3, Nat.mul_div_mul_right _ _ h4, show 4096 = 2 ^ 12 from rfl, ← pow_mul, ← pow_add]
  --> ⊢ bxor (band t (2 ^ (12 * x) - 1)) (bxor t (band t (2 ^ (12 + 12 * x) - 1)) / 2 ^ 12) = t % 2 ^ (12 * x) + t / 2 ^ (12 + 12 * x) * 2 ^ (12 * x) ∧ band t (2 ^ (12 + 12 * x) - 1) / 2 ^ (12 * x) % 2 ^ 12 = t / 2 ^ (12 * x) % 2 ^ 12
  generalize 12 * x = k
  --> k : ℕ
  --> ⊢ bxor (band t (2 ^ k - 1)) (bxor t (band t (2 ^ (12 + k) - 1)) / 2 ^ 12) = t % 2 ^ k + t / 2 ^ (12 + k) * 2 ^ k ∧ band t (2 ^ (12 + k) - 1) / 2 ^ k % 2 ^ 12 = t / 2 ^ k % 2 ^ 12
  simp only [band_eq, bxor_eq, Nat.and_two_pow_sub_one_eq_mod]
  --> ⊢ t % 2 ^ k ^^^ (t ^^^ t % 2 ^ (12 + k)) / 2 ^ 12 = … ∧ t % 2 ^ (12 + k) / 2 ^ k % 2 ^ 12 = t / 2 ^ k % 2 ^ 12
  clear * -
  generalize 12 = n
  --> n : ℕ
  --> ⊢ t % 2 ^ k ^^^ (t ^^^ t % 2 ^ (n + k)) / 2 ^ n = t % 2 ^ k + t / 2 ^ (n + k) * 2 ^ k ∧ t % 2 ^ (n + k) / 2 ^ k % 2 ^ n = t / 2 ^ k % 2 ^ n
  refine ⟨?_, by rw [pow_add, Nat.mod_mul_left_div_self, Nat.mod_mod]⟩
  --> ⊢ t % 2 ^ k ^^^ (t ^^^ t % 2 ^ (n + k)) / 2 ^ n = t % 2 ^ k + t / 2 ^ (n + k) * 2 ^ k
  refine Nat.eq_of_testBit_eq fun i => ?_
  --> i : ℕ
  --> ⊢ (t % 2 ^ k ^^^ (t ^^^ t % 2 ^ (n + k)) / 2 ^ n).testBit i = (t % 2 ^ k + t / 2 ^ (n + k) * 2 ^ k).testBit i
  rw [add_comm (t % _), mul_comm, Nat.testBit_two_pow_mul_add _ (t.mod_lt k.two_pow_pos)]
  --> ⊢ … = if i < k then (t % 2 ^ k).testBit i else (t / 2 ^ (n + k)).testBit (i - k)
  simp only [Nat.testBit_xor, Nat.testBit_div_two_pow, Nat.testBit_mod_two_pow, add_comm n, add_lt_add_iff_right, ← add_assoc]
  --> ⊢ (decide (i < k) && t.testBit i ^^ (t.testBit (i + n) ^^ decide (i < k) && t.testBit (i + n))) = if i < k then decide (i < k) && t.testBit i else t.testBit (i - k + k + n)
  split_ifs with e
  --> e : i < k  ⊢ … = (decide (i < k) && t.testBit i)
  exacts [by simp [e], by simp [e, not_lt.1 e]]

theorem Listed.drop_eq (h : Listed L) (h5 : L.length ≤ 5) (hx : x < L.length) :
    walk_drop (pack L 0) x / 281474976710656 = walk_free (cover (L.eraseIdx x) (L.getD x 0)) ∧
    walk_drop (pack L 0) x % 281474976710656 = pack (L.eraseIdx x) 0 := by
  have h' := h.sub (L.eraseIdx_sublist x)
  --> h' : Listed (L.eraseIdx x)
  have h4 : (L.eraseIdx x).length ≤ 4 := Nat.le_of_succ_le_succ ((List.length_eraseIdx_add_one hx).trans_le h5)
  have x5 := hx.trans_le h5
  --> x5 : x < 5
  have lt := h'.pack_lt (k := 0) h4
  --> lt : pack (L.eraseIdx x) 0 < 281474976710656
  have e := h.pack_erase x 0
  --> e : pack (L.eraseIdx x) 0 = walk_erase (pack L 0) (pack L (0 + 5)) (x - 0)
  rw [walk_erase, Nat.sub_zero, if_pos x5, pack_zero (k := 0 + 5) h5, Nat.zero_mod, zero_mul, add_zero, Nat.div_div_eq_div_mul, twelve x5] at e
  --> e : pack (L.eraseIdx x) 0 = pack L 0 % 4096 ^ x + pack L 0 / (4096 * 4096 ^ x) * 4096 ^ x
  refine (Nat.div_mod_unique (by decide)).2 ⟨?_, lt⟩
  --> ⊢ pack (L.eraseIdx x) 0 + 281474976710656 * … = walk_drop (pack L 0) x
  unfold walk_drop
  extract_lets t i low a b s
  --> t i low a b s : ℕ
  --> ⊢ … = a + 281474976710656 * (walk_zeros (s % 512) + walk_zeros (s / 512 % 512) + walk_zeros (s / 262144 % 512))
  have ha : a = pack (L.eraseIdx x) 0 := by simp only [a, low, t, i, (cut_field _ x5).1, ← e, Nat.mod_eq_of_lt lt]
  have hb : b = 4226 - L.getD x 0 := by simp only [b, low, t, i, (cut_field _ x5).2, h.field 0 x x5, zero_add]
  rw [← walk_free, ← h'.sum_overlap ok (h.site _ (getD_mem hx)) h4]
  --> ⊢ pack (L.eraseIdx x) 0 + 281474976710656 * walk_free (∑ i ∈ range 4, overlap ((L.eraseIdx x).getD i 0) (L.getD x 0)) = a + 281474976710656 * walk_free s
  simp only [s, ha, hb, Nat.div_one, h'.fields, pluses ok, sum_range_succ, sum_range_zero, zero_add, add_assoc]

theorem Listed.area5 (h : Listed L) (hp : Packing (tiles L)) (h5 : L.length ≤ 5) : walk_area5 (pack L 0) L.length = area L := by
  let term n k := if n + 1 < L.length then walk_free (if n + 1 < L.length then ∑ i ∈ range k, overlap (L.getD (n + 1 + i) 0) (L.getD n 0) else 0) else 0
  have step n k (hk : n + 1 + k = 5) : (if n < L.length then area (L.drop n) else 9) = term n k + if n + 1 < L.length then area (L.drop (n + 1)) else 9 := by
    by_cases hn : n < L.length; swap
    --> hn : ¬n < L.length
    · simp only [term, if_neg hn, if_neg (mt Nat.lt_of_succ_lt hn)]
    --> hn : n < L.length
    have s := L.drop_sublist (n + 1)
    --> s : (List.drop (n + 1) L).Sublist L
    rw [if_pos hn, List.drop_eq_getElem_cons hn, ← List.getD_eq_getElem _ 0, ← (h.sub s).area_cons ok (hp.mono (tiles_mono s))]
    --> ⊢ walk_free (cover (List.drop (n + 1) L) (L.getD n 0)) + area (List.drop (n + 1) L) = …
    unfold term
    --> ⊢ … = (if n + 1 < L.length then walk_free (if n + 1 < L.length then ∑ i ∈ range k, overlap (L.getD (n + 1 + i) 0) (L.getD n 0) else 0) else 0) + …
    split_ifs with e
    --> e : n + 1 < L.length  ⊢ … = walk_free (∑ i ∈ range k, …) + area (List.drop (n + 1) L)
    · simp only [← (h.sub s).sum_overlap ok (h.site _ (getD_mem hn)) (n := k) (by rw [List.length_drop]; omega), getD_drop]
    --> e : ¬n + 1 < L.length
    --> ⊢ walk_free (cover (List.drop (n + 1) L) (L.getD n 0)) + area (List.drop (n + 1) L) = 0 + 9
    · simp [List.drop_eq_nil_of_le (not_lt.1 e), area, tiles, cover, octal, crowd, free_eq ok]
  trans term 0 4 + term 1 3 + term 2 2 + term 3 1 + if 0 < L.length then 9 else 0
  --> ⊢ walk_area5 (pack L 0) L.length = term 0 4 + term 1 3 + term 2 2 + term 3 1 + if 0 < L.length then 9 else 0
  · simp only [walk_area5, ← walk_free.eq_1, term, Nat.div_one, Nat.div_div_eq_div_mul, Nat.reduceMul, h.fields, pluses ok, sum_range_succ,
      sum_range_zero, zero_add, add_assoc (overlap _ _), Nat.reduceAdd]
  --> ⊢ (term 0 4 + term 1 3 + term 2 2 + term 3 1 + if 0 < L.length then 9 else 0) = area L
  by_cases h0 : 0 < L.length
  --> h0 : 0 < L.length
  · refine .trans (b := if 0 < L.length then area (L.drop 0) else 9) ?_ (if_pos h0)
    --> ⊢ … = if 0 < L.length then area (List.drop 0 L) else 9
    rw [step 0 4 rfl, step 1 3 rfl, step 2 2 rfl, step 3 1 rfl, step 4 0 rfl, if_pos h0, if_neg h5.not_gt, show term 4 0 = 0 from if_neg h5.not_gt]
    --> ⊢ term 0 4 + term 1 3 + term 2 2 + term 3 1 + 9 = term 0 4 + (term 1 3 + (term 2 2 + (term 3 1 + (0 + 9))))
    simp only [add_assoc]
  --> h0 : ¬0 < L.length
  · simp [term, List.length_eq_zero_iff.1 (Nat.eq_zero_of_not_pos h0), area, tiles]

theorem Listed.area_eq (h : Listed L) (hp : Packing (tiles L)) (hl : L.length ≤ 15) : walk_area (pack L 0) (pack L 5) (pack L 10) L.length = area L := by
  induction L with (rw [walk_area.eq_def]; split_ifs with e; exact h.area5 ok hp e)
  --> h : Listed [];  hp : Packing (tiles []);  hl : [].length ≤ 15;  e : ¬[].length ≤ 5
  --> ⊢ walk_free (walk_cover (pack [] 0 % 4096) (pack [] 0 / 4096 + pack [] 5 % 4096 * 281474976710656) (pack [] 5 / 4096 + pack [] 10 % 4096 * 281474976710656) (pack [] 10 / 4096) 0 ([].length - 1)) + walk_area (pack [] 0 / 4096 + pack [] 5 % 4096 * 281474976710656) (pack [] 5 / 4096 + pack [] 10 % 4096 * 281474976710656) (pack [] 10 / 4096) ([].length - 1) = area []
  | nil => exact absurd (by decide) e
  | cons z L ih =>
    --> z : ℕ
    --> ih : Listed L → Packing (tiles L) → L.length ≤ 15 → walk_area (pack L 0) (pack L 5) (pack L 10) L.length = area L
    --> h : Listed (z :: L);  hp : Packing (tiles (z :: L));  hl : (z :: L).length ≤ 15
    --> e : ¬(z :: L).length ≤ 5  ⊢ (long)
    have s := L.sublist_cons_self z
    --> s : L.Sublist (z :: L)  ⊢ (long)
    have e := h.pack_tail 10
    --> e : pack (z :: L) 10 / 4096 + pack (z :: L) (10 + 5) % 4096 * 281474976710656 = pack L 10  ⊢ (long)
    rw [pack_zero (k := 10 + 5) hl, Nat.zero_mod, zero_mul, add_zero] at e
    --> e : pack (z :: L) 10 / 4096 = pack L 10  ⊢ (long)
    replace hp := hp.mono (tiles_mono s)
    --> hp : Packing (tiles L)  ⊢ (long)
    replace hl := s.length_le.trans hl
    --> hl : L.length ≤ 15  ⊢ (long)
    rw [h.pack_tail 0, h.pack_tail 5, e, (h.fields 0).1, ← (h.sub s).area_cons ok hp, ← ih (h.sub s) hp hl,
      ← (h.sub s).cover_eq ok (h.site z (.head _)), pack_zero hl]
    --> ⊢ walk_free (walk_cover ((z :: L).getD 0 0) (pack L 0) (pack L 5) (pack L 10) 0 ((z :: L).length - 1)) + walk_area (pack L 0) (pack L 5) (pack L 10) ((z :: L).length - 1) = walk_free (walk_cover z (pack L 0) (pack L 5) (pack L 10) 0 L.length) + …
    rfl

end Walk

end

section -- Walk3.Step


/-! The recursion for `F`, and the children of a state. -/

namespace Walk

open Finset Engine Numerics RSA

structure State (U : Set Pt) (L : List ℕ) (n : ℕ) : Prop extends Listed L where
  valid : Valid U (tiles L)
  count : U.ncard ≤ n + area L

/-- The time for which `p` is blocked from outside. -/
noncomputable def gap (U J : Set Pt) (p : Pt) : ℝ := F U J - F (U ∪ blk p) J

open Classical in
noncomputable def active (U J : Set Pt) : Finset ℕ := {y ∈ range 4096 | pt y ∈ U \ nbhd J}

noncomputable def gaps (U J : Set Pt) : ℝ := ∑ y ∈ active U J, gap U J (pt y)

/-- The value of a state, or if it is bare, the part due to its branching. -/
noncomputable def payoff (U : Set Pt) (L : List ℕ) (n bare : ℕ) : ℝ := if bare = 0 then F U (tiles L) else gaps U (tiles L) / n

variable {U J : Set Pt} {L : List ℕ} {n x y w i win : ℕ}

theorem mem_active : y ∈ active U J ↔ y < 4096 ∧ pt y ∈ U \ nbhd J := by simp [active]

theorem disjoint_le (h : Valid U J) (p : Pt) (s : Finset ℕ) (X : ℕ → Set Pt) (v : ℕ → Pt)
    (hv : ∀ i ∈ s, v i ∉ U ∧ Near p (v i) ∧ blk (v i) ⊆ X i ∧ ∀ k < i, v k ≠ v i ∧ v k ∈ X i) :
    ∑ i ∈ s, F (U ∪ X i) (J ∪ {v i}) ≤ gap U J p := by
  have := h.rule_le .univ s.insertNone (fun _ => 1) (·.elim (blk p) X) (·.elim ∅ ({v ·})) 0 1 (by simp)
    (by simpa [Option.forall] using fun i hi => (hv i hi).1) fun P _ _ => ?_
  --> this : ∑ i ∈ insertNone s, 1 * F (U ∪ i.elim (blk p) X ∪ nbhd (i.elim ∅ fun x => {v x})) (J ∪ i.elim ∅ fun x => {v x}) + 0 * F (U ∪ Set.univ) J ≤ 1 * F U J
  · simp only [sum_insertNone, Option.elim, nbhd_empty, nbhd_singleton, Set.union_empty, one_mul, zero_mul, add_zero] at this
    --> this : F (U ∪ blk p) J + ∑ x ∈ s, F (U ∪ X x ∪ blk (v x)) (J ∪ {v x}) ≤ F U J
    refine (sum_congr rfl fun i hi => ?_).trans_le (le_sub_left_of_add_le this)
    --> i : ℕ;  hi : i ∈ s  ⊢ F (U ∪ X i) (J ∪ {v i}) = F (U ∪ X i ∪ blk (v i)) (J ∪ {v i})
    rw [Set.union_assoc, Set.union_eq_left.2 (hv i hi).2.2.1]
  --> P : Set Pt;  x✝¹ : P ⊆ Set.univ \ U;  x✝ : Packing P
  --> ⊢ ((∑ i ∈ insertNone s, if P ∩ (i.elim (blk p) X ∪ i.elim ∅ fun x => {v x}) = i.elim ∅ fun x => {v x} then 1 else 0) + if P = ∅ then 0 else 0) ≤ 1
  rw [ite_self, add_zero, sum_boole, Nat.cast_le_one, card_le_one]
  --> ⊢ ∀ a ∈ {x ∈ insertNone s | P ∩ (x.elim (blk p) X ∪ x.elim ∅ fun x => {v x}) = x.elim ∅ fun x => {v x}}, ∀ b ∈ {x ∈ insertNone s | P ∩ (x.elim (blk p) X ∪ x.elim ∅ fun x => {v x}) = x.elim ∅ fun x => {v x}}, a = b
  have key {A B K : Set Pt} {z} (h : P ∩ A = {z}) (k : P ∩ (B ∪ K) = K) (e : z ∈ B) : z ∈ K := k.subset ⟨(h.superset rfl).1, .inl e⟩
  simp only [mem_filter]
  --> ⊢ ∀ (a : Option ℕ), (a ∈ insertNone s ∧ P ∩ (a.elim (blk p) X ∪ a.elim ∅ fun x => {v x}) = a.elim ∅ fun x => {v x}) → ∀ (b : Option ℕ), (b ∈ insertNone s ∧ P ∩ (b.elim (blk p) X ∪ b.elim ∅ fun x => {v x}) = b.elim ∅ fun x => {v x}) → a = b
  rintro (_ | i) hi (_ | k) hk <;> simp only [some_mem_insertNone, Option.elim] at hi hk
  --> hi hk : none ∈ insertNone s ∧ P ∩ (blk p ∪ ∅) = ∅  ⊢ none = none
  · rfl
  --> hi : none ∈ insertNone s ∧ P ∩ (blk p ∪ ∅) = ∅;  k : ℕ;  hk : k ∈ s ∧ P ∩ (X k ∪ {v k}) = {v k}
  --> ⊢ none = some k
  · cases key hk.2 hi.2 (hv k hk.1).2.1
  --> i : ℕ;  hk : none ∈ insertNone s ∧ P ∩ (blk p ∪ ∅) = ∅;  hi : i ∈ s ∧ P ∩ (X i ∪ {v i}) = {v i}
  --> ⊢ some i = none
  · cases key hi.2 hk.2 (hv i hi.1).2.1
  --> i k : ℕ;  hi : i ∈ s ∧ P ∩ (X i ∪ {v i}) = {v i};  hk : k ∈ s ∧ P ∩ (X k ∪ {v k}) = {v k}
  --> ⊢ some i = some k
  · refine congrArg _ (le_antisymm (not_lt.1 fun l => ?_) (not_lt.1 fun l => ?_))
    --> l : k < i  ⊢ False
    exacts [((hv i hi.1).2.2.2 k l).elim fun a b => a (key hk.2 hi.2 b :), ((hv k hk.1).2.2.2 i l).elim fun a b => a (key hi.2 hk.2 b :)]

theorem gap_nonneg (h : Valid U J) (p : Pt) : 0 ≤ gap U J p := disjoint_le h p ∅ ⊥ 0 (by simp)

theorem State.recursion (h : State U L n) :
    (if L.length = 0 then 1 else 0) + ∑ x ∈ range L.length, F U (tiles (L.eraseIdx x)) + gaps U (tiles L) ≤ n * F U (tiles L) := by
  obtain ⟨s, hs⟩ := (h.valid.finite.sdiff (t := nbhd (tiles L))).exists_finset_coe
  --> s : Finset Pt;  hs : ↑s = U \ nbhd (tiles L)
  have h1 := h.valid.balance_bijOn (s := s) (p := id) (t := range L.length) (q := fun x => pt (L.getD x 0)) (hs ▸ Set.bijOn_id _)
    ⟨fun x hx => mem_tiles.2 (getD_mem (mem_range.1 hx)), fun a ha b hb e => ?_, ?_⟩
  --> h1 : ∑ i ∈ s, F (U ∪ blk (id i)) (tiles L) = (if tiles L = ∅ then 1 else 0) + ∑ i ∈ range L.length, F U (tiles L \ {pt (L.getD i 0)})
  · have h2 : gaps U (tiles L) ≤ ∑ p ∈ s, gap U (tiles L) p := by
      rw [gaps, ← sum_image pt_injective.injOn]
      --> ⊢ ∑ x ∈ image pt (active U (tiles L)), gap U (tiles L) x ≤ ∑ p ∈ s, gap U (tiles L) p
      exact sum_le_sum_of_subset_of_nonneg (image_subset_iff.2 fun y hy => hs.superset (mem_active.1 hy).2) fun _ _ _ => gap_nonneg h.valid _
    have h3 := Set.ncard_sdiff_add_ncard_of_subset h.valid.nbhd_sub h.valid.finite ▸ h.count
    --> h3 : (U \ nbhd (tiles L)).ncard + (nbhd (tiles L)).ncard ≤ n + area L
    rw [← hs, Set.ncard_coe_finset, area, add_le_add_iff_right] at h3
    --> h3 : #s ≤ n
    grw [sum_congr rfl fun x hx => congrArg _ (h.tiles_erase (mem_range.1 hx)),
      if_congr (Q := tiles L = ∅) (by simp [tiles, Set.eq_empty_iff_forall_notMem (s := {z | z ∈ L}), List.eq_nil_iff_forall_not_mem]) rfl rfl,
      ← h1, h2, ← h3]
    --> ⊢ ∑ i ∈ s, F (U ∪ blk (id i)) (tiles L) + ∑ p ∈ s, gap U (tiles L) p ≤ ↑(#s) * F U (tiles L)
    exacts [by simp [gap], F_nonneg _ _]
  --> a : ℕ;  ha : a ∈ ↑(range L.length);  b : ℕ;  hb : b ∈ ↑(range L.length)
  --> e : (fun x => pt (L.getD x 0)) a = (fun x => pt (L.getD x 0)) b  ⊢ a = b
  · simpa [mem_range.1 ha, mem_range.1 hb, h.nodup.getElem_inj_iff] using pt_injective e
  --> ⊢ Set.SurjOn (fun x => pt (L.getD x 0)) (↑(range L.length)) (tiles L)
  · rintro _ ⟨z, hz : z ∈ L, rfl⟩
    --> z : ℕ;  hz : z ∈ L  ⊢ pt z ∈ (fun x => pt (L.getD x 0)) '' ↑(range L.length)
    obtain ⟨i, hi, rfl⟩ := List.getElem_of_mem hz
    --> i : ℕ;  hi : i < L.length;  hz : L[i] ∈ L
    --> ⊢ pt L[i] ∈ (fun x => pt (L.getD x 0)) '' ↑(range L.length)
    exact ⟨i, by simp [hi]⟩

theorem gaps_nonneg (h : Valid U J) : 0 ≤ gaps U J := sum_nonneg fun _ _ => gap_nonneg h _

theorem payoff_nonneg (h : Valid U (tiles L)) (n bare : ℕ) : 0 ≤ payoff U L n bare :=
  ite_nonneg (F_nonneg ..) (div_nonneg (gaps_nonneg h) n.cast_nonneg)

theorem State.pos (h : State U L n) : 0 < n := by
  obtain ⟨a, ha, -⟩ := h.valid.exists_active
  --> a : Pt;  ha : a ∈ U \ nbhd (tiles L)
  exact pos_of_lt_add_left ((Set.ncard_lt_ncard ⟨h.valid.nbhd_sub, fun e => ha.2 (e ha.1)⟩ h.valid.finite).trans_le h.count)

structure Child (U : Set Pt) (L : List ℕ) (y code v n : ℕ) : Prop extends Listed L where
  small : code < 512
  inside : Inside y
  state : L.length ≠ 20 → State (U ∪ added y code) (v :: L) n

theorem code_ne (h : walk_code w i ≠ 0) : (w < walk_menus ∧ i < 8) ∧ walk_code w i < 512 := by
  have e := (ite_ne_right_iff.1 h).1
  --> e : w < walk_menus ∧ i < 8
  exact ⟨e, (if_pos e).trans_lt (Nat.mod_lt _ (by decide))⟩

def target (y code : ℕ) : ℕ := y + code % 4 + code / 4 % 4 * 64 - 130

theorem pt_eq {r : ℕ} (h : x + 64 * r = y ∧ x < 64) : y % 64 = x ∧ pt y = ((x - 24, r - 24) : Pt) := by
  obtain ⟨rfl, rfl⟩ := (Nat.div_mod_unique (by decide)).2 h
  --> h : y % 64 + 64 * (y / 64) = y ∧ y % 64 < 64
  --> ⊢ y % 64 = y % 64 ∧ pt y = (↑(y % 64) - 24, ↑(y / 64) - 24)
  exact ⟨rfl, rfl⟩

theorem spot_eq {r k : ℕ} (h : x + 64 * r = y ∧ x < 64) (a b : ℕ) (e : a + 9 * b = k ∧ a < 9) : spot y k = ((x + a - 26, r + b - 26) : Pt) := by
  obtain ⟨rfl, rfl⟩ := (Nat.div_mod_unique (by decide)).2 h
  --> h : y % 64 + 64 * (y / 64) = y ∧ y % 64 < 64  ⊢ spot y k = (↑(y % 64) + ↑a - 26, ↑(y / 64) + ↑b - 26)
  obtain ⟨rfl, rfl⟩ := (Nat.div_mod_unique (by decide)).2 e
  --> e : k % 9 + 9 * (k / 9) = k ∧ k % 9 < 9
  --> ⊢ spot y k = (↑(y % 64) + ↑(k % 9) - 26, ↑(y / 64) + ↑(k / 9) - 26)
  rfl

/-- The kernel is slow on `omega`'s proofs about division and truncated subtraction, so they are removed first. -/
theorem target_spec {a b t : ℕ} {v : Pt} (hy : Inside y) (ha : a ≠ 0) (hb : b ≠ 0) (ha' : a < 4) (hb' : b < 4)
    (ht : y + a + b * 64 - 130 = t) (hv : spot y (a + b * 9) = v) :
    Site t ∧ pt t = v ∧ Near (pt y) v ∧ ∀ p, Near v p → ∃ i < 3, ∃ k < 3, spot y (a + b * 9 + i + 9 * k - 10) = p := by
  obtain ⟨a, rfl⟩ := Nat.exists_eq_add_one_of_ne_zero ha
  --> ha : a + 1 ≠ 0;  ha' : a + 1 < 4;  ht : y + (a + 1) + b * 64 - 130 = t
  --> hv : spot y (a + 1 + b * 9) = v
  --> ⊢ Site t ∧ pt t = v ∧ Near (pt y) v ∧ ∀ (p : Pt), Near v p → ∃ i < 3, ∃ k < 3, spot y (a + 1 + b * 9 + i + 9 * k - 10) = p
  obtain ⟨b, rfl⟩ := Nat.exists_eq_add_one_of_ne_zero hb
  --> hb : b + 1 ≠ 0;  hb' : b + 1 < 4;  ht : y + (a + 1) + (b + 1) * 64 - 130 = t
  --> hv : spot y (a + 1 + (b + 1) * 9) = v
  --> ⊢ Site t ∧ pt t = v ∧ Near (pt y) v ∧ ∀ (p : Pt), Near v p → ∃ i < 3, ∃ k < 3, spot y (a + 1 + (b + 1) * 9 + i + 9 * k - 10) = p
  obtain ⟨x, hx⟩ := Nat.le.dest hy.1
  --> x : ℕ;  hx : 4 + x = y % 64
  obtain ⟨r, hr⟩ := Nat.le.dest (Nat.div_le_div_right (c := 64) hy.2.2.1 : 4 ≤ y / 64)
  --> r : ℕ;  hr : 256 / 64 + r = y / 64
  have e : 4 + x + 64 * (4 + r) = y ∧ 4 + x < 64 := (Nat.div_mod_unique (by decide)).1 ⟨hr.symm, hx.symm⟩
  rw [Inside, ← hx] at hy
  --> hy : 4 ≤ 4 + x ∧ 4 + x < 60 ∧ 256 ≤ y ∧ y < 3840
  clear hx hr ha hb
  rw [Nat.sub_eq_of_eq_add (c := 3 + x + a + 64 * (3 + r + b)) (by rw [← e.1]; ring)] at ht
  --> ht : 3 + x + a + 64 * (3 + r + b) = t
  obtain ⟨h1, h2⟩ := pt_eq ⟨ht, by omega⟩
  --> h1 : t % 64 = 3 + x + a;  h2 : pt t = (↑(3 + x + a) - 24, ↑(3 + r + b) - 24)
  rw [Site, h1, h2, (pt_eq e).2, ← hv, spot_eq e (a + 1) (b + 1) ⟨by ring, ha'.trans (by decide)⟩]
  --> ⊢ (3 ≤ 3 + x + a ∧ 3 + x + a < 61 ∧ 192 ≤ t ∧ t < 3904) ∧ (↑(3 + x + a) - 24, ↑(3 + r + b) - 24) = (↑(4 + x) + ↑(a + 1) - 26, ↑(4 + r) + ↑(b + 1) - 26) ∧ Near (↑(4 + x) - 24, ↑(4 + r) - 24) (↑(4 + x) + ↑(a + 1) - 26, ↑(4 + r) + ↑(b + 1) - 26) ∧ ∀ (p : Pt), Near (↑(4 + x) + ↑(a + 1) - 26, ↑(4 + r) + ↑(b + 1) - 26) p → …
  clear h1
  unfold Near
  refine ⟨by omega, congrArg₂ _ (by omega) (by omega), by omega, fun p hp => ?_⟩
  --> p : Pt
  --> hp : (↑(4 + x) + ↑(a + 1) - 26, ↑(4 + r) + ↑(b + 1) - 26).1 ≤ p.1 + 1 ∧ p.1 ≤ (↑(4 + x) + ↑(a + 1) - 26, ↑(4 + r) + ↑(b + 1) - 26).1 + 1 ∧ (↑(4 + x) + ↑(a + 1) - 26, ↑(4 + r) + ↑(b + 1) - 26).2 ≤ p.2 + 1 ∧ p.2 ≤ (↑(4 + x) + ↑(a + 1) - 26, ↑(4 + r) + ↑(b + 1) - 26).2 + 1
  obtain ⟨i, hi⟩ := Int.le.dest hp.1
  --> i : ℕ;  hi : (↑(4 + x) + ↑(a + 1) - 26, ↑(4 + r) + ↑(b + 1) - 26).1 + ↑i = p.1 + 1
  obtain ⟨k, hk⟩ := Int.le.dest hp.2.2.1
  --> k : ℕ;  hk : (↑(4 + x) + ↑(a + 1) - 26, ↑(4 + r) + ↑(b + 1) - 26).2 + ↑k = p.2 + 1
  exact ⟨i, by omega, k, by omega, (spot_eq e (a + i) (b + k) ⟨Nat.eq_sub_of_add_eq (by ring), by omega⟩).trans (congrArg₂ _ (by omega) (by omega))⟩

variable (ok : walk_ok = 1)
include ok

theorem State.remove (h : State U L n) (hx : x < L.length) : State U (L.eraseIdx x) (n + walk_free (cover (L.eraseIdx x) (L.getD x 0))) := by
  have s := L.eraseIdx_sublist x
  --> s : (L.eraseIdx x).Sublist L
  have v := h.valid.mono (tiles_mono s)
  --> v : Valid U (tiles (L.eraseIdx x))
  refine ⟨h.sub s, v, ?_⟩
  --> ⊢ U.ncard ≤ n + walk_free (cover (L.eraseIdx x) (L.getD x 0)) + area (L.eraseIdx x)
  rw [add_assoc, (h.sub s).area_cons ok v.packing]
  --> ⊢ U.ncard ≤ n + area (L.getD x 0 :: L.eraseIdx x)
  simpa only [area, tiles, (perm_erase hx).mem_iff] using h.count

theorem State.free (h : State U L n) (hy : Inside y) (e : walk_cover y (pack L 0) (pack L 5) (pack L 10) (pack L 15) L.length / 4096 % 8 = 0) :
    pt y ∉ nbhd (tiles L) := by
  rw [h.cover_eq ok ⟨Nat.le_of_succ_le hy.1, hy.2.1.trans (by decide), le_trans (by decide) hy.2.2.1, hy.2.2.2.trans (by decide)⟩] at e
  --> e : cover L y / 4096 % 8 = 0
  rw [← crowd_eq_zero, show pt y = around y 4 from congrArg₂ _ (by push_cast; ring) (by push_cast; ring), ← e]
  --> ⊢ crowd L (around y 4) = cover L y / 4096 % 8
  exact (octal_digit (fun k => crowd_lt h.1 h.valid.packing (around y k)) (by decide : 4 < 9)).symm

theorem move_spec {code : ℕ} (hy : Inside y) (e : walk_code w i = code) (hc : code ≠ 0) :
    let v := spot y (walk_spot code)
    Site (target y code) ∧ pt (target y code) = v ∧ Near (pt y) v ∧ blk v ⊆ added y code ∧
      ∀ k < i, spot y (walk_spot (walk_code w k)) ≠ v ∧ spot y (walk_spot (walk_code w k)) ∈ added y code := by
  have h := (code_ne (e ▸ hc)).1
  --> h : w < walk_menus ∧ i < 8
  have hw := (of_flag (walk_ok.eq_def.symm.trans ok)).1
  --> hw : walk_menus ≤ 512
  have key k (hk : k < 9) : walk_move_ok w i code k = 1 := by
    simpa only [(Nat.div_mod_unique (d := w) (by decide)).2 ⟨rfl, h.2⟩, e, Nat.mod_eq_of_lt hk] using (facts ok (i + 8 * w) k (by omega)).1
  replace key k hk := (of_flag ((walk_move_ok.eq_def ..).symm.trans (key k hk))).resolve_left hc
  --> key : ∀ k < 9, code % 4 ≠ 0 ∧ code / 4 % 4 ≠ 0 ∧ bit (walk_shape code) (walk_spot code + k % 3 + 9 * (k / 3) - 10) = 1 ∧ (i ≤ k ∨ walk_spot (walk_code w k) ≠ walk_spot code ∧ bit (walk_shape code) (walk_spot (walk_code w k)) = 1)
  have h4 k (hk : k < i) := (key k (by omega)).2.2.2.resolve_left hk.not_ge
  --> h4 : ∀ k < i, walk_spot (walk_code w k) ≠ walk_spot code ∧ bit (walk_shape code) (walk_spot (walk_code w k)) = 1
  obtain ⟨h1, h2, -⟩ := key 0 (by decide)
  --> h1 : code % 4 ≠ 0;  h2 : code / 4 % 4 ≠ 0
  obtain ⟨e1, e2, e3, e4⟩ := target_spec hy h1 h2 (Nat.mod_lt _ (by decide)) (Nat.mod_lt _ (by decide)) rfl rfl
  --> e1 : Site (y + code % 4 + code / 4 % 4 * 64 - 130)
  --> e2 : pt (y + code % 4 + code / 4 % 4 * 64 - 130) = spot y (code % 4 + code / 4 % 4 * 9)
  --> e3 : Near (pt y) (spot y (code % 4 + code / 4 % 4 * 9))
  --> e4 : ∀ (p : Pt), Near (spot y (code % 4 + code / 4 % 4 * 9)) p → ∃ i < 3, ∃ k < 3, spot y (code % 4 + code / 4 % 4 * 9 + i + 9 * k - 10) = p
  refine ⟨e1, e2, e3, fun p hp => ?_, fun k hk => ⟨(spot_injective y).ne (h4 k hk).1, mem_added.2 (bit_one.1 (h4 k hk).2)⟩⟩
  --> p : Pt;  hp : p ∈ blk (spot y (walk_spot code))  ⊢ p ∈ added y code
  obtain ⟨a, ha, b, hb, rfl⟩ := e4 p hp
  --> a : ℕ;  ha : a < 3;  b : ℕ;  hb : b < 3
  --> hp : spot y (code % 4 + code / 4 % 4 * 9 + a + 9 * b - 10) ∈ blk (spot y (walk_spot code))
  --> ⊢ spot y (code % 4 + code / 4 % 4 * 9 + a + 9 * b - 10) ∈ added y code
  refine mem_added.2 (bit_one.1 ?_)
  --> ⊢ bit (walk_shape code) (code % 4 + code / 4 % 4 * 9 + a + 9 * b - 10) = 1
  simpa only [(Nat.div_mod_unique (d := b) three_pos).2 ⟨rfl, ha⟩, walk_spot] using (key (a + 3 * b) (by clear * - ha hb; omega)).2.2.1

theorem State.child (h : State U L n) (hy : Inside y) (hw : Sees U y win) {code : ℕ} (e : walk_code w i = code)
    (hc : code ≠ 0 ∧ bit win (walk_spot code) ≠ 1) : spot y (walk_spot code) ∉ U ∧ Child U L y code (target y code)
      (n + pop (bxor (walk_shape code) (band (walk_shape code) win)) - walk_free (walk_cover (target y code) (pack L 0) (pack L 5) (pack L 10) (pack L 15) L.length)) := by
  obtain ⟨h1, h2, -, h3, -⟩ := move_spec ok hy e hc.1
  --> h1 : Site (target y code);  h2 : pt (target y code) = spot y (walk_spot code)
  --> h3 : blk (spot y (walk_spot code)) ⊆ added y code
  have hs : code < 512 := e ▸ (code_ne (e ▸ hc.1)).2
  have hU := mt (hw _ (shape_bit ok hs (mem_added.1 (h3 (Near.refl _))))).2 (mt bit_one.2 hc.2)
  --> hU : spot y (walk_spot code) ∉ U
  refine ⟨hU, h.1, hs, hy, fun hl => ?_⟩
  --> hl : L.length ≠ 20  ⊢ State (U ∪ added y code) (target y code :: L) …
  rw [← h2] at hU h3
  --> h3 : blk (pt (target y code)) ⊆ added y code;  hU : pt (target y code) ∉ U
  have hL e := hU (h.valid.sub (mem_tiles.2 e))
  --> hL : target y code ∈ L → False
  refine ⟨h.cons h1 hL hl, tiles_cons ▸ h.valid.extend (h.valid.finite.union (finite_added ok hs)) Set.subset_union_left
    (nbhd_singleton ▸ h3.trans Set.subset_union_right) (by simpa) packing_singleton, ?_⟩
  --> ⊢ (U ∪ added y code).ncard ≤ … - … + area (target y code :: L)
  grw [hw.card ok h.valid.finite hs, h.count, ← h.area_cons ok h.valid.packing, h.cover_eq ok h1]
  --> ⊢ n + area L + … ≤ n + pop (bxor (walk_shape code) (band (walk_shape code) win)) - walk_free (cover L (target y code)) + (walk_free (cover L (target y code)) + area L)
  clear * -
  omega

theorem State.moves (h : State U L n) (hy : Inside y) (hw : Sees U y win) (w : ℕ) :
    ∑ i ∈ range 8 with walk_code w i ≠ 0 ∧ bit win (walk_spot (walk_code w i)) ≠ 1,
      F (U ∪ added y (walk_code w i)) (tiles (target y (walk_code w i) :: L)) ≤ gap U (tiles L) (pt y) := by
  refine (sum_congr rfl fun i hi => ?_).trans_le (disjoint_le h.valid _ _ (fun i => added y (walk_code w i))
    (fun i => spot y (walk_spot (walk_code w i))) fun i hi => ?_) <;> replace hi := (mem_filter.1 hi).2
  --> i : ℕ;  hi : walk_code w i ≠ 0 ∧ bit win (walk_spot (walk_code w i)) ≠ 1
  --> ⊢ … = F (U ∪ added y (walk_code w i)) (tiles L ∪ {spot y (walk_spot (walk_code w i))})
  · rw [tiles_cons, (move_spec ok hy rfl hi.1).2.1]
  --> i : ℕ;  hi : walk_code w i ≠ 0 ∧ bit win (walk_spot (walk_code w i)) ≠ 1
  --> ⊢ spot y (walk_spot (walk_code w i)) ∉ U ∧ Near (pt y) (spot y (walk_spot (walk_code w i))) ∧ blk (spot y (walk_spot (walk_code w i))) ⊆ added y (walk_code w i) ∧ ∀ k < i, spot y (walk_spot (walk_code w k)) ≠ spot y (walk_spot (walk_code w i)) ∧ spot y (walk_spot (walk_code w k)) ∈ added y (walk_code w i)
  · exact ⟨(h.child ok hy hw rfl hi).1, (move_spec ok hy rfl hi.1).2.2⟩

end Walk

end

section -- Walk3.Mean


/-! Bounds on the means of functions that use only some of the draw's numbers. -/

namespace Walk

open MeasureTheory ProbabilityTheory Finset Chance Engine
open scoped ENNReal

@[reducible] def knowing (s : Set ℕ) : MeasurableSpace Draw := ⨆ j ∈ s, .comap (uniform · j) inferInstance

theorem knowing_le (s : Set ℕ) : knowing s ≤ .pi := iSup₂_le fun j _ => (measurable_uniform j).comap_le

def MeanOn (s : Set ℕ) (X : Draw → ℝ) (m : ℝ) : Prop :=
  ∃ g : Draw → ℝ≥0∞, Measurable[knowing s] g ∧ (∀ d, .ofReal (X d) ≤ g d) ∧ ∫⁻ d, g d ∂law ≤ .ofReal m

variable {s t : Set ℕ} {X Y : Draw → ℝ} {a b : ℝ} {j n k : ℕ}

theorem MeanOn.meanLE (h : MeanOn s X a) : MeanLE X a := h.imp fun _ h => ⟨h.1.mono (knowing_le s) le_rfl, h.2⟩

theorem MeanOn.subset (h : MeanOn s X a) (e : s ⊆ t) : MeanOn t X a := h.imp fun _ h => ⟨h.1.mono (biSup_mono e) le_rfl, h.2⟩

theorem MeanOn.of_le (h : ∀ d, X d ≤ a) : MeanOn s X a := ⟨_, measurable_const, fun d => ENNReal.ofReal_le_ofReal (h d), by simp⟩

theorem MeanOn.mono (h : MeanOn s X a) (hY : ∀ d, Y d ≤ X d) (e : a ≤ b) : MeanOn s Y b :=
  h.imp fun _ h => ⟨h.1, fun d => (ENNReal.ofReal_le_ofReal (hY d)).trans (h.2.1 d), h.2.2.trans (ENNReal.ofReal_le_ofReal e)⟩

theorem MeanOn.add (h : MeanOn s X a) (k : MeanOn s Y b) (ha : 0 ≤ a) (hb : 0 ≤ b) : MeanOn s (fun d => X d + Y d) (a + b) := by
  obtain ⟨f, h1, h2, h3⟩ := h
  --> f : Draw → ℝ≥0∞;  h1 : Measurable f;  h2 : ∀ (d : Draw), ENNReal.ofReal (X d) ≤ f d
  --> h3 : ∫⁻ (d : Draw), f d ∂law ≤ ENNReal.ofReal a
  obtain ⟨g, k1, k2, k3⟩ := k
  --> g : Draw → ℝ≥0∞;  k1 : Measurable g;  k2 : ∀ (d : Draw), ENNReal.ofReal (Y d) ≤ g d
  --> k3 : ∫⁻ (d : Draw), g d ∂law ≤ ENNReal.ofReal b
  refine ⟨fun d => f d + g d, h1.add k1, fun d => ENNReal.ofReal_add_le.trans (add_le_add (h2 d) (k2 d)), ?_⟩
  --> ⊢ ∫⁻ (d : Draw), (fun d => f d + g d) d ∂law ≤ ENNReal.ofReal (a + b)
  rw [lintegral_add_left (h1.mono (knowing_le s) le_rfl), ENNReal.ofReal_add ha hb]
  --> ⊢ ∫⁻ (a : Draw), f a ∂law + ∫⁻ (a : Draw), g a ∂law ≤ ENNReal.ofReal a + ENNReal.ofReal b
  exact add_le_add h3 k3

theorem MeanOn.sum {X : ℕ → Draw → ℝ} {a : ℕ → ℝ} (h : ∀ i < n, MeanOn s (X i) (a i)) (ha : ∀ i, 0 ≤ a i) :
    MeanOn s (fun d => ∑ i ∈ range n, X i d) (∑ i ∈ range n, a i) := by
  induction n with
  --> h : ∀ i < 0, MeanOn s (X i) (a i)  ⊢ MeanOn s (fun d => ∑ i ∈ range 0, X i d) (∑ i ∈ range 0, a i)
  | zero => exact .of_le fun _ => le_rfl
  | succ n ih =>
    --> ih : (∀ i < n, MeanOn s (X i) (a i)) → MeanOn s (fun d => ∑ i ∈ range n, X i d) (∑ i ∈ range n, a i)
    --> h : ∀ i < n + 1, MeanOn s (X i) (a i)
    --> ⊢ MeanOn s (fun d => ∑ i ∈ range (n + 1), X i d) (∑ i ∈ range (n + 1), a i)
    simp only [sum_range_succ, Nat.forall_lt_succ_right] at h ⊢
    --> h : (∀ m < n, MeanOn s (X m) (a m)) ∧ MeanOn s (X n) (a n)
    --> ⊢ MeanOn s (fun d => ∑ i ∈ range n, X i d + X n d) (∑ i ∈ range n, a i + a n)
    exact (ih h.1).add h.2 (sum_nonneg' ha) (ha n)

theorem MeanOn.mul (h : MeanOn s X a) (k : MeanOn t Y b) (e : Disjoint s t) (hX : ∀ d, 0 ≤ X d) (ha : 0 ≤ a) :
    MeanOn (s ∪ t) (fun d => X d * Y d) (a * b) := by
  obtain ⟨f, h1, h2, h3⟩ := h
  --> f : Draw → ℝ≥0∞;  h1 : Measurable f;  h2 : ∀ (d : Draw), ENNReal.ofReal (X d) ≤ f d
  --> h3 : ∫⁻ (d : Draw), f d ∂law ≤ ENNReal.ofReal a
  obtain ⟨g, k1, k2, k3⟩ := k
  --> g : Draw → ℝ≥0∞;  k1 : Measurable g;  k2 : ∀ (d : Draw), ENNReal.ofReal (Y d) ≤ g d
  --> k3 : ∫⁻ (d : Draw), g d ∂law ≤ ENNReal.ofReal b
  refine ⟨fun d => f d * g d, (h1.mono (biSup_mono fun _ => Or.inl) le_rfl).mul (k1.mono (biSup_mono fun _ => Or.inr) le_rfl),
    fun d => (ENNReal.ofReal_mul (hX d)).trans_le (mul_le_mul' (h2 d) (k2 d)), ?_⟩
  --> ⊢ ∫⁻ (d : Draw), (fun d => f d * g d) d ∂law ≤ ENNReal.ofReal (a * b)
  rw [lintegral_mul_eq_lintegral_mul_lintegral_of_independent_measurableSpace (knowing_le s) (knowing_le t)
    (indep_iSup_of_disjoint (fun j => (measurable_uniform j).comap_le) indep_uniform.iIndep e) h1 k1, ENNReal.ofReal_mul ha]
  --> ⊢ (∫⁻ (ω : Draw), f ω ∂law) * ∫⁻ (ω : Draw), g ω ∂law ≤ ENNReal.ofReal a * ENNReal.ofReal b
  exact mul_le_mul' h3 k3

theorem MeanOn.const_mul (h : MeanOn s X b) (ha : 0 ≤ a) : MeanOn s (fun d => a * X d) (a * b) :=
  (mul (.of_le fun _ => le_rfl) h s.empty_disjoint (fun _ => ha) ha).subset s.empty_union.subset

theorem mean_randint (h : k < n) : MeanOn {j} (fun d => if randint d j n = k then 1 else 0) (1 / n) := by
  have h1 : Measurable[knowing {j}] (uniform · j) := .of_comap_le (le_iSup₂_of_le j rfl le_rfl)
  have h2 : MeasurableSet[knowing {j}] {d | randint d j n = k} :=
    ((measurable_from_nat (f := … (left out)
  refine ⟨Set.indicator _ 1, measurable_const.indicator h2, fun d => ?_, ?_⟩
  --> d : Draw
  --> ⊢ ENNReal.ofReal ((fun d => if randint d j n = k then 1 else 0) d) ≤ {d | randint d j n = k}.indicator 1 d
  · by_cases e : randint d j n = k <;> simp [e]
  --> ⊢ ∫⁻ (d : Draw), {d | randint d j n = k}.indicator 1 d ∂law ≤ ENNReal.ofReal (1 / ↑n)
  · rw [lintegral_indicator_one (knowing_le _ _ h2), ← law_randint j h, ofReal_measureReal]

theorem MeanOn.pick {X : ℕ → Draw → ℝ} {a : ℕ → ℝ} (h : ∀ i, MeanOn s (X i) (a i)) (ha : ∀ i, 0 ≤ a i) (hj : j ∉ s) (hn : 0 < n) :
    MeanOn (insert j s) (fun d => X (randint d j n) d) ((∑ i ∈ range n, a i) / n) := by
  have h0 : (0 : ℝ) ≤ 1 / n := by positivity
  refine (sum fun i hi => (mean_randint hi).mul (h i) (Set.disjoint_singleton_left.2 hj) (fun _ => by positivity) h0)
    (fun i => mul_nonneg h0 (ha i)) |>.mono (fun d => ?_) ?_
  --> d : Draw  ⊢ X (randint d j n) d ≤ ∑ i ∈ range n, (if randint d j n = i then 1 else 0) * X i d
  · simp [randint_lt _ _ hn]
  --> ⊢ ∑ i ∈ range n, 1 / ↑n * a i ≤ (∑ i ∈ range n, a i) / ↑n
  · rw [← mul_sum, one_div_mul_eq_div]

/-- The numbers of the walk whose next number is `j`. -/
def ray (j : ℕ) : Set ℕ := {x | j ≤ x ∧ x % 281474976710656 = j % 281474976710656}

theorem ray_subset : ray (j + 281474976710656) ⊆ ray j := fun _ h => ⟨le_self_add.trans h.1, h.2.trans (Nat.add_mod_right ..)⟩

theorem MeanOn.next {X : ℕ → Draw → ℝ} {a : ℕ → ℝ} (h : ∀ i, MeanOn (ray (j + 281474976710656)) (X i) (a i)) (ha : ∀ i, 0 ≤ a i) (hn : 0 < n) :
    MeanOn (ray j) (fun d => X (randint d j n) d) ((∑ i ∈ range n, a i) / n) :=
  (pick h ha (fun e => by have := e.1; omega) hn).subset (Set.insert_subset ⟨le_rfl, rfl⟩ ray_subset)

/-- A bet on the walks `j` to `j + n - 1`. -/
def Wins (j n : ℕ) (a : ℝ) (X : Draw → ℝ) : Prop :=
  MeanOn {x | j ≤ x % 281474976710656 ∧ x % 281474976710656 < j + n} (fun d => (X d / 2 ^ 32).exp) (a / 2 ^ 28).exp

theorem Wins.mono (h : Wins j n a X) (hn : n ≤ k) (e : ∀ d, Y d + 16 * a ≤ X d + 16 * b) : Wins j k b Y := by
  refine ((h.const_mul (Real.exp_nonneg ((b - a) / 2 ^ 28))).mono (fun d => ?_) ?_).subset fun _ h => ⟨h.1, h.2.trans_le (Nat.add_le_add_left hn j)⟩ <;>
    rw [← Real.exp_add, Real.exp_le_exp]
  --> d : Draw  ⊢ Y d / 2 ^ 32 ≤ (b - a) / 2 ^ 28 + X d / 2 ^ 32
  · linear_combination e d / 2 ^ 32
  --> ⊢ (b - a) / 2 ^ 28 + a / 2 ^ 28 ≤ b / 2 ^ 28
  · exact le_of_eq (by ring)

theorem Wins.none (h : 0 ≤ a) : Wins j n a fun _ => b - b :=
  MeanOn.of_le fun _ => by rw [Real.exp_le_exp, sub_self, zero_div]; /-> ⊢ 0 ≤ a / 2 ^ 28 -/ positivity

theorem Wins.sum {X : ℕ → Draw → ℝ} {a : ℕ → ℝ} (h : ∀ i < n, Wins (j + k * i) k (a i) (X i)) :
    Wins j (k * n) (∑ i ∈ range n, a i) fun d => ∑ i ∈ range n, X i d := by
  induction n with
  --> h : ∀ i < 0, Wins (j + k * i) k (a i) (X i)
  --> ⊢ Wins j (k * 0) (∑ i ∈ range 0, a i) fun d => ∑ i ∈ range 0, X i d
  | zero => exact MeanOn.of_le (by simp)
  | succ n ih =>
    --> ih : (∀ i < n, Wins (j + k * i) k (a i) (X i)) → Wins j (k * n) (∑ i ∈ range n, a i) fun d => ∑ i ∈ range n, X i d
    --> h : ∀ i < n + 1, Wins (j + k * i) k (a i) (X i)
    --> ⊢ Wins j (k * (n + 1)) (∑ i ∈ range (n + 1), a i) fun d => ∑ i ∈ range (n + 1), X i d
    rw [Nat.forall_lt_succ_right] at h
    --> h : (∀ m < n, Wins (j + k * m) k (a m) (X m)) ∧ Wins (j + k * n) k (a n) (X n)
    simp only [sum_range_succ, Wins, add_div, Real.exp_add, mul_add_one, ← add_assoc]
    --> ⊢ MeanOn {x | j ≤ x % 281474976710656 ∧ x % 281474976710656 < j + k * n + k} (fun d => Real.exp ((∑ i ∈ range n, X i d) / 2 ^ 32) * Real.exp (X n d / 2 ^ 32)) (Real.exp ((∑ i ∈ range n, a i) / 2 ^ 28) * Real.exp (a n / 2 ^ 28))
    exact ((ih h.1).mul h.2 (Set.disjoint_left.2 fun _ a b => a.2.not_ge b.1) (fun _ => Real.exp_nonneg _) (Real.exp_nonneg _)).subset
      (Set.union_subset (fun _ h => ⟨h.1, h.2.trans_le le_self_add⟩) fun _ h => ⟨le_self_add.trans h.1, h.2⟩)

end Walk

end

section -- Walk3.Mass


/-! Random functions of a position, and a bound on the sum of their means. -/

namespace Walk

open Finset Chance
open scoped NNReal

abbrev Sample := (pos id : ℕ) → Draw → ℕ

/-- The sum over all `u` of the mean of `X u` is at most `m`. -/
def Mass (m : ℝ) (X : Sample) : Prop :=
  ∃ a : ℕ → ℝ≥0, (∀ u j, MeanOn (ray j) (X u j ·) (a u)) ∧ ∀ s : Finset ℕ, ∑ u ∈ s, (a u : ℝ) ≤ m

variable {X Y : Sample} {m m' : ℝ}

theorem Mass.nonneg (h : Mass m X) : 0 ≤ m := h.elim fun _ h => h.2 ∅

theorem Mass.mono (h : Mass m X) (hm : m ≤ m') : Mass m' X := h.imp fun _ h => ⟨h.1, fun s => (h.2 s).trans hm⟩

theorem Mass.of_le (h : Mass m X) (hY : ∀ u j d, Y u j d ≤ X u j d) : Mass m Y :=
  h.imp fun _ h => ⟨fun u j => (h.1 u j).mono (fun d => Nat.cast_le.2 (hY u j d)) le_rfl, h.2⟩

theorem Mass.later (h : Mass m X) : Mass m fun u j d => X u (j + 281474976710656) d :=
  h.imp fun _ h => ⟨fun u _ => (h.1 u _).subset ray_subset, h.2⟩

theorem Mass.bottom (s k : ℕ) : Mass (k * s) fun u _ _ => if u < k then s else 0 := by
  refine ⟨fun u => (if u ∈ range k then s else 0 : ℕ), fun u _ => .of_le fun _ => by simp only [mem_range]; rfl, fun t => ?_⟩
  --> t : Finset ℕ  ⊢ ∑ u ∈ t, ↑((fun u => ↑(if u ∈ range k then s else 0)) u) ≤ ↑k * ↑s
  norm_cast
  --> ⊢ (∑ x ∈ t, if x ∈ range k then s else 0) ≤ k * s
  grw [sum_ite_mem, inter_subset_right, sum_const, card_range, smul_eq_mul]

theorem Mass.zero (h : 0 ≤ m) : Mass m fun _ _ _ => 0 := (Mass.bottom 0 0).mono (by simpa)

theorem Mass.add (h : Mass m X) (k : Mass m' Y) : Mass (m + m') fun u j d => X u j d + Y u j d := by
  obtain ⟨a, h1, h2⟩ := h
  --> a : ℕ → ℝ≥0;  h1 : ∀ (u j : ℕ), MeanOn (ray j) (fun x => ↑(X u j x)) ↑(a u)
  --> h2 : ∀ (s : Finset ℕ), ∑ u ∈ s, ↑(a u) ≤ m
  obtain ⟨b, k1, k2⟩ := k
  --> b : ℕ → ℝ≥0;  k1 : ∀ (u j : ℕ), MeanOn (ray j) (fun x => ↑(Y u j x)) ↑(b u)
  --> k2 : ∀ (s : Finset ℕ), ∑ u ∈ s, ↑(b u) ≤ m'
  exact ⟨a + b, fun u j => ((h1 u j).add (k1 u j) (a u).2 (b u).2).mono (fun _ => (Nat.cast_add ..).le) le_rfl,
    fun s => sum_add_distrib.trans_le (add_le_add (h2 s) (k2 s))⟩

theorem Mass.sum {X : ℕ → Sample} {m : ℕ → ℝ} (n : ℕ) (h : ∀ i < n, Mass (m i) (X i)) :
    Mass (∑ i ∈ range n, m i) fun u j d => ∑ i ∈ range n, X i u j d := by
  induction n with
  --> h : ∀ i < 0, Mass (m i) (X i)  ⊢ Mass (∑ i ∈ range 0, m i) fun u j d => ∑ i ∈ range 0, X i u j d
  | zero => exact .zero le_rfl
  --> ih : (∀ i < n, Mass (m i) (X i)) → Mass (∑ i ∈ range n, m i) fun u j d => ∑ i ∈ range n, X i u j d
  --> h : ∀ i < n + 1, Mass (m i) (X i)
  --> ⊢ Mass (∑ i ∈ range (n + 1), m i) fun u j d => ∑ i ∈ range (n + 1), X i u j d
  | succ n ih => simpa only [sum_range_succ] using (ih fun i _ => h i (by omega)).add (h n n.lt_add_one)

theorem Mass.ite {p : Prop} [Decidable p] (h : p → Mass m X) : Mass (if p then m else 0) fun u j d => if p then X u j d else 0 := by
  split_ifs with hp
  --> hp : p  ⊢ Mass m fun u j d => X u j d
  exacts [h hp, .zero le_rfl]

theorem Mass.pick {X : ℕ → Sample} {m : ℕ → ℝ} {n : ℕ} {p : ℕ → Prop} {_ : DecidablePred p} (h : ∀ i, p i → Mass (m i) (X i))
    (hY : ∀ u j d, Y u j d ≠ 0 → ∃ i < n, p i ∧ Y u j d = X i u j d) : Mass (∑ i ∈ range n with p i, m i) Y := by
  rw [sum_filter]
  --> ⊢ Mass (∑ a ∈ range n, if p a then m a else 0) Y
  refine (Mass.sum n fun i _ => .ite (h i)).of_le fun u j d => (eq_or_ne (Y u j d) 0).elim (·.trans_le (Nat.zero_le _)) fun e => ?_
  --> u j : ℕ;  d : Draw;  e : Y u j d ≠ 0  ⊢ Y u j d ≤ ∑ i ∈ range n, if p i then X i u j d else 0
  obtain ⟨i, hi, hp, e⟩ := hY u j d e
  --> i : ℕ;  hi : i < n;  hp : p i;  e : Y u j d = X i u j d
  exact le_trans (by rw [if_pos hp, e]) (single_le_sum_of_canonicallyOrdered (mem_range.2 hi))

theorem sum_sum_le {a : ℕ → ℝ} (h : ∀ s : Finset ℕ, ∑ u ∈ s, a u ≤ m) (s : Finset ℕ) (n : ℕ) (f : ℕ → ℕ → ℕ) (p : ℕ → ℕ × ℕ)
    (hf : ∀ u ∈ s, ∀ t < n, p (f u t) = (u, t)) : ∑ u ∈ s, ∑ t ∈ range n, a (f u t) ≤ m := by
  rw [← sum_product', ← sum_image (Set.LeftInvOn.injOn (f₁' := p) fun x hx => hf _ (mem_product.1 hx).1 _ (mem_range.1 (mem_product.1 hx).2))]
  --> ⊢ ∑ x ∈ image (fun x => f x.1 x.2) (s ×ˢ range n), a x ≤ m
  exact h _

theorem Mass.spread (h : Mass m X) (P : ℕ → Prop) [DecidablePred P] (n : ℕ) (f : ℕ → ℕ → ℕ) (p : ℕ → ℕ × ℕ)
    (hf : ∀ u, P u → ∀ t < n, p (f u t) = (u, t)) : Mass m fun u j d => if P u then ∑ t ∈ range n, X (f u t) j d else 0 := by
  obtain ⟨a, h1, h2⟩ := h
  --> a : ℕ → ℝ≥0;  h1 : ∀ (u j : ℕ), MeanOn (ray j) (fun x => ↑(X u j x)) ↑(a u)
  --> h2 : ∀ (s : Finset ℕ), ∑ u ∈ s, ↑(a u) ≤ m
  refine ⟨fun u => if P u then ∑ t ∈ range n, a (f u t) else 0, fun u j => ?_, fun s => ?_⟩
  --> u j : ℕ
  --> ⊢ MeanOn (ray j) (fun x => ↑((fun u j d => …) u j x)) ↑((fun u => if P u then ∑ t ∈ range n, a (f u t) else 0) u)
  · dsimp only
    --> ⊢ MeanOn (ray j) (fun x => ↑(if P u then ∑ t ∈ range n, X (f u t) j x else 0)) ↑(if P u then ∑ t ∈ range n, a (f u t) else 0)
    split_ifs
    --> h✝ : P u  ⊢ MeanOn (ray j) (fun x => ↑(∑ t ∈ range n, X (f u t) j x)) ↑(∑ t ∈ range n, a (f u t))
    · push_cast
      --> ⊢ MeanOn (ray j) (fun x => ∑ x_1 ∈ range n, ↑(X (f u x_1) j x)) (∑ i ∈ range n, ↑(a (f u i)))
      exact .sum (fun _ _ => h1 _ _) fun _ => NNReal.zero_le_coe
    --> h✝ : ¬P u  ⊢ MeanOn (ray j) (fun x => ↑0) ↑0
    · exact .of_le (by simp)
  --> s : Finset ℕ  ⊢ ∑ u ∈ s, ↑((fun u => if P u then ∑ t ∈ range n, a (f u t) else 0) u) ≤ m
  · rw [← NNReal.coe_sum, ← sum_filter]
    --> ⊢ ↑(∑ a_1 ∈ s with P a_1, ∑ t ∈ range n, a (f a_1 t)) ≤ m
    push_cast
    --> ⊢ ∑ x ∈ s with P x, ∑ i ∈ range n, ↑(a (f x i)) ≤ m
    exact sum_sum_le h2 _ n f p fun u hu => hf u (mem_filter.1 hu).2

theorem Mass.shift (h : Mass m X) (lo : ℕ) : Mass m fun u j d => if lo ≤ u then X (u - lo) j d else 0 :=
  h.spread (lo ≤ ·) 1 (fun u _ => u - lo) (fun x => (x + lo, 0)) fun _ h _ e => congrArg₂ _ (Nat.sub_add_cancel h) (Nat.lt_one_iff.1 e).symm

theorem Mass.copies (h : Mass m X) (len n : ℕ) :
    Mass m fun u j d => if u < len then if n = 1 then X u j d else ∑ t ∈ range n, X (u + len * t) j d else 0 := by
  refine (h.spread (· < len) n (· + len * ·) (fun x => (x % len, x / len)) fun u h t _ => ?_).of_le fun u j d => ?_
  --> u : ℕ;  h : u < len;  t : ℕ;  x✝ : t < n  ⊢ ((u + len * t) % len, (u + len * t) / len) = (u, t)
  · exact Prod.ext_iff.2 ((Nat.div_mod_unique h.bot_lt).2 ⟨rfl, h⟩).symm
  --> u j : ℕ;  d : Draw
  --> ⊢ (if u < len then … else 0) ≤ if u < len then ∑ t ∈ range n, X (u + len * t) j d else 0
  · exact (ite_congr rfl (fun _ => ite_eq_right_iff.2 fun e => by simp [e]) fun _ => rfl).le

theorem Mass.refresh (h : Mass m X) {g : ℕ} (hg : 0 < g) : Mass (m / g) fun u j d => X (u * g + randint d j g) (j + 281474976710656) d := by
  obtain ⟨a, h1, h2⟩ := h
  --> a : ℕ → ℝ≥0;  h1 : ∀ (u j : ℕ), MeanOn (ray j) (fun x => ↑(X u j x)) ↑(a u)
  --> h2 : ∀ (s : Finset ℕ), ∑ u ∈ s, ↑(a u) ≤ m
  refine ⟨fun u => (∑ t ∈ range g, a (u * g + t)) / g, fun u j => ?_, fun s => ?_⟩ <;> push_cast
  --> u j : ℕ
  --> ⊢ MeanOn (ray j) (fun x => ↑(X (u * g + randint x j g) (j + 281474976710656) x)) ((∑ i ∈ range g, ↑(a (u * g + i))) / ↑g)
  · exact .next (fun t => h1 (u * g + t) _) (fun _ => NNReal.zero_le_coe) hg
  --> s : Finset ℕ  ⊢ ∑ u ∈ s, (∑ i ∈ range g, ↑(a (u * g + i))) / ↑g ≤ m / ↑g
  · grw [← sum_div, sum_sum_le h2 s g (· * g + ·) fun x => (x / g, x % g)]
    --> ⊢ ∀ u ∈ s, ∀ t < g, ((u * g + t) / g, (u * g + t) % g) = (u, t)
    exact fun u _ t ht => Prod.ext_iff.2 ((Nat.div_mod_unique hg).2 ⟨by ring, ht⟩)

end Walk

end

section -- Walk3.Wager




/-! Betting on one position in each cell. -/

namespace Walk

open Finset Chance Engine Numerics

theorem log_ge {x : ℝ} (hx : 0 < x) : 5 / 2 ≤ x.log + x⁻¹ / 4 + 27 / 4 * (x + 2)⁻¹ := by
  let f (x : ℝ) := x.log + x⁻¹ / 4 + 27 / 4 * (x + 2)⁻¹
  have h (x : ℝ) (hx : 0 < x) : HasDerivAt f ((x - 1) * ((x - 1) / (x * (x + 2))) ^ 2) x := by
    refine (((Real.hasDerivAt_log hx.ne').add ((hasDerivAt_inv hx.ne').div_const 4)).add
      ((((hasDerivAt_id' x).add_const 2).inv (by positivity)).const_mul (27 / 4))).congr_deriv ?_
    --> ⊢ x⁻¹ + -(x ^ 2)⁻¹ / 4 + 27 / 4 * (-1 / (x + 2) ^ 2) = (x - 1) * ((x - 1) / (x * (x + 2))) ^ 2
    field
  have key {a b : ℝ} (ha : 0 < a) (hb : a < b) := exists_hasDerivAt_eq_slope f _ hb
    (fun x hx => (h x (ha.trans_le hx.1)).continuousAt.continuousWithinAt) fun x hx => h x (ha.trans hx.1)
  --> key : ∀ {a b : ℝ}, 0 < a → a < b → ∃ c ∈ Set.Ioo a b, (c - 1) * ((c - 1) / (c * (c + 2))) ^ 2 = (f b - f a) / (b - a)
  refine le_trans (by norm_num [f]) (?_ : f 1 ≤ f x)
  --> ⊢ f 1 ≤ f x
  obtain l | rfl | l := lt_trichotomy x 1
  --> l : x < 1
  · obtain ⟨c, hc, e⟩ := key hx l
    --> c : ℝ;  hc : c ∈ Set.Ioo x 1;  e : (c - 1) * ((c - 1) / (c * (c + 2))) ^ 2 = (f 1 - f x) / (1 - x)
    have := e ▸ mul_nonpos_of_nonpos_of_nonneg (sub_nonpos.2 hc.2.le) (sq_nonneg ((c - 1) / (c * (c + 2))))
    --> this : (f 1 - f x) / (1 - x) ≤ 0
    simpa [div_le_iff₀ (sub_pos.2 l)] using this
  --> hx : 0 < 1  ⊢ f 1 ≤ f 1
  · rfl
  --> l : 1 < x
  · obtain ⟨c, hc, e⟩ := key one_pos l
    --> c : ℝ;  hc : c ∈ Set.Ioo 1 x;  e : (c - 1) * ((c - 1) / (c * (c + 2))) ^ 2 = (f x - f 1) / (x - 1)
    have := e ▸ mul_nonneg (sub_nonneg.2 hc.1.le) (sq_nonneg ((c - 1) / (c * (c + 2))))
    --> this : 0 ≤ (f x - f 1) / (x - 1)
    simpa [le_div_iff₀ (sub_pos.2 l)] using this

theorem succ_div_le (a : ℕ) {b : ℕ} (h : 0 < b) : (a + 1 : ℝ) / b ≤ (a / b : ℕ) + 1 :=
  (div_le_iff₀' (by positivity)).2 (mod_cast Nat.lt_mul_div_succ a h)

theorem loss_le (n : ℕ) {x : ℕ} (h0 : 0 < x) : (10737418240 - walk_loss n x) / 2 ^ 32 ≤ (x / 2 ^ 28 : ℝ).log := by
  induction n using Nat.strong_induction_on generalizing x with | _ n ih
  --> ih : ∀ m < n, ∀ {x : ℕ}, 0 < x → (10737418240 - ↑(walk_loss m x)) / 2 ^ 32 ≤ Real.log (↑x / 2 ^ 28)
  rw [walk_loss.eq_def]
  --> ⊢ (10737418240 - ↑(if n = 0 ∨ 134217728 ≤ x then 288230376151711743 / x + 7782220156096217087 / (x + 536870912) + 2 else walk_loss (n - 1) (2 * x) + 2977044500)) / 2 ^ 32 ≤ Real.log (↑x / 2 ^ 28)
  split_ifs with e
  --> e : n = 0 ∨ 134217728 ≤ x  ⊢ (10737418240 - ↑(… + 2)) / 2 ^ 32 ≤ Real.log (↑x / 2 ^ 28)
  · have h1 := log_ge (x := x / 2 ^ 28) (by positivity)
    --> h1 : 5 / 2 ≤ Real.log (↑x / 2 ^ 28) + (↑x / 2 ^ 28)⁻¹ / 4 + 27 / 4 * (↑x / 2 ^ 28 + 2)⁻¹
    have h2 := succ_div_le 288230376151711743 h0
    --> h2 : (↑288230376151711743 + 1) / ↑x ≤ ↑(288230376151711743 / x) + 1
    have h3 := succ_div_le 7782220156096217087 (b := x + 536870912) (by omega)
    --> h3 : (↑7782220156096217087 + 1) / ↑(x + 536870912) ≤ ↑(7782220156096217087 / (x + 536870912)) + 1
    rw [show (x : ℝ) / 2 ^ 28 + 2 = (x + 536870912) / 2 ^ 28 by ring, inv_div, inv_div] at h1
    --> h1 : 5 / 2 ≤ Real.log (↑x / 2 ^ 28) + 2 ^ 28 / ↑x / 4 + 27 / 4 * (2 ^ 28 / (↑x + 536870912))
    push_cast at h2 h3 ⊢
    --> h2 : (288230376151711743 + 1) / ↑x ≤ ↑(288230376151711743 / x) + 1
    --> h3 : (7782220156096217087 + 1) / (↑x + 536870912) ≤ ↑(7782220156096217087 / (x + 536870912)) + 1
    --> ⊢ (10737418240 - (↑(288230376151711743 / x) + ↑(7782220156096217087 / (x + 536870912)) + 2)) / 2 ^ 32 ≤ Real.log (↑x / 2 ^ 28)
    linear_combination h1 + (h2 + h3) / 2 ^ 32
  --> e : ¬(n = 0 ∨ 134217728 ≤ x)
  --> ⊢ (10737418240 - ↑(walk_loss (n - 1) (2 * x) + 2977044500)) / 2 ^ 32 ≤ Real.log (↑x / 2 ^ 28)
  · have h := ih (n - 1) (Nat.sub_one_lt (not_or.1 e).1) (Nat.mul_pos two_pos h0)
    --> h : (10737418240 - ↑(walk_loss (n - 1) (2 * x))) / 2 ^ 32 ≤ Real.log (↑(2 * x) / 2 ^ 28)
    rw [Nat.cast_mul, Nat.cast_ofNat, mul_div_assoc, Real.log_mul two_ne_zero (by positivity)] at h
    --> h : (10737418240 - ↑(walk_loss (n - 1) (2 * x))) / 2 ^ 32 ≤ Real.log 2 + Real.log (↑x / 2 ^ 28)
    rw [Nat.cast_add, Nat.cast_ofNat]
    --> ⊢ (10737418240 - (↑(walk_loss (n - 1) (2 * x)) + 2977044500)) / 2 ^ 32 ≤ Real.log (↑x / 2 ^ 28)
    linear_combination h + Real.log_two_lt_d9.le

theorem cost_le {s : ℕ} (hs : s < 268435456) (X : ℕ) :
    Real.exp ((10737418240 - walk_cost s X) / 2 ^ 32) ≤ (2 ^ 28)⁻¹ * ((268435456 - s) + X) := by
  unfold walk_cost
  --> ⊢ Real.exp ((10737418240 - ↑(have x := 268435456 - s + min X 4611686018427387904; if X = s then 10737418240 else walk_loss 28 x)) / 2 ^ 32) ≤ (2 ^ 28)⁻¹ * (268435456 - ↑s + ↑X)
  extract_lets x
  --> x : ℕ
  --> ⊢ Real.exp ((10737418240 - ↑(if X = s then 10737418240 else walk_loss 28 x)) / 2 ^ 32) ≤ (2 ^ 28)⁻¹ * (268435456 - ↑s + ↑X)
  split_ifs with e
  --> e : X = s  ⊢ Real.exp ((10737418240 - ↑10737418240) / 2 ^ 32) ≤ (2 ^ 28)⁻¹ * (268435456 - ↑s + ↑X)
  · norm_num [e]
  --> e : ¬X = s
  --> ⊢ Real.exp ((10737418240 - ↑(walk_loss 28 x)) / 2 ^ 32) ≤ (2 ^ 28)⁻¹ * (268435456 - ↑s + ↑X)
  have h0 : 0 < x := by omega
  have hx : (x : ℝ) + s ≤ 268435456 + X := by norm_cast; /-> ⊢ x + s ≤ 268435456 + X -/ omega
  clear_value x
  exact ((Real.le_log_iff_exp_le (by positivity)).1 (loss_le 28 h0)).trans (by linarith)

theorem gain_le (s e C : ℕ) : walk_gain s e C * C ≤ 16 * s * e := by
  unfold walk_gain
  --> ⊢ (have k := C / 4294967296 + 1; if C ≠ 0 then e / C * (16 * s) + e % C / k * (16 * s) / ((C - 1) / k + 1) else 0) * C ≤ 16 * s * e
  extract_lets k
  --> k : ℕ
  --> ⊢ (if C ≠ 0 then e / C * (16 * s) + e % C / k * (16 * s) / ((C - 1) / k + 1) else 0) * C ≤ 16 * s * e
  have h : C ≤ k * ((C - 1) / k + 1) := Nat.le_of_pred_lt (Nat.lt_mul_div_succ _ (by omega))
  clear_value k
  generalize (C - 1) / k + 1 = c at *
  --> c : ℕ;  h : C ≤ k * c
  --> ⊢ (if C ≠ 0 then e / C * (16 * s) + e % C / k * (16 * s) / c else 0) * C ≤ 16 * s * e
  generalize 16 * s = s
  --> ⊢ (if C ≠ 0 then e / C * s + e % C / k * s / c else 0) * C ≤ s * e
  split_ifs
  --> h✝ : C ≠ 0  ⊢ (e / C * s + e % C / k * s / c) * C ≤ s * e
  · linear_combination (e % C / k * s / c : ℕ) * h + k * Nat.div_mul_le_self (e % C / k * s) c
      + s * Nat.div_mul_le_self (e % C) k + s * Nat.div_add_mod e C
  --> h✝ : ¬C ≠ 0  ⊢ 0 * C ≤ s * e
  · simp

theorem scale_le (a b c : ℕ) : c * walk_scale a b c ≤ a * b := by
  unfold walk_scale
  --> ⊢ c * (a / c * b + a % c * b / c) ≤ a * b
  linear_combination Nat.div_mul_le_self (a % c * b) c + b * Nat.div_add_mod a c

/-- `base - W base id` is the logarithm of the winnings of `2 ^ 28` walks, from `id` on. -/
def Bets (m : ℝ) (W : Sample) : Prop := ∀ b j : ℕ, j < 1099511627776 → Wins j 268435456 m fun d => b - W b j d

variable {m m' : ℝ} {X : Sample} {s c k k0 s0 g : ℕ}

theorem Bets.mono (h : Bets m X) (e : m ≤ m') : Bets m' X := fun b j hj => (h b j hj).mono le_rfl fun _ => by linear_combination 16 * e

theorem wins_cell {a : ℕ → NNReal} {j C : ℕ} (h : ∀ u j, MeanOn (ray j) (X u j ·) (a u)) (hs : s < 268435456) (hC : 0 < C)
    (hj : j < 281474976710656) (e u : ℕ) : Wins j 1 ((∑ t ∈ range C, if u + t ∈ range e then (a (u + t) - s : ℝ) else 0) / C) fun d =>
      10737418240 - (if u + randint d j C < e then walk_cost s (X (u + randint d j C) (j + 281474976710656) d) else 10737418240 : ℕ) := by
  have hs' : (0 : ℝ) ≤ 268435456 - s := sub_nonneg.2 (Nat.cast_le_ofNat.2 hs.le)
  let b u : ℝ := (if u ∈ range e then (a u - s : ℝ) else 0) / 2 ^ 28 + 1
  have hb u : 0 ≤ b u ∧ MeanOn (ray (j + 281474976710656))
      (fun d => Real.exp ((10737418240 - (if u < e then walk_cost s (X u (j + 281474976710656) d) else 10737418240 : ℕ)) / 2 ^ 32)) (b u) := by
    simp only [b, mem_range]
    --> ⊢ 0 ≤ (if u < e then ↑(a u) - ↑s else 0) / 2 ^ 28 + 1 ∧ MeanOn (ray (j + 281474976710656)) … ((if u < e then ↑(a u) - ↑s else 0) / 2 ^ 28 + 1)
    split_ifs
    --> h✝ : u < e
    --> ⊢ 0 ≤ (↑(a u) - ↑s) / 2 ^ 28 + 1 ∧ MeanOn (ray (j + 281474976710656)) (fun d => Real.exp ((10737418240 - ↑(walk_cost s (X u (j + 281474976710656) d))) / 2 ^ 32)) ((↑(a u) - ↑s) / 2 ^ 28 + 1)
    · exact ⟨by linear_combination (hs' + (a u).coe_nonneg) / 2 ^ 28, (((MeanOn.of_le fun _ => le_rfl).add (h u _) hs' (a u).2).const_mul
        (by positivity)).mono (fun d => cost_le hs _) (le_of_eq (by ring))⟩
    --> h✝ : ¬u < e
    --> ⊢ 0 ≤ 0 / 2 ^ 28 + 1 ∧ MeanOn (ray (j + 281474976710656)) (fun d => Real.exp ((10737418240 - ↑10737418240) / 2 ^ 32)) (0 / 2 ^ 28 + 1)
    · exact ⟨by simp, .of_le (by simp)⟩
  refine ((MeanOn.next (fun t => (hb (u + t)).2) (fun _ => (hb _).1) hC).mono (fun _ => le_rfl) ?_).subset fun x hx => ?_
  --> ⊢ (∑ i ∈ range C, b (u + i)) / ↑C ≤ Real.exp (… / ↑C / 2 ^ 28)
  · rw [sum_add_distrib, ← sum_div, add_div, div_right_comm, sum_const, card_range, nsmul_one, div_self (by positivity)]
    --> ⊢ (∑ i ∈ range C, if u + i ∈ range e then ↑(a (u + i)) - ↑s else 0) / ↑C / 2 ^ 28 + 1 ≤ …
    exact Real.add_one_le_exp _
  --> x : ℕ;  hx : x ∈ ray j  ⊢ x ∈ {x | j ≤ x % 281474976710656 ∧ x % 281474976710656 < j + 1}
  · have := hx.2.trans (Nat.mod_eq_of_lt hj)
    --> this : x % 281474976710656 = j
    exact ⟨this.ge, this.trans_lt j.lt_add_one⟩

theorem Mass.bets (h : Mass m X) (s e C : ℕ) : Bets (m / C) fun b j d =>
    have M := e / C + min (e % C) 1
    have cell (i u : ℕ) := if u < e then walk_cost s (X u (j + i + 281474976710656) d) else 10737418240
    if s < 268435456 ∧ C ≠ 0 ∧ M < 268435456 then ∑ i ∈ range M, cell i (i * C + randint d (j + i) C) + b - 10737418240 * M - walk_gain s e C else b := by
  intro b j hj
  --> b j : ℕ;  hj : j < 1099511627776  ⊢ Wins j 268435456 (m / ↑C) fun d => ↑b - ↑((fun b j d => …) b j d)
  have hM (hC : 0 < C) : e ≤ (e / C + min (e % C) 1) * C := by
    refine (e.div_add_mod' C).ge.trans (add_mul _ _ C ▸ Nat.add_le_add_left ?_ _)
    --> ⊢ e % C ≤ min (e % C) 1 * C
    obtain h | h := (e % C).eq_zero_or_pos
    --> h : e % C = 0
    exacts [h.trans_le (Nat.zero_le _), (e.mod_lt hC).le.trans (Nat.le_mul_of_pos_left C (lt_min h one_pos))]
  generalize e / C + _ = M at hM
  --> M : ℕ;  hM : 0 < C → e ≤ M * C
  --> ⊢ Wins j 268435456 (m / ↑C) fun d => ↑b - ↑((fun b j d => have M := M; …) b j d)
  dsimp only
  --> ⊢ Wins j 268435456 (m / ↑C) fun d => ↑b - ↑(if … then (∑ i ∈ range M, if i * C + randint d (j + i) C < e then walk_cost s (X (i * C + randint d (j + i) C) (j + i + 281474976710656) d) else 10737418240) + b - 10737418240 * M - walk_gain s e C else b)
  split_ifs with hs; swap
  --> hs : ¬(s < 268435456 ∧ C ≠ 0 ∧ M < 268435456)  ⊢ Wins j 268435456 (m / ↑C) fun d => ↑b - ↑b
  · exact .none (div_nonneg h.nonneg C.cast_nonneg)
  --> hs : s < 268435456 ∧ C ≠ 0 ∧ M < 268435456
  --> ⊢ Wins j 268435456 (m / ↑C) fun d => ↑b - ↑(… - walk_gain s e C)
  obtain ⟨a, h1, h2⟩ := h
  --> a : ℕ → NNReal;  h1 : ∀ (u j : ℕ), MeanOn (ray j) (fun x => ↑(X u j x)) ↑(a u)
  --> h2 : ∀ (s : Finset ℕ), ∑ u ∈ s, ↑(a u) ≤ m
  have hC := Nat.pos_of_ne_zero hs.2.1
  --> hC : 0 < C
  refine (Wins.sum (n := M) (k := 1) fun i hi => wins_cell h1 hs.1 hC (by omega) e (i * C)).mono (by omega) fun d => ?_
  --> d : Draw
  --> ⊢ … + 16 * ∑ i ∈ range M, (∑ t ∈ range C, if i * C + t ∈ range e then ↑(a (i * C + t)) - ↑s else 0) / ↑C ≤ ∑ i ∈ range M, (10737418240 - ↑(if i * C + randint d (j + 1 * i) C < e then walk_cost s (X (i * C + randint d (j + 1 * i) C) (j + 1 * i + 281474976710656) d) else 10737418240)) + 16 * (m / ↑C)
  have total (f : ℕ → ℝ) M : ∑ i ∈ range M, ∑ t ∈ range C, f (i * C + t) = ∑ u ∈ range (M * C), f u := by
    induction M with
    --> hM : 0 < C → e ≤ M * C;  hs : s < 268435456 ∧ C ≠ 0 ∧ M < 268435456
    --> ⊢ ∑ i ∈ range 0, ∑ t ∈ range C, f (i * C + t) = ∑ u ∈ range (0 * C), f u
    | zero => simp
    --> ih : ∑ i ∈ range M, ∑ t ∈ range C, f (i * C + t) = ∑ u ∈ range (M * C), f u
    --> ⊢ ∑ i ∈ range (M + 1), ∑ t ∈ range C, f (i * C + t) = ∑ u ∈ range ((M + 1) * C), f u
    | succ M ih => rw [sum_range_succ, ih, add_one_mul, sum_range_add]
  rw [← sum_div, total fun u => if u ∈ range e then a u - s else 0, sum_ite_mem, inter_eq_right.2 (range_mono (hM hC))]
  --> ⊢ … + 16 * ((∑ i ∈ range e, (↑(a i) - ↑s)) / ↑C) ≤ …
  simp only [one_mul, sum_sub_distrib, sum_const, card_range, nsmul_eq_mul, ← Nat.cast_sum]
  --> ⊢ … + 16 * ((∑ x ∈ range e, ↑(a x) - ↑e * ↑s) / ↑C) ≤ ↑M * 10737418240 - ↑(∑ i ∈ range M, if i * C + randint d (j + i) C < e then walk_cost s (X (i * C + randint d (j + i) C) (j + i + 281474976710656) d) else 10737418240) + 16 * (m / ↑C)
  generalize (Finset.sum (range M) _ : ℕ) = S
  --> S : ℕ
  --> ⊢ ↑b - ↑(S + b - 10737418240 * M - walk_gain s e C) + … ≤ ↑M * 10737418240 - ↑S + 16 * (m / ↑C)
  have sub (x y : ℕ) : (x : ℝ) ≤ (x - y : ℕ) + y := mod_cast le_tsub_add
  have h3 : (walk_gain s e C : ℝ) ≤ 16 * s * e / C := (le_div_iff₀ (by positivity)).2 (mod_cast gain_le s e C)
  have h4 := sub (S + b) (10737418240 * M)
  --> h4 : ↑(S + b) ≤ ↑(S + b - 10737418240 * M) + ↑(10737418240 * M)
  rw [Nat.cast_add, Nat.cast_mul, Nat.cast_ofNat] at h4
  --> h4 : ↑S + ↑b ≤ ↑(S + b - 10737418240 * M) + 10737418240 * ↑M
  linear_combination 16 * div_le_div_of_nonneg_right (h2 (range e)) C.cast_nonneg + h3 + h4 + sub (S + b - 10737418240 * M) (walk_gain s e C)

theorem wager_ok (h : Mass (s0 * k0 * 16 ^ c * m * g) X) (hm : 0 ≤ m) (s e fine : ℕ) : Bets (s0 * k0 * m / fine) fun b j d =>
    have C := g * fine * two (4 * c)
    have M := e / C + min (e % C) 1
    have cell (i u : ℕ) := if u < e then walk_cost s (X u (j + i + 281474976710656) d) else 10737418240
    if s < 268435456 ∧ C ≠ 0 ∧ M < 268435456 then ∑ i ∈ range M, cell i (i * C + randint d (j + i) C) + b - 10737418240 * M - walk_gain s e C else b := by
  refine (h.bets s e _).mono ?_
  --> ⊢ ↑s0 * ↑k0 * 16 ^ c * m * ↑g / ↑(g * fine * two (4 * c)) ≤ ↑s0 * ↑k0 * m / ↑fine
  rw [two_eq, pow_mul]
  --> ⊢ ↑s0 * ↑k0 * 16 ^ c * m * ↑g / ↑(g * fine * (2 ^ 4) ^ c) ≤ ↑s0 * ↑k0 * m / ↑fine
  push_cast
  --> ⊢ ↑s0 * ↑k0 * 16 ^ c * m * ↑g / (↑g * ↑fine * 16 ^ c) ≤ ↑s0 * ↑k0 * m / ↑fine
  rw [mul_right_comm (g : ℝ), ← div_div]
  --> ⊢ ↑s0 * ↑k0 * 16 ^ c * m * ↑g / (↑g * 16 ^ c) / ↑fine ≤ ↑s0 * ↑k0 * m / ↑fine
  exact div_le_div_of_nonneg_right (div_le_of_le_mul₀ (by positivity) (by positivity) (le_of_eq (by ring))) fine.cast_nonneg

theorem copy_ok (h : Mass (m * g) X) (hm : 0 ≤ m) : Mass m fun u j d => X (if g ≤ 1 then u else u * g + randint d j g) (j + 281474976710656) d := by
  split_ifs with hg
  --> hg : g ≤ 1  ⊢ Mass m fun u j d => X u (j + 281474976710656) d
  · exact h.later.mono (mul_le_of_le_one_right hm (Nat.cast_le_one.2 hg))
  --> hg : ¬g ≤ 1  ⊢ Mass m fun u j d => X (u * g + randint d j g) (j + 281474976710656) d
  · have : 0 < g := by omega
    exact (h.refresh this).mono (mul_div_cancel_right₀ m (by positivity)).le

end Walk

end

section -- Walk3.Debt



/-! Each of the `c!` orders of removal has weight at least `1 / worst c n`. A parent may pay that much for its child, which then owes it. -/

namespace Walk

open Finset Chance Engine Numerics RSA

def worst : ℕ → ℕ → ℕ
  | 0, n => n
  | c + 1, n => worst c (n + 9) * n

def paid (c n k debt : ℕ) : ℕ := if debt * worst c n ≤ k * 16 ^ c then debt else 0

/-- The state's true weight is `a`, and each order of removal owes `D`. -/
structure Owes (s debt c n k : ℕ) (a D : ℝ) : Prop where
  nonneg : 0 ≤ D
  le : D ≤ s * debt
  weight : s * k * 16 ^ c ≤ a
  sure : D * worst c n ≤ a

def Falls (U : Set Pt) (s debt : ℕ) (L : List ℕ) (n k : ℕ) (X : Sample) : Prop :=
  ∀ a D, State U L n → Owes s debt L.length n k a D → Mass (a * F U (tiles L) - L.length.factorial * D) X

def Picks (c : ℕ) (f : ℕ → ℕ) : Prop := ∃ lo : ℕ → ℕ, ∀ u, f u = 31 ∨ ∃ x ≤ c, lo x ≤ u ∧ f u = 32 * (u - lo x) + x

variable {U : Set Pt} {L : List ℕ} {c n n' k u s debt : ℕ} {a D m : ℝ}

theorem worst_mono (h : n ≤ n') : worst c n ≤ worst c n' := by
  induction c generalizing n n' with
  --> ⊢ worst 0 n ≤ worst 0 n'
  | zero => exact h
  --> ih : ∀ {n n' : ℕ}, n ≤ n' → worst c n ≤ worst c n'  ⊢ worst (c + 1) n ≤ worst (c + 1) n'
  | succ c ih => exact Nat.mul_le_mul (ih (Nat.add_le_add_right h 9)) h

theorem shrink_le (k x n : ℕ) : 16 * min k x / n * n ≤ 16 * k := (Nat.div_mul_le_self ..).trans (Nat.mul_le_mul_left _ (min_le_left ..))

theorem least_le (h : n < 256) : walk_least (256 * c + n) * worst c n ≤ 2 ^ 58 * 16 ^ c := by
  induction c generalizing n with rw [walk_least.eq_def, worst]
  | zero =>
    --> ⊢ (if 256 * 0 + n < 256 then 288230376151711744 / (256 * 0 + n) else if (256 * 0 + n) % 256 < 247 then 16 * walk_least (256 * 0 + n - 247) / ((256 * 0 + n) % 256) else 0) * n ≤ 2 ^ 58 * 16 ^ 0
    rw [mul_zero, zero_add, if_pos h]
    --> ⊢ 288230376151711744 / n * n ≤ 2 ^ 58 * 16 ^ 0
    exact (Nat.div_mul_le_self ..).trans (by norm_num)
  | succ c ih =>
    --> ih : ∀ {n : ℕ}, n < 256 → walk_least (256 * c + n) * worst c n ≤ 2 ^ 58 * 16 ^ c
    --> ⊢ (if 256 * (c + 1) + n < 256 then 288230376151711744 / (256 * (c + 1) + n) else if (256 * (c + 1) + n) % 256 < 247 then 16 * walk_least (256 * (c + 1) + n - 247) / ((256 * (c + 1) + n) % 256) else 0) * (worst c (n + 9) * n) ≤ 2 ^ 58 * 16 ^ (c + 1)
    rw [if_neg (by omega), Nat.mul_add_mod, Nat.mod_eq_of_lt h, show 256 * (c + 1) + n - 247 = 256 * c + (n + 9) by omega]
    --> ⊢ (if n < 247 then 16 * walk_least (256 * c + (n + 9)) / n else 0) * (worst c (n + 9) * n) ≤ 2 ^ 58 * 16 ^ (c + 1)
    split_ifs
    --> h✝ : n < 247
    --> ⊢ 16 * walk_least (256 * c + (n + 9)) / n * (worst c (n + 9) * n) ≤ 2 ^ 58 * 16 ^ (c + 1)
    · linear_combination 16 * ih (n := n + 9) (by omega) + worst c (n + 9) * (16 * walk_least (256 * c + (n + 9))).div_mul_le_self n
    --> h✝ : ¬n < 247  ⊢ 0 * (worst c (n + 9) * n) ≤ 2 ^ 58 * 16 ^ (c + 1)
    · exact (zero_mul _).trans_le (Nat.zero_le _)

theorem high_le (k r : ℕ) : 2 ^ 58 * walk_high (k / 536870912) (k % 536870912) (r / 536870912) (r % 536870912) ≤ k * r := by
  conv_rhs => rw [← k.div_add_mod 536870912, ← r.div_add_mod 536870912]
  --> ⊢ … ≤ (536870912 * (k / 536870912) + k % 536870912) * (536870912 * (r / 536870912) + r % 536870912)
  generalize k / _ = a, k % _ = b, r / _ = c, r % _ = d
  --> a b c d : ℕ  ⊢ 2 ^ 58 * walk_high a b c d ≤ (536870912 * a + b) * (536870912 * c + d)
  unfold walk_high
  --> ⊢ 2 ^ 58 * (a * c + (a * d + b * c) / 536870912) ≤ (536870912 * a + b) * (536870912 * c + d)
  linear_combination 536870912 * (a * d + b * c).mul_div_le 536870912 + (b * d).zero_le

theorem of_sure (h : walk_sure c n k debt u = 1) : u < c.factorial * debt ∧ debt * worst c n ≤ k * 16 ^ c := by
  obtain ⟨h1, h2⟩ := of_flag ((walk_sure.eq_def ..).symm.trans h)
  --> h1 : u / walk_orders c < debt
  --> h2 : debt ≤ walk_high (k / 536870912) (k % 536870912) ((if c < 16 ∧ n < 256 then walk_least (256 * c + n) % 1152921504606846976 else 0) / 536870912) ((if c < 16 ∧ n < 256 then walk_least (256 * c + n) % 1152921504606846976 else 0) % 536870912)
  replace h2 := (Nat.mul_le_mul_left _ h2).trans (high_le ..)
  --> h2 : 2 ^ 58 * debt ≤ k * if c < 16 ∧ n < 256 then walk_least (256 * c + n) % 1152921504606846976 else 0
  split_ifs at h2 with e
  --> e : c < 16 ∧ n < 256;  h2 : 2 ^ 58 * debt ≤ k * (walk_least (256 * c + n) % 1152921504606846976)
  · rw [(by decide : ∀ c < 16, walk_orders c = c.factorial) c e.1] at h1
    --> h1 : u / c.factorial < debt
    grw [Nat.mod_le] at h2
    --> h2 : 2 ^ 58 * debt ≤ k * walk_least (256 * c + n)
    refine ⟨mul_comm debt _ ▸ (Nat.div_lt_iff_lt_mul c.factorial_pos).1 h1, Nat.le_of_mul_le_mul_left ?_ (Nat.two_pow_pos 58)⟩
    --> ⊢ 2 ^ 58 * (debt * worst c n) ≤ 2 ^ 58 * (k * 16 ^ c)
    linear_combination worst c n * h2 + k * least_le (c := c) e.2
  --> e : ¬(c < 16 ∧ n < 256);  h2 : 2 ^ 58 * debt ≤ k * 0
  · have := Nat.zero_lt_of_lt h1
    --> this : 0 < debt
    clear h1 h
    omega

theorem lt_paid (h : walk_sure c n k debt u = 1) : u < c.factorial * paid c n k debt := by
  rw [paid, if_pos (of_sure h).2]
  --> ⊢ u < c.factorial * debt
  exact (of_sure h).1

theorem Mass.test {p : ℕ → Prop} [DecidablePred p] (h : ∀ u, p u → u < k) (s lo : ℕ) : Mass (k * s) fun u _ _ => if lo ≤ u ∧ p (u - lo) then s else 0 := by
  refine ((Mass.bottom s k).shift lo).of_le fun u _ _ => ?_
  --> u : ℕ;  x✝ : Draw
  --> ⊢ (if lo ≤ u ∧ p (u - lo) then s else 0) ≤ if lo ≤ u then if u - lo < k then s else 0 else 0
  split
  --> h✝ : lo ≤ u ∧ p (u - lo)  ⊢ s ≤ if lo ≤ u then if u - lo < k then s else 0 else 0
  next e => rw [if_pos e.1, if_pos (h _ e.2)]
  --> h✝ : ¬(lo ≤ u ∧ p (u - lo))  ⊢ 0 ≤ if lo ≤ u then if u - lo < k then s else 0 else 0
  exact Nat.zero_le _

theorem Mass.either {X Y : Sample} (hX : Mass a X) (hY : Mass m Y) (k : ℕ) : Mass (a + m) fun u j d => if u < k then X u j d else Y u j d :=
  (hX.add hY).of_le fun _ _ _ => (ite_le_sup ..).trans (sup_le le_self_add le_add_self)

theorem quick_ok (c n k debt cut s lo : ℕ) : Mass ((min (c.factorial * paid c n k debt) cut : ℕ) * s) fun u _ _ =>
    if lo ≤ u ∧ u - lo < cut ∧ walk_sure c n k debt (u - lo) = 1 then s else 0 :=
  .test (p := fun u => u < cut ∧ walk_sure c n k debt u = 1) (fun _ h => lt_min (lt_paid h.2) h.1) s lo

theorem sure_ok (c n k debt cut s lo : ℕ) : Mass ((c.factorial * paid c n k debt - cut : ℕ) * s) fun u _ _ =>
    if lo ≤ u ∧ walk_sure c n k debt (u - lo + cut) = 1 then s else 0 :=
  .test (p := fun u => walk_sure c n k debt (u + cut) = 1) (fun _ h => Nat.lt_sub_of_add_lt (lt_paid h)) s lo

theorem Owes.shrink (h : Owes s debt c n k a D) (hn : 0 < n) (x : ℕ) : s * (16 * min k x / n : ℕ) / 16 * 16 ^ c ≤ a / n := by
  have := (Nat.cast_le (α := ℝ)).2 (shrink_le k x n)
  --> this : ↑(16 * min k x / n * n) ≤ ↑(16 * k)
  rw [Nat.cast_mul, Nat.cast_mul, Nat.cast_ofNat] at this
  --> this : ↑(16 * min k x / n) * ↑n ≤ 16 * ↑k
  rw [le_div_iff₀ (by positivity)]
  --> ⊢ ↑s * ↑(16 * min k x / n) / 16 * 16 ^ c * ↑n ≤ a
  linear_combination h.weight + (s / 16 * 16 ^ c : ℝ) * this

theorem Owes.bottom (h : Owes s debt 0 n u a D) (hn : 0 < n) (hk : s * k / 16 * 16 ^ 0 ≤ a / n) : (k / 16 - debt : ℕ) * s ≤ a / n - D := by
  obtain e | e := le_total (k / 16) debt
  --> e : k / 16 ≤ debt
  · rw [Nat.sub_eq_zero_of_le e, Nat.cast_zero, zero_mul, sub_nonneg, le_div_iff₀ (by positivity)]
    --> ⊢ D * ↑n ≤ a
    exact h.sure
  --> e : debt ≤ k / 16
  · rw [Nat.cast_sub e]
    --> ⊢ (↑(k / 16) - ↑debt) * ↑s ≤ a / ↑n - D
    linear_combination hk + h.le + (s : ℝ) * Nat.cast_div_le (α := ℝ) (m := k) (n := 16)

theorem Owes.child (h : Owes s debt (c + 1) n u a D) (hn : 0 < n) (hk : s * k / 16 * 16 ^ (c + 1) ≤ a / n) (e : n' ≤ 9) :
    Owes s debt c (n + n') k (a / n) D := by
  refine ⟨h.1, h.2, by linear_combination hk, (le_div_iff₀ (by positivity)).2 (le_trans ?_ h.sure)⟩
  --> ⊢ D * ↑(worst c (n + n')) * ↑n ≤ D * ↑(worst (c + 1) n)
  rw [mul_assoc, ← Nat.cast_mul]
  --> ⊢ D * ↑(worst c (n + n') * n) ≤ D * ↑(worst (c + 1) n)
  exact mul_le_mul_of_nonneg_left (Nat.cast_le.2 (Nat.mul_le_mul_right n (worst_mono (Nat.add_le_add_left e n)))) h.1

theorem le_scale (a b : ℕ) (h : c ≠ 0) : a * b ≤ c * (walk_scale a b c + 1) := by
  unfold walk_scale
  --> ⊢ a * b ≤ c * (a / c * b + a % c * b / c + 1)
  linear_combination (Nat.lt_mul_div_succ (a % c * b) (Nat.pos_of_ne_zero h)).le + b * (Nat.div_add_mod a c).symm

theorem owes_scaled {s0 k0 debt0 g : ℕ} (hk : k = walk_scale (k0 * g) s0 s) (e : debt0 * g * s0 ≤ s * debt) (h : debt0 * worst c n ≤ k0 * 16 ^ c) :
    Owes s debt c n k (s0 * k0 * 16 ^ c * g) (debt0 * g * s0) := by
  have h1 : s * k * 16 ^ c ≤ s0 * k0 * 16 ^ c * g := by rw [hk]; /-> ⊢ s * walk_scale (k0 * g) s0 s * 16 ^ c ≤ s0 * k0 * 16 ^ c * g -/ linear_combination 16 ^ c * scale_le (k0 * g) s0 s
  have h2 : debt0 * g * s0 * worst c n ≤ s0 * k0 * 16 ^ c * g := by linear_combination g * s0 * h
  exact ⟨by positivity, mod_cast e, mod_cast h1, mod_cast h2⟩

theorem remove_ok (find lo : ℕ → ℕ) : Picks c fun u =>
    if find u ≤ c ∧ lo (find u) ≤ u ∧ u < 576460752303423488 then 32 * (u - lo (find u)) + find u else 31 :=
  ⟨lo, fun u => or_iff_not_imp_left.2 fun e => have h := (ite_ne_right_iff.1 e).1; ⟨find u, h.1, h.2.1, if_pos h⟩⟩

theorem Picks.pick {f : ℕ → ℕ} (h : Picks c f) (k : ℕ) :
    Picks c fun u => if c ≠ 0 then f u else if k ≤ u ∧ u < 576460752303423488 then 32 * (u - k) else 31 := by
  by_cases e : c ≠ 0
  --> e : c ≠ 0
  · simpa only [if_pos e]
  --> e : ¬c ≠ 0
  · simpa only [if_neg e, Nat.zero_le, true_and, add_zero] using remove_ok (c := c) (fun _ => 0) fun _ => k

theorem Picks.mass {f : ℕ → ℕ} (h : Picks c f) (hc : c ≤ 20) {X : ℕ → Sample} {Y : Sample} {b : ℕ → ℝ} (ha : c = 0 → k * s ≤ a)
    (hX : ∀ x < c, Mass (b x) (X x)) (hY : Mass m Y) : Mass ((if c = 0 then a else 0) + ∑ x ∈ range c, b x + m) fun u j d =>
      if c = 0 ∧ u < k then s else if f u % 32 < c then X (f u % 32) (f u / 32) j d else if f u % 32 = c then Y (f u / 32) j d else 0 := by
  obtain ⟨lo, h⟩ := h
  --> lo : ℕ → ℕ;  h : ∀ (u : ℕ), f u = 31 ∨ ∃ x ≤ c, lo x ≤ u ∧ f u = 32 * (u - lo x) + x
  refine (((Mass.ite fun e => (Mass.bottom s k).mono (ha e)).add (.sum c fun x hx => (hX x hx).shift (lo x))).add (hY.shift (lo c))).of_le fun u j d => ?_
  --> u j : ℕ;  d : Draw
  --> ⊢ (if c = 0 ∧ u < k then s else …) ≤ ((if c = 0 then if u < k then s else 0 else 0) + ∑ i ∈ range c, if lo i ≤ u then X i (u - lo i) j d else 0) + if lo c ≤ u then Y (u - lo c) j d else 0
  by_cases h0 : c = 0 ∧ u < k
  --> h0 : c = 0 ∧ u < k
  · simp [h0]
  --> h0 : ¬(c = 0 ∧ u < k)
  rw [if_neg h0]
  --> ⊢ (if f u % 32 < c then X (f u % 32) (f u / 32) j d else …) ≤ …
  replace hc : c < 31 % 32 := hc.trans_lt (by decide)
  obtain e | ⟨x, hx, hl, e⟩ := h u
  --> e : f u = 31
  · rw [e, if_neg hc.not_gt, if_neg hc.ne']
    --> ⊢ 0 ≤ ((if c = 0 then if u < k then s else 0 else 0) + ∑ i ∈ range c, if lo i ≤ u then X i (u - lo i) j d else 0) + if lo c ≤ u then Y (u - lo c) j d else 0
    exact Nat.zero_le _
  --> x : ℕ;  hx : x ≤ c;  hl : lo x ≤ u;  e : f u = 32 * (u - lo x) + x
  obtain ⟨h1, h2⟩ := (Nat.div_mod_unique (by decide)).2 ⟨(e.trans (add_comm ..)).symm, hx.trans_lt (hc.trans (by decide))⟩
  --> h1 : f u / 32 = u - lo x;  h2 : f u % 32 = x
  rw [h1, h2]
  --> ⊢ (if x < c then X x (u - lo x) j d else if x = c then Y (u - lo x) j d else 0) ≤ …
  obtain rfl | hx := hx.eq_or_lt
  --> ha : x = 0 → ↑k * ↑s ≤ a;  hX : ∀ x_1 < x, Mass (b x_1) (X x_1)
  --> h : ∀ (u : ℕ), f u = 31 ∨ ∃ x_1 ≤ x, lo x_1 ≤ u ∧ f u = 32 * (u - lo x_1) + x_1
  --> h0 : ¬(x = 0 ∧ u < k);  hc : x < 31 % 32;  hx : x ≤ x
  --> ⊢ (if x < x then X x (u - lo x) j d else if x = x then Y (u - lo x) j d else 0) ≤ ((if x = 0 then if u < k then s else 0 else 0) + ∑ i ∈ range x, …) + if lo x ≤ u then Y (u - lo x) j d else 0
  · simp [hl]
  --> hx : x < c
  · grw [if_pos hx, ← single_le_sum_of_canonicallyOrdered (mem_range.2 hx), if_pos hl]
    --> ⊢ X x (u - lo x) j d ≤ … + X x (u - lo x) j d + …
    exact le_add_self.trans le_self_add

theorem orders (c : ℕ) : (c.factorial : ℝ) = (if c = 0 then 1 else 0) + c * (c - 1).factorial := by cases c <;> simp [Nat.factorial]

variable (ok : walk_ok = 1)
include ok

theorem fall_ok {pick : ℕ → ℕ → ℕ} (hp : ∀ k, Picks L.length (pick k)) (l : ℕ) (X : ℕ → ℕ → Sample) (Y : ℕ → Sample)
    (hX : State U L n → ∀ k, ∀ x < L.length, Falls U s debt (L.eraseIdx x) (n + walk_free (cover (L.eraseIdx x) (L.getD x 0))) k (X k x))
    (hY : State U L n → ∀ k : ℕ, Mass (s * k / 16 * 16 ^ L.length * gaps U (tiles L)) (Y k)) : Falls U s debt L n l fun u j d =>
      have k := 16 * min l 1152921504606846975 / n
      if L.length = 0 ∧ u < k / 16 - debt then s else if pick k u % 32 < L.length then X k (pick k u % 32) (pick k u / 32) j d
      else if pick k u % 32 = L.length then Y k (pick k u / 32) j d else 0 := by
  intro a D h o
  --> a D : ℝ;  h : State U L n;  o : Owes s debt L.length n l a D
  --> ⊢ Mass (a * F U (tiles L) - ↑L.length.factorial * D) …
  have hk := o.shrink h.pos 1152921504606846975
  --> hk : ↑s * ↑(16 * min l 1152921504606846975 / n) / 16 * 16 ^ L.length ≤ a / ↑n
  generalize 16 * min l _ / n = k at hk ⊢
  --> k : ℕ;  hk : ↑s * ↑k / 16 * 16 ^ L.length ≤ a / ↑n  ⊢ Mass … fun u j d => have k := k; …
  refine ((hp k).mass h.length (k := k / 16 - debt) (s := s) (a := a / n - D) (X := X k)
    (b := fun x => a / n * F U (tiles (L.eraseIdx x)) - (L.length - 1).factorial * D) (fun e => ?_) (fun x hx => ?_)
    ((hY h k).mono (mul_le_mul_of_nonneg_right hk (gaps_nonneg h.valid)))).mono ?_
  --> e : L.length = 0  ⊢ ↑(k / 16 - debt) * ↑s ≤ a / ↑n - D
  · rw [e] at o hk
    --> o : Owes s debt 0 n l a D;  hk : ↑s * ↑k / 16 * 16 ^ 0 ≤ a / ↑n
    exact o.bottom h.pos hk
  --> x : ℕ;  hx : x < L.length
  --> ⊢ Mass (a / ↑n * F U (tiles (L.eraseIdx x)) - ↑(L.length - 1).factorial * D) (X k x)
  · rw [← List.length_eraseIdx_add_one hx] at o hk ⊢
    --> hk : ↑s * ↑k / 16 * 16 ^ ((L.eraseIdx x).length + 1) ≤ a / ↑n
    --> o : Owes s debt ((L.eraseIdx x).length + 1) n l a D
    --> ⊢ Mass (a / ↑n * F U (tiles (L.eraseIdx x)) - ↑((L.eraseIdx x).length + 1 - 1).factorial * D) (X k x)
    exact hX h k x hx _ _ (h.remove ok hx) (o.child h.pos hk (free_le ok _))
  --> ⊢ (if L.length = 0 then a / ↑n - D else 0) + ∑ x ∈ range L.length, (a / ↑n * F U (tiles (L.eraseIdx x)) - ↑(L.length - 1).factorial * D) + a / ↑n * gaps U (tiles L) ≤ a * F U (tiles L) - ↑L.length.factorial * D
  have : 0 ≤ a / n := le_trans (by positivity) hk
  rw [sum_sub_distrib, ← mul_sum, sum_const, card_range, nsmul_eq_mul, orders L.length, ← mul_boole]
  --> ⊢ ((a / ↑n - D) * if L.length = 0 then 1 else 0) + (a / ↑n * ∑ i ∈ range L.length, F U (tiles (L.eraseIdx i)) - ↑L.length * (↑(L.length - 1).factorial * D)) + a / ↑n * gaps U (tiles L) ≤ a * F U (tiles L) - ((if L.length = 0 then 1 else 0) + ↑L.length * ↑(L.length - 1).factorial) * D
  linear_combination mul_le_mul_of_nonneg_left h.recursion this + F U (tiles L) * div_mul_cancel₀ a (Nat.cast_ne_zero.2 h.pos.ne')

theorem Falls.zero : Falls U s debt L n k fun _ _ _ => 0 := by
  induction e : L.length using Nat.strong_induction_on generalizing L n k with | _ c ih
  --> c : ℕ;  ih : ∀ m < c, ∀ {L : List ℕ} {n k : ℕ}, L.length = m → Falls U s debt L n k fun x x_1 x_2 => 0
  --> e : L.length = c
  refine fun a D h o => .zero (fall_ok ok (pick := fun _ _ => 31) (fun _ => ⟨0, fun _ => .inl rfl⟩) k 0 0 ?_ ?_ a D h o).nonneg
  --> a D : ℝ;  h : State U L n;  o : Owes s debt L.length n k a D
  --> ⊢ State U L n → ∀ (k x : ℕ), x < L.length → Falls U s debt (L.eraseIdx x) (n + walk_free (cover (L.eraseIdx x) (L.getD x 0))) k (0 k x)
  · exact fun _ _ x hx => ih _ ((List.length_eraseIdx_add_one hx).trans e).le rfl
  --> a D : ℝ;  h : State U L n;  o : Owes s debt L.length n k a D
  --> ⊢ State U L n → ∀ (k : ℕ), Mass (↑s * ↑k / 16 * 16 ^ L.length * gaps U (tiles L)) (0 k)
  · exact fun _ _ => .zero (mul_nonneg (by positivity) (gaps_nonneg h.valid))

end Walk

end

section -- Walk3.Subsets


/-! A mask selects some of a family's tiles. -/

namespace Walk

open Finset Engine Numerics RSA

def select : List ℕ → ℕ → List ℕ
  | [], _ => []
  | z :: L, m => if m % 2 = 1 then z :: select L (m / 2) else select L (m / 2)

variable {U : Set Pt} {L : List ℕ} {m k size : ℕ}

theorem select_sublist (L : List ℕ) (m : ℕ) : (select L m).Sublist L := by
  fun_induction select L m
  --> ⊢ [].Sublist []
  exacts [.slnil, List.cons_sublist_cons.2 ‹_›, .cons _ ‹_›]

theorem select_zero (L : List ℕ) : select L 0 = [] := by induction L; rfl; /-> head✝ : ℕ;  tail_ih✝ : select tail✝ 0 = []  ⊢ select (head✝ :: tail✝) 0 = [] -/ assumption

theorem select_tail (L : List ℕ) (m : ℕ) : select L (m &&& m - 1) = (select L m).tail := by
  induction L generalizing m with
  --> ⊢ select [] (m &&& m - 1) = (select [] m).tail
  | nil => rfl
  | cons z L ih =>
    --> z : ℕ;  ih : ∀ (m : ℕ), select L (m &&& m - 1) = (select L m).tail
    --> ⊢ select (z :: L) (m &&& m - 1) = (select (z :: L) m).tail
    rw [select, select, if_neg (by rw [Nat.and_mod_two_eq_one]; omega), Nat.and_div_two]
    --> ⊢ select L (m / 2 &&& (m - 1) / 2) = (if m % 2 = 1 then z :: select L (m / 2) else select L (m / 2)).tail
    split_ifs
    --> h✝ : m % 2 = 1  ⊢ select L (m / 2 &&& (m - 1) / 2) = (z :: select L (m / 2)).tail
    · rw [show (m - 1) / 2 = m / 2 by omega, Nat.and_self, List.tail_cons]
    --> h✝ : ¬m % 2 = 1  ⊢ select L (m / 2 &&& (m - 1) / 2) = (select L (m / 2)).tail
    · rw [show (m - 1) / 2 = m / 2 - 1 by omega, ih]

theorem select_skip : select L (walk_skip m k) = (select L m).drop k := by
  induction k generalizing m with rw [walk_skip.eq_def]
  --> ⊢ select L (if 0 = 0 then m else walk_skip (band m (m - 1)) (0 - 1)) = List.drop 0 (select L m)
  | zero => rfl
  --> ih : ∀ {m : ℕ}, select L (walk_skip m k) = List.drop k (select L m)
  --> ⊢ select L (if k + 1 = 0 then m else walk_skip (band m (m - 1)) (k + 1 - 1)) = List.drop (k + 1) (select L m)
  | succ k ih => rw [if_neg k.succ_ne_zero, Nat.add_sub_cancel, ih, band_eq, select_tail, List.drop_tail]

theorem sum_select {M : Type} [AddCommMonoid M] (f : List ℕ → M) (L : List ℕ) (m : ℕ) :
    ∑ x ∈ range (select L m).length, f ((select L m).eraseIdx x) = ∑ x ∈ range L.length, if m.testBit x then f (select L (m - 2 ^ x)) else 0 := by
  induction L generalizing f m with
  --> ⊢ ∑ x ∈ range (select [] m).length, f ((select [] m).eraseIdx x) = ∑ x ∈ range [].length, if m.testBit x = true then f (select [] (m - 2 ^ x)) else 0
  | nil => rfl
  | cons z L ih =>
    --> z : ℕ
    --> ih : ∀ (f : List ℕ → M) (m : ℕ), ∑ x ∈ range (select L m).length, f ((select L m).eraseIdx x) = ∑ x ∈ range L.length, if m.testBit x = true then f (select L (m - 2 ^ x)) else 0
    --> ⊢ ∑ x ∈ range (select (z :: L) m).length, f ((select (z :: L) m).eraseIdx x) = ∑ x ∈ range (z :: L).length, if m.testBit x = true then f (select (z :: L) (m - 2 ^ x)) else 0
    have e x : (if m.testBit (x + 1) then f (select (z :: L) (m - 2 ^ (x + 1))) else 0) =
        if (m / 2).testBit x then f (if m % 2 = 1 then z :: select L (m / 2 - 2 ^ x) else select L (m / 2 - 2 ^ x)) else 0 := by
      rw [← Nat.testBit_add_one]
      --> ⊢ … = if m.testBit (x + 1) = true then … else 0
      refine ite_congr rfl (fun e => ?_) fun _ => rfl
      --> e : m.testBit (x + 1) = true
      --> ⊢ f (select (z :: L) (m - 2 ^ (x + 1))) = f (if m % 2 = 1 then z :: select L (m / 2 - 2 ^ x) else select L (m / 2 - 2 ^ x))
      have := Nat.ge_two_pow_of_testBit e
      --> this : m ≥ 2 ^ (x + 1)
      rw [pow_succ'] at this ⊢
      --> this : m ≥ 2 * 2 ^ x  ⊢ f (select (z :: L) (m - 2 * 2 ^ x)) = …
      rw [select, Nat.sub_mul_mod this, Nat.sub_mul_div_of_le _ _ _ this]
    simp only [List.length_cons, sum_range_succ', e, Nat.testBit_zero, decide_eq_true_eq, pow_zero]
    --> ⊢ … = (∑ x ∈ range L.length, if (m / 2).testBit x = true then f (if m % 2 = 1 then z :: select L (m / 2 - 2 ^ x) else select L (m / 2 - 2 ^ x)) else 0) + if m % 2 = 1 then f (select (z :: L) (m - 1)) else 0
    by_cases h : m % 2 = 1 <;> simp only [select, h, ↓reduceIte]
    --> h : m % 2 = 1
    --> ⊢ ∑ x ∈ range (z :: select L (m / 2)).length, f ((z :: select L (m / 2)).eraseIdx x) = (∑ x ∈ range L.length, if (m / 2).testBit x = true then f (z :: select L (m / 2 - 2 ^ x)) else 0) + f (if (m - 1) % 2 = 1 then z :: select L ((m - 1) / 2) else select L ((m - 1) / 2))
    · rw [if_neg (by omega), show (m - 1) / 2 = m / 2 by omega, ← ih fun K => f (z :: K)]
      --> ⊢ … = ∑ x ∈ range (select L (m / 2)).length, f (z :: (select L (m / 2)).eraseIdx x) + f (select L (m / 2))
      exact sum_range_succ' ..
    --> h : ¬m % 2 = 1
    --> ⊢ ∑ x ∈ range (select L (m / 2)).length, f ((select L (m / 2)).eraseIdx x) = (∑ x ∈ range L.length, if (m / 2).testBit x = true then f (select L (m / 2 - 2 ^ x)) else 0) + 0
    · rw [ih, add_zero]

theorem count_eq (hl : L.length ≤ 15) (hm : m < 2 ^ L.length) : walk_count m = (select L m).length := by
  rw [← card_range (List.length _), card_eq_sum_ones, sum_select fun _ => 1,
    sum_subset (range_mono (hl.trans (by decide : 15 ≤ 8 + 8))) fun x _ e => if_neg fun b => e (mem_range.2 (lt_of_testBit hm b)), sum_range_add]
  --> ⊢ walk_count m = (∑ x ∈ range 8, if m.testBit x = true then 1 else 0) + ∑ x ∈ range 8, if m.testBit (8 + x) = true then 1 else 0
  simp only [walk_count, pop8_eq, Nat.testBit_div_two_pow m _ (n := 8), add_comm 8]

theorem Listed.first (h : Listed L) (hl : L.length ≤ 15) (m : ℕ) : walk_first (pack L 0) (pack L 5) (pack L 10) m = pack (select L m) 0 := by
  let P k m := pack (select (L.drop k) m) 0
  have nil {k} m (e : L.length ≤ k) : P k m = 0 := congrArg (fun K => pack (select K m) 0) (List.drop_eq_nil_of_le e)
  have step k {m b} a (e : b = P (k + 1) (m / (a * 2))) : (if m / a % 2 = 1 then b % 281474976710656 * 4096 + L.getD k 0 else b) = P k (m / a) := by
    obtain hk | hk := le_or_gt L.length k
    --> hk : L.length ≤ k
    · rw [e, nil _ hk, nil _ (hk.trans k.le_succ), List.getD_eq_default _ _ hk]
      --> ⊢ (if m / a % 2 = 1 then 0 % 281474976710656 * 4096 + 0 else 0) = 0
      exact ite_self 0
    --> hk : k < L.length
    simp only [e, P]
    --> ⊢ (if m / a % 2 = 1 then pack (select (List.drop (k + 1) L) (m / (a * 2))) 0 % 281474976710656 * 4096 + L.getD k 0 else pack (select (List.drop (k + 1) L) (m / (a * 2))) 0) = pack (select (List.drop k L) (m / a)) 0
    rw [List.drop_eq_getElem_cons hk, select, Nat.div_div_eq_div_mul, List.getD_eq_getElem _ _ hk]
    --> ⊢ (if m / a % 2 = 1 then … + L[k] else …) = pack (if m / a % 2 = 1 then L[k] :: select (List.drop (k + 1) L) (m / (a * 2)) else select (List.drop (k + 1) L) (m / (a * 2))) 0
    split_ifs
    --> h✝ : m / a % 2 = 1  ⊢ … = pack (L[k] :: …) 0
    exacts [((h.sub ((select_sublist ..).trans (L.drop_sublist _))).pack_cons _).1.symm, rfl]
  have five k m {b} (e : b = P (k + 5) (m / 32)) : walk_gather (pack L k) m b = P k m := by
    have := step k 1 (step (k + 1) 2 (step (k + 2) 4 (step (k + 3) 8 (step (k + 4) 16 e))))
    simpa only [walk_gather, Nat.div_one, h.fields] using this
  have guard {k m b} (e : b = P k m) : (if m = 0 then 0 else b) = P k m :=
    ite_eq_iff'.2 ⟨fun e => by simp only [P, e, select_zero]; rfl, fun _ => e⟩
  rw [walk_first, show m / 1024 = _ from (Nat.div_div_eq_div_mul m 32 32).symm]
  --> ⊢ walk_gather (pack L 0) m (if m / 32 = 0 then 0 else walk_gather (pack L 5) (m / 32) (if m / 32 / 32 = 0 then 0 else walk_gather (pack L 10) (m / 32 / 32) 0)) = pack (select L m) 0
  exact five 0 m (guard (five 5 _ (guard (five 10 _ (nil _ hl).symm))))

def maskOf (p : ℕ → Prop) [DecidablePred p] (L : List ℕ) : ℕ := L.foldr (fun z m => (if p z then 1 else 0) + 2 * m) 0

theorem select_maskOf (p : ℕ → Prop) [DecidablePred p] (L : List ℕ) : maskOf p L < 2 ^ L.length ∧ select L (maskOf p L) = L.filter (p ·) := by
  induction L with
  --> ⊢ maskOf p [] < 2 ^ [].length ∧ select [] (maskOf p []) = List.filter (fun x => decide (p x)) []
  | nil => exact ⟨one_pos, rfl⟩
  | cons z L ih =>
    --> z : ℕ;  ih : maskOf p L < 2 ^ L.length ∧ select L (maskOf p L) = List.filter (fun x => decide (p x)) L
    --> ⊢ maskOf p (z :: L) < 2 ^ (z :: L).length ∧ select (z :: L) (maskOf p (z :: L)) = List.filter (fun x => decide (p x)) (z :: L)
    obtain ⟨h1, h2⟩ := (Nat.div_mod_unique (a := maskOf p (z :: L)) (d := maskOf p L) two_pos).2 ⟨rfl, (ite_le_sup 1 0 (p z)).trans_lt (by decide)⟩
    --> h1 : maskOf p (z :: L) / 2 = maskOf p L;  h2 : maskOf p (z :: L) % 2 = if p z then 1 else 0
    refine ⟨(Nat.div_lt_iff_lt_mul two_pos).1 (h1.trans_lt ih.1), ?_⟩
    --> ⊢ select (z :: L) (maskOf p (z :: L)) = List.filter (fun x => decide (p x)) (z :: L)
    simp [select, h1, h2, ih.2, List.filter_cons]

abbrev Hit (j0 j1 j2 j3 z : ℕ) : Prop :=
  bxor (walk_word j0 j1 j2 j3 (z % 2 + z / 64 % 2 * 2)) (walk_cell z) < walk_word j0 j1 j2 j3 (z % 2 + z / 64 % 2 * 2)

theorem Listed.hits (h : Listed L) (hl : L.length ≤ 15) (j0 j1 j2 j3 : ℕ) :
    walk_hits (pack L 0) j0 j1 j2 j3 (if pack L 5 = 0 then 0 else walk_hits (pack L 5) j0 j1 j2 j3
      (if pack L 10 = 0 then 0 else walk_hits (pack L 10) j0 j1 j2 j3 0)) = maskOf (Hit j0 j1 j2 j3) L := by
  let P k := maskOf (Hit j0 j1 j2 j3) (L.drop k)
  have nil {k} (e : L.length ≤ k) : P k = 0 := congrArg (maskOf _) (List.drop_eq_nil_of_le e)
  have step k a : a * P k = (if Hit j0 j1 j2 j3 (L.getD k 0) then a else 0) + a * 2 * P (k + 1) := by
    obtain hk | hk := le_or_gt L.length k
    --> hk : L.length ≤ k
    · rw [nil hk, nil (hk.trans k.le_succ), List.getD_eq_default _ _ hk]
      --> ⊢ a * 0 = (if Hit j0 j1 j2 j3 0 then a else 0) + a * 2 * 0
      simp [Hit, walk_cell, bxor_eq]
    --> hk : k < L.length
    simp only [P]
    --> ⊢ a * maskOf (Hit j0 j1 j2 j3) (List.drop k L) = … + a * 2 * maskOf (Hit j0 j1 j2 j3) (List.drop (k + 1) L)
    rw [List.drop_eq_getElem_cons hk, maskOf, List.foldr_cons, mul_add, mul_boole, mul_assoc, List.getD_eq_getElem _ _ hk, maskOf]
  have five k {b} (e : b = P (k + 5)) : walk_hits (pack L k) j0 j1 j2 j3 b = P k := by
    rw [← one_mul (P k), step, step, step, step, step]
    simp only [walk_hits, Nat.div_one, h.fields, e, add_assoc, Nat.reduceAdd, Nat.reduceMul, Hit]
  have guard {k b} (e : b = P k) : (if pack L k = 0 then 0 else b) = P k := ite_eq_iff'.2 ⟨fun e => (nil (h.of_pack_zero e)).symm, fun _ => e⟩
  exact five 0 (guard (five 5 (guard (five 10 (nil hl).symm))))

end Walk

end

section -- Walk3.Flow



/-! A family's weights flow down its masks. An entry `2 ^ 63 + W` passes `W` to each removal, and bets only on its branching. -/

namespace Walk

open Finset Chance Engine Numerics RSA

def Good (U : Set Pt) (L : List ℕ) (m : ℕ) : Prop := m < 2 ^ L.length ∧ Valid U (tiles (select L m))

structure Family (U : Set Pt) (L : List ℕ) (size : ℕ) (w : ℕ → ℕ) : Prop extends Listed L where
  short : L.length ≤ 15
  card : U.ncard ≤ size
  member : ∀ k, w k ≠ 0 → w k / 65536 < 9223372036854775808 ∧ Good U L (w k % 65536)

section
variable (U : Set Pt) (L : List ℕ) (size : ℕ) (w : ℕ → ℕ) (flow : ℕ)

noncomputable def total : ℝ := ∑ k ∈ range 32, (w k / 65536 : ℕ) * F U (tiles (select L (w k % 65536)))

def supply (m : ℕ) : ℕ := ∑ k ∈ range 32, if w k % 65536 = m then w k / 65536 else 0

def Given (f : ℕ → ℕ → ℕ) : Prop := (∀ k < 32, f 0 k = w k) ∧ ∀ m, f 1 m ≤ supply w m

def weighs (e n : ℕ) : ℕ := if e < 9223372036854775808 then e else (e - 9223372036854775808) * n

noncomputable def unit (m : ℕ) : ℕ := flow * two (4 * (L.length - (select L m).length))

noncomputable def load (m e : ℕ) : ℝ :=
  weighs e (size - area (select L m)) * payoff U (select L m) (size - area (select L m)) (e / 9223372036854775808)

def inflow (j : ℕ) (node : ℕ → ℕ) (i : ℕ) : ℕ := ∑ x ∈ range j, if i.testBit x then node (i - 2 ^ x) - 9223372036854775808 else 0

def Funded (m a e : ℕ) : Prop := e ≠ 0 → Good U L m ∧ weighs e (size - area (select L m)) ≤ supply w m * unit L flow m + 16 * a

def Splits (f : ℕ → ℕ → ℕ) : Prop := ∀ m a, (a ≠ 0 → Good U L m) → Funded U L size w flow m a (f m a)

def Runs (nodes s : ℕ) (f : ℕ → ℕ → Sample) : Prop :=
  ∀ m e, Good U L m → Bets (s * load U L size m e / (if nodes = 0 then 1 else unit L flow m : ℕ)) (f m e)
end

variable {U : Set Pt} {L : List ℕ} {size flow nodes s i j x m n : ℕ} {w node : ℕ → ℕ} {given split : ℕ → ℕ → ℕ} {a : ℝ}

theorem load_nonneg (h : Good U L m) (e : ℕ) : 0 ≤ load U L size m e := mul_nonneg (Nat.cast_nonneg _) (payoff_nonneg h.2 ..)

theorem unit_mul : (unit L flow m : ℝ) * 16 ^ (select L m).length = flow * 16 ^ L.length := by
  rw [unit, two_eq, pow_mul, ← pow_sub_mul_pow (16 : ℝ) (select_sublist L m).length_le]
  --> ⊢ ↑(flow * (2 ^ 4) ^ (L.length - (select L m).length)) * 16 ^ (select L m).length = ↑flow * (16 ^ (L.length - (select L m).length) * 16 ^ (select L m).length)
  push_cast
  --> ⊢ ↑flow * … * 16 ^ (select L m).length = ↑flow * (16 ^ (L.length - (select L m).length) * 16 ^ (select L m).length)
  exact mul_assoc ..

theorem flip_bit (hi : i < 2 ^ j) (h : i.testBit x) : (2 ^ j - 1 - (i - 2 ^ x)).testBit x := by
  have hx := lt_of_testBit hi h
  --> hx : x < j
  obtain ⟨i, rfl⟩ := Nat.le.dest (Nat.ge_two_pow_of_testBit h)
  --> hi : 2 ^ x + i < 2 ^ j;  h : (2 ^ x + i).testBit x = true
  --> ⊢ (2 ^ j - 1 - (2 ^ x + i - 2 ^ x)).testBit x = true
  rwa [Nat.add_sub_cancel_left, Nat.sub_sub, add_comm, Nat.testBit_two_pow_sub_succ (le_add_self.trans_lt hi), decide_eq_true hx,
    Bool.true_and, ← Nat.testBit_two_pow_add_eq]

theorem reflect_lt : 2 ^ j - 1 - i < 2 ^ j := (Nat.sub_le ..).trans_lt (Nat.sub_lt j.two_pow_pos one_pos)

theorem sum_flow (j : ℕ) (W V : ℕ → ℝ) : ∑ i ∈ range (2 ^ j), (∑ x ∈ range j, if i.testBit x then W (i - 2 ^ x) else 0) * V (2 ^ j - 1 - i) =
    ∑ i ∈ range (2 ^ j), W i * ∑ x ∈ range j, if (2 ^ j - 1 - i).testBit x then V (2 ^ j - 1 - i - 2 ^ x) else 0 := by
  simp only [sum_mul, mul_sum, mul_ite, ite_mul, mul_zero, zero_mul, sum_comm (s := range (2 ^ j)) (t := range j)]
  --> ⊢ (∑ y ∈ range j, ∑ x ∈ range (2 ^ j), if x.testBit y = true then W (x - 2 ^ y) * V (2 ^ j - 1 - x) else 0) = ∑ y ∈ range j, ∑ x ∈ range (2 ^ j), if (2 ^ j - 1 - x).testBit y = true then W x * V (2 ^ j - 1 - x - 2 ^ y) else 0
  refine sum_congr rfl fun x _ => ?_
  --> x : ℕ;  x✝ : x ∈ range j
  --> ⊢ (∑ x_1 ∈ range (2 ^ j), if x_1.testBit x = true then W (x_1 - 2 ^ x) * V (2 ^ j - 1 - x_1) else 0) = ∑ x_1 ∈ range (2 ^ j), if (2 ^ j - 1 - x_1).testBit x = true then W x_1 * V (2 ^ j - 1 - x_1 - 2 ^ x) else 0
  rw [← sum_filter, ← sum_filter]
  --> ⊢ ∑ a ∈ range (2 ^ j) with a.testBit x = true, W (a - 2 ^ x) * V (2 ^ j - 1 - a) = ∑ a ∈ range (2 ^ j) with (2 ^ j - 1 - a).testBit x = true, W a * V (2 ^ j - 1 - a - 2 ^ x)
  refine sum_nbij' (· - 2 ^ x) (· + 2 ^ x) ?_ ?_ ?_ (fun _ _ => Nat.add_sub_cancel ..) ?_ <;> simp only [mem_filter, mem_range] <;>
    rintro i ⟨hi, h⟩ <;> have := Nat.ge_two_pow_of_testBit h
  --> i : ℕ;  hi : i < 2 ^ j;  h : i.testBit x = true;  this : i ≥ 2 ^ x
  --> ⊢ i - 2 ^ x < 2 ^ j ∧ (2 ^ j - 1 - (i - 2 ^ x)).testBit x = true
  · exact ⟨(Nat.sub_le ..).trans_lt hi, flip_bit hi h⟩
  --> i : ℕ;  hi : i < 2 ^ j;  h : (2 ^ j - 1 - i).testBit x = true;  this : 2 ^ j - 1 - i ≥ 2 ^ x
  --> ⊢ i + 2 ^ x < 2 ^ j ∧ (i + 2 ^ x).testBit x = true
  · replace h := flip_bit reflect_lt h
    --> h : (2 ^ j - 1 - (2 ^ j - 1 - i - 2 ^ x)).testBit x = true
    generalize 2 ^ x = a, 2 ^ j = b at *
    --> a b : ℕ;  hi : i < b;  this : b - 1 - i ≥ a;  h : (b - 1 - (b - 1 - i - a)).testBit x = true
    --> ⊢ i + a < b ∧ (i + a).testBit x = true
    exact ⟨by omega, by rwa [show i + a = b - 1 - (b - 1 - i - a) by omega]⟩
  --> i : ℕ;  hi : i < 2 ^ j;  h : i.testBit x = true;  this : i ≥ 2 ^ x  ⊢ i - 2 ^ x + 2 ^ x = i
  · exact Nat.sub_add_cancel this
  --> i : ℕ;  hi : i < 2 ^ j;  h : i.testBit x = true;  this : i ≥ 2 ^ x
  --> ⊢ W (i - 2 ^ x) * V (2 ^ j - 1 - i) = W (i - 2 ^ x) * V (2 ^ j - 1 - (i - 2 ^ x) - 2 ^ x)
  · rw [Nat.sub_sub _ (i - _), Nat.sub_add_cancel this]

theorem Good.remove (h : Good U L m) (hx : m.testBit x) : Good U L (m - 2 ^ x) := by
  have := (sum_select (fun K => if K.Sublist (select L m) then 0 else 1) L m).symm.trans (sum_eq_zero fun _ _ => if_pos (List.eraseIdx_sublist ..))
  --> this : (∑ x ∈ range L.length, if m.testBit x = true then if (select L (m - 2 ^ x)).Sublist (select L m) then 0 else 1 else 0) = 0
  exact ⟨(Nat.sub_le ..).trans_lt h.1, h.2.mono (tiles_mono (by simpa [hx] using sum_eq_zero_iff.1 this x (mem_range.2 (lt_of_testBit h.1 hx))))⟩

theorem Splits.funded (h : Splits U L size w flow split) (hl : L.length ≤ 10) (hn : ∀ i, node i = split (2 ^ L.length - 1 - i) (inflow 10 node i))
    (i : ℕ) (hi : i < 2 ^ L.length) : Funded U L size w flow (2 ^ L.length - 1 - i) (inflow L.length node i) (node i) := by
  induction i using Nat.strong_induction_on with | _ i ih
  --> ih : ∀ m < i, m < 2 ^ L.length → Funded U L size w flow (2 ^ L.length - 1 - m) (inflow L.length node m) (node m)
  rw [hn, show inflow L.length node i = inflow 10 node i from sum_subset (range_mono hl) fun x _ e => if_neg fun b => e (mem_range.2 (lt_of_testBit hi b))]
  --> ⊢ Funded U L size w flow (2 ^ L.length - 1 - i) (inflow 10 node i) (split (2 ^ L.length - 1 - i) (inflow 10 node i))
  refine h _ _ fun e => ?_
  --> e : inflow 10 node i ≠ 0  ⊢ Good U L (2 ^ L.length - 1 - i)
  obtain ⟨x, -, e⟩ := exists_ne_zero_of_sum_ne_zero e
  --> x : ℕ;  e : (if i.testBit x = true then node (i - 2 ^ x) - 9223372036854775808 else 0) ≠ 0
  obtain ⟨hx, e⟩ := ite_ne_right_iff.1 e
  --> hx : i.testBit x = true;  e : node (i - 2 ^ x) - 9223372036854775808 ≠ 0
  have le := Nat.ge_two_pow_of_testBit hx
  --> le : i ≥ 2 ^ x
  have lt := Nat.sub_lt_of_pos_le x.two_pow_pos le
  --> lt : i - 2 ^ x < i
  have := (ih _ lt (lt.trans hi) (Nat.ne_zero_of_lt (Nat.lt_of_sub_ne_zero e))).1.remove (flip_bit hi hx)
  --> this : Good U L (2 ^ L.length - 1 - (i - 2 ^ x) - 2 ^ x)
  rwa [Nat.sub_sub _ (i - _), Nat.sub_add_cancel le] at this

theorem State.expand (h : State U L n) (e : ℕ) : weighs e n * payoff U L n (e / 9223372036854775808) + (e - 9223372036854775808 : ℕ) *
    ((if L.length = 0 then 1 else 0) + ∑ x ∈ range L.length, F U (tiles (L.eraseIdx x))) ≤ weighs e n * F U (tiles L) := by
  have h1 := h.recursion
  --> h1 : (if L.length = 0 then 1 else 0) + ∑ x ∈ range L.length, F U (tiles (L.eraseIdx x)) + gaps U (tiles L) ≤ ↑n * F U (tiles L)
  have h0 := h.pos
  --> h0 : 0 < n
  generalize (if L.length = 0 then 1 else 0 : ℝ) + _ = a at h1
  --> a : ℝ;  h1 : a + gaps U (tiles L) ≤ ↑n * F U (tiles L)
  --> ⊢ … + ↑(e - 9223372036854775808) * a ≤ ↑(weighs e n) * F U (tiles L)
  simp only [weighs, payoff, Nat.div_eq_zero_iff_lt (by decide : 0 < 9223372036854775808)]
  --> ⊢ (↑(if e < 9223372036854775808 then e else (e - 9223372036854775808) * n) * if e < 9223372036854775808 then F U (tiles L) else gaps U (tiles L) / ↑n) + ↑(e - 9223372036854775808) * a ≤ ↑(if e < 9223372036854775808 then e else (e - 9223372036854775808) * n) * F U (tiles L)
  split_ifs with he
  --> he : e < 9223372036854775808
  --> ⊢ ↑e * F U (tiles L) + ↑(e - 9223372036854775808) * a ≤ ↑e * F U (tiles L)
  · rw [Nat.sub_eq_zero_of_le he.le, Nat.cast_zero, zero_mul, add_zero]
  --> he : ¬e < 9223372036854775808
  --> ⊢ ↑((e - 9223372036854775808) * n) * (gaps U (tiles L) / ↑n) + ↑(e - 9223372036854775808) * a ≤ ↑((e - 9223372036854775808) * n) * F U (tiles L)
  · generalize e - 9223372036854775808 = W
    --> W : ℕ  ⊢ ↑(W * n) * (gaps U (tiles L) / ↑n) + ↑W * a ≤ ↑(W * n) * F U (tiles L)
    rw [Nat.cast_mul, mul_assoc, mul_div_cancel₀ _ (by positivity)]
    --> ⊢ ↑W * gaps U (tiles L) + ↑W * a ≤ ↑W * ↑n * F U (tiles L)
    linear_combination (W : ℝ) * h1

theorem Bets.ite {p : Prop} [Decidable p] {W : Sample} (h : p → Bets a W) (ha : 0 ≤ a) : Bets a fun b j d => if p then W b j d else b := by
  split_ifs with e
  --> e : p  ⊢ Bets a fun b j d => W b j d
  exacts [h e, fun _ _ _ => .none ha]

theorem bet_items {g : ℕ} {m : ℕ → ℝ} {W : ℕ → Sample} (n : ℕ) (h : ∀ i < n, Bets (m i) (W i)) (hn : n ≤ 1024) (e : 16 * ∑ i ∈ range n, m i + g ≤ 16 * a) :
    Bet a fun d => ∑ i ∈ range n, W i (4611686018427387904 / n) (268435456 * i) d + 4611686018427387904 % n - g := by
  refine MeanOn.meanLE ((Wins.sum (j := 0) fun i hi => h i hi (4611686018427387904 / n) _ (by omega)).mono le_rfl fun d => ?_)
  --> d : Draw
  --> ⊢ 2 ^ 62 - ↑((fun d => …) d) + 16 * ∑ i ∈ range n, m i ≤ ∑ i ∈ range n, (↑(4611686018427387904 / n) - ↑(W i (4611686018427387904 / n) (0 + 268435456 * i) d)) + 16 * a
  simp only [zero_add, sum_sub_distrib, sum_const, card_range, nsmul_eq_mul]
  --> ⊢ 2 ^ 62 - ↑(… - g) + 16 * ∑ i ∈ range n, m i ≤ ↑n * ↑(4611686018427387904 / n) - ∑ x ∈ range n, ↑(W x (4611686018427387904 / n) (268435456 * x) d) + 16 * a
  rw [← Nat.cast_sum]
  --> ⊢ … ≤ ↑n * ↑(4611686018427387904 / n) - ↑(∑ x ∈ range n, W x (4611686018427387904 / n) (268435456 * x) d) + 16 * a
  generalize (Finset.sum (range n) _ : ℕ) = S
  --> S : ℕ
  --> ⊢ 2 ^ 62 - ↑(S + 4611686018427387904 % n - g) + 16 * ∑ i ∈ range n, m i ≤ ↑n * ↑(4611686018427387904 / n) - ↑S + 16 * a
  have sub (x y : ℕ) : (x + y : ℝ) ≤ (x + y - g : ℕ) + g := mod_cast le_tsub_add
  have div (x : ℕ) : (n * (x / n : ℕ) + (x % n : ℕ) : ℝ) = x := mod_cast x.div_add_mod n
  linear_combination e + sub S (4611686018427387904 % n) - div 4611686018427387904

namespace Family

variable (h : Family U L size w)
include h

theorem state (e : Good U L m) : State U (select L m) (size - area (select L m)) := ⟨h.sub (select_sublist L m), e.2, h.card.trans le_tsub_add⟩

theorem flow_le (hn : ∀ i < 2 ^ L.length, Funded U L size w flow (2 ^ L.length - 1 - i) (inflow L.length node i) (node i)) :
    ∑ i ∈ range (2 ^ L.length), load U L size (2 ^ L.length - 1 - i) (node i) * 16 ^ (select L (2 ^ L.length - 1 - i)).length
      + (node (2 ^ L.length - 1) - 9223372036854775808 : ℕ) ≤ flow * 16 ^ L.length * total U L w := by
  let V (K : List ℕ) := 16 ^ (K.length + 1) * F U (tiles K)
  have key {m a e} (he : Funded U L size w flow m a e) : load U L size m e * 16 ^ (select L m).length
      + (e - 9223372036854775808 : ℕ) * (if (select L m).length = 0 then 1 else 0) * 16 ^ (select L m).length
      + (e - 9223372036854775808 : ℕ) * ∑ x ∈ range L.length, (if m.testBit x then V (select L (m - 2 ^ x)) else 0)
      ≤ flow * 16 ^ L.length * (supply w m * F U (tiles (select L m))) + a * V (select L m) := by
    have := F_nonneg U (tiles (select L m))
    --> this : 0 ≤ F U (tiles (select L m))
    obtain rfl | e0 := eq_or_ne e 0
    --> he : Funded U L size w flow m a 0
    --> ⊢ (load U L size m 0 * 16 ^ (select L m).length + (↑(0 - 9223372036854775808) * …) * 16 ^ (select L m).length + ↑(0 - 9223372036854775808) * …) ≤ …
    · exact le_of_eq_of_le (b := 0) (by simp [load, weighs]) (by positivity)
    --> e0 : e ≠ 0
    have h1 := (Nat.cast_le (α := ℝ)).2 (he e0).2
    --> h1 : ↑(weighs e (size - area (select L m))) ≤ ↑(supply w m * unit L flow m + 16 * a)
    push_cast at h1
    --> h1 : ↑(weighs e (size - area (select L m))) ≤ ↑(supply w m) * ↑(unit L flow m) + 16 * ↑a
    rw [← sum_select, sum_congr rfl fun x hx => congrArg (16 ^ · * F U _) (List.length_eraseIdx_add_one (mem_range.1 hx)),
      ← mul_sum, ← unit_mul (m := m), load]
    --> ⊢ ↑(weighs e (size - area (select L m))) * payoff U (select L m) (size - area (select L m)) (e / 9223372036854775808) * 16 ^ (select L m).length + … + ↑(e - 9223372036854775808) * (16 ^ (select L m).length * ∑ i ∈ range (select L m).length, F U (tiles ((select L m).eraseIdx i))) ≤ ↑(unit L flow m) * 16 ^ (select L m).length * … + ↑a * V (select L m)
    unfold V
    --> ⊢ … ≤ … + ↑a * (16 ^ ((select L m).length + 1) * F U (tiles (select L m)))
    linear_combination 16 ^ (select L m).length * ((h.state (he e0).1).expand e + F U (tiles (select L m)) * h1)
  have h1 := sum_le_sum fun i hi => key (hn i (mem_range.1 hi))
  have h2 := sum_flow L.length (fun i => (node i - 9223372036854775808 : ℕ)) fun m => V (select L m)
  --> h2 : ∑ i ∈ range (2 ^ L.length), (∑ x ∈ range L.length, if i.testBit x = true then ↑(node (i - 2 ^ x) - 9223372036854775808) else 0) * V (select L (2 ^ L.length - 1 - i)) = ∑ i ∈ range (2 ^ L.length), ↑(node i - 9223372036854775808) * ∑ x ∈ range L.length, if (2 ^ L.length - 1 - i).testBit x = true then V (select L (2 ^ L.length - 1 - i - 2 ^ x)) else 0
  simp only [sum_add_distrib, inflow, Nat.cast_sum, Nat.cast_ite, Nat.cast_zero, h2, add_le_add_iff_right] at h1
  refine (add_le_add_right ?_ _).trans (h1.trans ?_)
  --> ⊢ … ≤ ∑ x ∈ range (2 ^ L.length), (↑(node x - 9223372036854775808) * if (select L (2 ^ L.length - 1 - x)).length = 0 then 1 else 0) * 16 ^ (select L (2 ^ L.length - 1 - x)).length
  · refine le_trans ?_ (single_le_sum (fun _ _ => by positivity) (mem_range.2 (reflect_lt (i := 0))))
    --> ⊢ … ≤ (↑(node (2 ^ L.length - 1 - 0) - 9223372036854775808) * if (select L (2 ^ L.length - 1 - (2 ^ L.length - 1 - 0))).length = 0 then 1 else 0) * 16 ^ (select L (2 ^ L.length - 1 - (2 ^ L.length - 1 - 0))).length
    simp only [Nat.sub_zero, Nat.sub_self, select_zero, List.length_nil, if_true, pow_zero, mul_one, le_refl]
  --> ⊢ ∑ x ∈ range (2 ^ L.length), ↑flow * 16 ^ L.length * (↑(supply w (2 ^ L.length - 1 - x)) * F U (tiles (select L (2 ^ L.length - 1 - x)))) ≤ ↑flow * 16 ^ L.length * total U L w
  · rw [← mul_sum, sum_range_reflect fun m => supply w m * F U (tiles (select L m))]
    --> ⊢ ↑flow * 16 ^ L.length * ∑ j ∈ range (2 ^ L.length), ↑(supply w j) * F U (tiles (select L j)) ≤ ↑flow * 16 ^ L.length * total U L w
    simp only [supply, Nat.cast_sum, sum_mul, Nat.cast_ite, ite_mul, Nat.cast_zero, zero_mul]
    --> ⊢ (↑flow * 16 ^ L.length * ∑ x ∈ range (2 ^ L.length), ∑ x_1 ∈ range 32, if w x_1 % 65536 = x then ↑(w x_1 / 65536) * F U (tiles (select L x)) else 0) ≤ ↑flow * 16 ^ L.length * total U L w
    refine mul_le_mul_of_nonneg_left (sum_comm.trans_le (sum_le_sum fun k _ => ?_)) (by positivity)
    --> k : ℕ;  x✝ : k ∈ range 32
    --> ⊢ (∑ x ∈ range (2 ^ L.length), if w k % 65536 = x then ↑(w k / 65536) * F U (tiles (select L x)) else 0) ≤ ↑(w k / 65536) * F U (tiles (select L (w k % 65536)))
    rw [sum_ite_eq]
    --> ⊢ (if w k % 65536 ∈ range (2 ^ L.length) then … else 0) ≤ ↑(w k / 65536) * F U (tiles (select L (w k % 65536)))
    exact (ite_le_sup ..).trans (sup_le le_rfl (mul_nonneg (Nat.cast_nonneg _) (F_nonneg ..)))

/-- For `simp`, which then undoes the code that finds a subset. -/
theorem found (ok : walk_ok = 1) (e : Good U L m) : walk_count m = (select L m).length ∧
    walk_first (pack L 0) (pack L 5) (pack L 10) m = pack (select L m) 0 ∧
    walk_area (pack (select L m) 0) (pack (select L m) 5) (pack (select L m) 10) (select L m).length = area (select L m) ∧
    ∀ k {_ : Decidable (k < (select L m).length)},
      (if k < (select L m).length then walk_first (pack L 0) (pack L 5) (pack L 10) (walk_skip m k) else 0) = pack (select L m) k := by
  refine ⟨count_eq h.short e.1, h.first h.short m, (h.state e).area_eq ok e.2.packing ((select_sublist L m).length_le.trans h.short), fun k _ => ?_⟩
  --> k : ℕ;  x✝ : Decidable (k < (select L m).length)
  rw [h.first h.short, select_skip, pack_drop]
  --> ⊢ (if k < (select L m).length then pack (select L m) k else 0) = pack (select L m) k
  exact ite_eq_left_iff.2 fun e => (pack_zero (not_lt.1 e)).symm

theorem split_ok {clocks : ℕ → ℕ} (hg : Given w given) (hc : ∀ m, Good U L m → clocks m = size - area (select L m)) (flow : ℕ) (heavy : ℕ → ℕ → ℕ) :
    Splits U L size w flow fun m a =>
      have fine := flow * two (4 * (L.length - walk_count m))
      have k := min (given 1 m * fine + 16 * a) 288230376151711744
      if k ≠ 0 ∧ heavy m (k / fine) ≠ 0 then 9223372036854775808 + k / clocks m else k := by
  intro m a ha
  --> m a : ℕ;  ha : a ≠ 0 → Good U L m  ⊢ Funded U L size w flow m a ((fun m a => …) m a)
  beta_reduce
  --> ⊢ Funded U L size w flow m a (have fine := …; …)
  extract_lets fine k
  --> fine k : ℕ
  --> ⊢ Funded U L size w flow m a (if k ≠ 0 ∧ heavy m (k / fine) ≠ 0 then 9223372036854775808 + k / clocks m else k)
  have h1 : k ≤ supply w m * fine + 16 * a := (min_le_left ..).trans (Nat.add_le_add_right (Nat.mul_le_mul_right _ (hg.2 m)) _)
  have h2 : k < 9223372036854775808 := (min_le_right ..).trans_lt (by decide)
  clear_value k
  intro e
  --> e : (if k ≠ 0 ∧ heavy m (k / fine) ≠ 0 then 9223372036854775808 + k / clocks m else k) ≠ 0
  --> ⊢ Good U L m ∧ weighs … (size - area (select L m)) ≤ supply w m * unit L flow m + 16 * a
  have k0 : k ≠ 0 := fun k0 => e ((if_neg (·.1 k0)).trans k0)
  have good : Good U L m := by
    refine (ne_or_eq a 0).elim ha fun a0 => ?_
    --> a0 : a = 0
    obtain ⟨i, -, e⟩ := exists_ne_zero_of_sum_ne_zero fun e : supply w m = 0 => k0 (by simpa [e, a0] using h1)
    --> i : ℕ;  e : (if w i % 65536 = m then w i / 65536 else 0) ≠ 0
    obtain ⟨rfl, e⟩ := ite_ne_right_iff.1 e
    --> e✝¹ : w i / 65536 ≠ 0;  ha : a ≠ 0 → Good U L (w i % 65536)
    --> h1 : k ≤ supply w (w i % 65536) * fine + 16 * a
    --> e✝ : (if k ≠ 0 ∧ heavy (w i % 65536) (k / fine) ≠ 0 then 9223372036854775808 + k / clocks (w i % 65536) else k) ≠ 0
    --> e : (if w i % 65536 = w i % 65536 then w i / 65536 else 0) ≠ 0  ⊢ Good U L (w i % 65536)
    exact (h.member i fun w0 => e (by simp [w0])).2
  rw [unit, ← count_eq h.short good.1, ← hc m good]
  --> ⊢ Good U L m ∧ weighs … (clocks m) ≤ supply w m * (flow * two (4 * (L.length - walk_count m))) + 16 * a
  refine ⟨good, le_trans ?_ h1⟩
  --> ⊢ weighs (if k ≠ 0 ∧ heavy m (k / fine) ≠ 0 then 9223372036854775808 + k / clocks m else k) (clocks m) ≤ k
  split_ifs
  --> h✝ : k ≠ 0 ∧ heavy m (k / fine) ≠ 0  ⊢ weighs (9223372036854775808 + k / clocks m) (clocks m) ≤ k
  · rw [weighs, if_neg le_self_add.not_gt, Nat.add_sub_cancel_left]
    --> ⊢ k / clocks m * clocks m ≤ k
    exact Nat.div_mul_le_self ..
  --> h✝ : ¬(k ≠ 0 ∧ heavy m (k / fine) ≠ 0)  ⊢ weighs k (clocks m) ≤ k
  · exact (if_pos h2).le

theorem items_ok {run : ℕ → ℕ → Sample} (hg : Given w given) (e : nodes = if flow ≠ 0 ∧ L.length ≤ 10 then two L.length else 0)
    (hs : Splits U L size w flow split) (hn : ∀ i, node i = split (nodes - 1 - i) (inflow 10 node i)) (hr : Runs U L size flow nodes s run) (k0 : ℕ) :
    Bet (s * total U L w) fun d =>
      have count := if nodes = 0 then min k0 32 else nodes
      have base := 4611686018427387904 / count
      have item (i : ℕ) (d : Draw) :=
        have a := if nodes = 0 then given 0 i else node i
        if a % 9223372036854775808 ≠ 0 then run (if nodes = 0 then a % 65536 else nodes - 1 - i) (if nodes = 0 then a / 65536 else a) base (268435456 * i) d else base
      ∑ i ∈ range count, item i d + 4611686018427387904 % count - if nodes = 0 then 0 else
        walk_gain 134217728 (walk_scale (node (nodes - 1) - 9223372036854775808) s 134217728) (flow * two (4 * L.length)) := by
  have ne {a : ℕ} (e : a % 9223372036854775808 ≠ 0) : a ≠ 0 := fun a0 => e (by rw [a0])
  by_cases h0 : nodes = 0
  --> h0 : nodes = 0
  · simp only [Runs, if_pos h0] at hr ⊢
    --> hr : ∀ (m e : ℕ), Good U L m → Bets (↑s * load U L size m e / ↑1) (run m e)
    --> ⊢ Bet (↑s * total U L w) fun d => (∑ x ∈ range (min k0 32), if given 0 x % 9223372036854775808 ≠ 0 then run (given 0 x % 65536) (given 0 x / 65536) (4611686018427387904 / min k0 32) (268435456 * x) d else 4611686018427387904 / min k0 32) + 4611686018427387904 % min k0 32 - 0
    have pos k : 0 ≤ s * ((w k / 65536 : ℕ) * F U (tiles (select L (w k % 65536)))) := mul_nonneg s.cast_nonneg (mul_nonneg (Nat.cast_nonneg _) (F_nonneg ..))
    have key k (hk : k < min k0 32) (e : given 0 k % 9223372036854775808 ≠ 0) :
        Bets (s * ((w k / 65536 : ℕ) * F U (tiles (select L (w k % 65536))))) (run (given 0 k % 65536) (given 0 k / 65536)) := by
      rw [hg.1 k (lt_min_iff.1 hk).2] at e ⊢
      --> e : w k % 9223372036854775808 ≠ 0
      --> ⊢ Bets (↑s * (↑(w k / 65536) * F U (tiles (select L (w k % 65536))))) (run (w k % 65536) (w k / 65536))
      obtain ⟨lt, good⟩ := h.member k (ne e)
      --> lt : w k / 65536 < 9223372036854775808;  good : Good U L (w k % 65536)
      simpa only [load, weighs, payoff, lt, Nat.div_eq_of_lt lt, ↓reduceIte, Nat.cast_one, div_one] using hr _ (w k / 65536) good
    refine (bet_items (g := 0) (a := s * total U L w) _ (fun k hk => .ite (key k hk) (pos k)) (min_le_of_right_le (by decide)) ?_ :)
    --> ⊢ 16 * ∑ i ∈ range (min k0 32), ↑s * (↑(w i / 65536) * F U (tiles (select L (w i % 65536)))) + ↑0 ≤ 16 * (↑s * total U L w)
    rw [Nat.cast_zero, add_zero, total, mul_sum _ _ (s : ℝ)]
    --> ⊢ … ≤ 16 * ∑ i ∈ range 32, ↑s * (↑(w i / 65536) * F U (tiles (select L (w i % 65536))))
    exact mul_le_mul_of_nonneg_left (sum_le_sum_of_subset_of_nonneg (range_mono (min_le_right ..)) fun k _ _ => pos k) (by positivity)
  --> h0 : ¬nodes = 0
  simp only [Runs, if_neg h0] at hr ⊢
  --> hr : ∀ (m e : ℕ), Good U L m → Bets (↑s * load U L size m e / ↑(unit L flow m)) (run m e)
  --> ⊢ Bet (↑s * total U L w) fun d => (∑ x ∈ range nodes, if node x % 9223372036854775808 ≠ 0 then run (nodes - 1 - x) (node x) (4611686018427387904 / nodes) (268435456 * x) d else 4611686018427387904 / nodes) + 4611686018427387904 % nodes - …
  replace h0 := (ite_ne_right_iff.1 (e ▸ h0)).1
  --> h0 : flow ≠ 0 ∧ L.length ≤ 10
  rw [if_pos h0, two_eq] at e
  --> e : nodes = 2 ^ L.length
  subst e
  --> hn : ∀ (i : ℕ), node i = split (2 ^ L.length - 1 - i) (inflow 10 node i)
  --> ⊢ Bet (↑s * total U L w) fun d => (∑ x ∈ range (2 ^ L.length), if node x % 9223372036854775808 ≠ 0 then run (2 ^ L.length - 1 - x) (node x) (4611686018427387904 / 2 ^ L.length) (268435456 * x) d else 4611686018427387904 / 2 ^ L.length) + 4611686018427387904 % 2 ^ L.length - walk_gain 134217728 (walk_scale (node (2 ^ L.length - 1) - 9223372036854775808) s 134217728) (flow * two (4 * L.length))
  obtain ⟨h0, hl⟩ := h0
  --> h0 : flow ≠ 0;  hl : L.length ≤ 10
  replace hn := hs.funded hl hn
  --> hn : ∀ i < 2 ^ L.length, Funded U L size w flow (2 ^ L.length - 1 - i) (inflow L.length node i) (node i)
  have pos i (hi : i < 2 ^ L.length) : 0 ≤ load U L size (2 ^ L.length - 1 - i) (node i) :=
    (eq_or_ne (node i) 0).elim (fun e => by simp [e, load, weighs]) fun e => load_nonneg (hn i hi e).1 _
  have gain := (gain_le 134217728 (walk_scale (node (2 ^ L.length - 1) - 9223372036854775808) s 134217728) (flow * two (4 * L.length))).trans
    ((mul_assoc ..).trans_le (Nat.mul_le_mul_left 16 (scale_le ..)))
  --> gain : walk_gain 134217728 (walk_scale (node (2 ^ L.length - 1) - 9223372036854775808) s 134217728) (flow * two (4 * L.length)) * (flow * two (4 * L.length)) ≤ 16 * ((node (2 ^ L.length - 1) - 9223372036854775808) * s)
  generalize walk_gain _ _ _ = g at gain ⊢
  --> g : ℕ
  --> gain : g * (flow * two (4 * L.length)) ≤ 16 * ((node (2 ^ L.length - 1) - 9223372036854775808) * s)
  --> ⊢ Bet (↑s * total U L w) fun d => … - g
  refine (bet_items (g := g) (a := s * total U L w) _ (fun i hi => .ite (fun e => hr _ (node i) (hn i hi (ne e)).1)
    (div_nonneg (mul_nonneg s.cast_nonneg (pos i hi)) (Nat.cast_nonneg _))) (Nat.pow_le_pow_right two_pos hl) ?_ :)
  --> ⊢ 16 * ∑ i ∈ range (2 ^ L.length), ↑s * load U L size (2 ^ L.length - 1 - i) (node i) / ↑(unit L flow (2 ^ L.length - 1 - i)) + ↑g ≤ 16 * (↑s * total U L w)
  have key m (x : ℝ) : s * x / unit L flow m = s / (flow * 16 ^ L.length) * (x * 16 ^ (select L m).length) := by
    rw [← mul_div_mul_right (c := 16 ^ (select L m).length) _ _ (by positivity), unit_mul]
    --> ⊢ ↑s * x * 16 ^ (select L m).length / (↑flow * 16 ^ L.length) = …
    ring
  rw [two_eq, pow_mul, ← Nat.cast_le (α := ℝ)] at gain
  --> gain : ↑(g * (flow * (2 ^ 4) ^ L.length)) ≤ ↑(16 * ((node (2 ^ L.length - 1) - 9223372036854775808) * s))
  push_cast at gain
  --> gain : ↑g * (↑flow * 16 ^ L.length) ≤ 16 * (↑(node (2 ^ L.length - 1) - 9223372036854775808) * ↑s)
  simp only [key, ← mul_sum]
  --> ⊢ 16 * (↑s / (↑flow * 16 ^ L.length) * ∑ i ∈ range (2 ^ L.length), … * 16 ^ (select L (2 ^ L.length - 1 - i)).length) + ↑g ≤ 16 * (↑s * total U L w)
  have pos : (0 : ℝ) < flow * 16 ^ L.length := by positivity
  linear_combination (16 * s / (flow * 16 ^ L.length) : ℝ) * h.flow_le hn + (le_div_iff₀ pos).2 gain + total U L w * div_mul_cancel₀ (16 * s : ℝ) pos.ne'

end Family

end Walk

end

section -- Walk3.Block




/-! One lemma for each trusted local function of `walk_block`. -/

namespace Walk

open Finset Chance Engine Numerics RSA

abbrev Level := (t0 t1 t2 t3 c n h k : ℕ) → Sample

abbrev Masses := (y w i code v n due : ℕ) → ℝ

section
variable (U : Set Pt) (L : List ℕ) (n : ℕ) (window : ℕ → ℕ) (owed : (y win w i n : ℕ) → ℕ) (M : Masses) (top : Prop) (s debt : ℕ)

noncomputable def overMoves (y win w : ℕ) : ℝ := ∑ i ∈ range 8 with walk_code w i ≠ 0 ∧ bit win (walk_spot (walk_code w i)) ≠ 1,
  have code := walk_code w i
  have n := n + pop (bxor (walk_shape code) (band (walk_shape code) win))
    - walk_free (walk_cover (target y code) (pack L 0) (pack L 5) (pack L 10) (pack L 15) L.length)
  M y w i code (target y code) n (owed y win w i n)

open Classical in
noncomputable def overSites : ℝ := ∑ y ∈ active U (tiles L) with Inside y, overMoves L n owed M y (window y) (walk_nine (window y))

def sureMass (part cut : ℕ → ℕ → ℕ) (k : ℕ) : Masses := fun _ w i _ _ n due => part ((L.length + 1).factorial * paid (L.length + 1) n k due) (cut w i) * s

noncomputable def restMass (k y code v n due : ℕ) : ℝ :=
  s * k * 16 ^ (L.length + 1) * F (U ∪ added y code) (tiles (v :: L)) - (L.length + 1).factorial * paid (L.length + 1) n k due * s

def Chooses (X : Sample) : Prop := L.length ≠ 20 → Mass (overSites U L n window owed M) X

def Play (y w : ℕ) (f : (i code v n due : ℕ) → Sample) : Prop := ∀ i code v n due, Child U L y code v n → Mass (M y w i code v n due) (f i code v n due)

def Visit (f : (y win w : ℕ) → Sample) : Prop := ∀ y win w, Inside y → Sees U y win → Mass (overMoves L n owed M y win w) (f y win w)

def Branch (f : Level) : Prop := ∀ L n h (k : ℕ), State U L n →
  Mass (s * k / 16 * 16 ^ L.length * gaps U (tiles L)) (f (pack L 0) (pack L 5) (pack L 10) (pack L 15) L.length n h k)

def Down (f : Level) : Prop := ∀ L n h k, Falls U s debt L n k (f (pack L 0) (pack L 5) (pack L 10) (pack L 15) L.length n h k)

def Few (f : (t c n h k : ℕ) → Sample) : Prop := ∀ L n h k, L.length ≤ 5 → Falls U s debt L n k (f (pack L 0) L.length n h k)

def Start (k bare : ℕ) (X : Sample) : Prop :=
  ∀ a D, Owes s debt L.length n k a D → bare = 0 ∨ D = 0 → Mass (a * payoff U L n bare - L.length.factorial * D) X

def Inner (k : ℕ) (X : Sample) : Prop := Mass (s * k * 16 ^ L.length * F U (tiles L) - L.length.factorial * paid L.length n k debt * s) X

def Plays (k fine bare : ℕ) (X : Sample) : Prop := (top → Bets (s * k * payoff U L n bare / fine) X) ∧ (¬top → bare = 0 → Inner U L n s debt k X)

def Member (f : ℕ → ℕ → Level) : Prop := ∀ mask L n k fine bare, State U L n →
  Plays U L n top s debt k fine bare (f mask (pack L 0) (pack L 5) (pack L 10) (pack L 15) L.length n k fine bare)

/-- A leaf's block bets, and any other block samples. -/
def Block (k : ℕ) (w : ℕ → ℕ) (X : Sample) : Prop :=
  (top → Family U L n w → Bet (s * total U L w) (X 0 0)) ∧ (¬top → State U L n → Inner U L n s debt k X)

def Blocks (w : ℕ → ℕ) (f : ℕ → Level) : Prop := ∀ L n s k debt,
  Block U L n top s debt k w (f (pack L 0) (pack L 5) (pack L 10) (pack L 15) L.length n s k debt)

def Enter (f : ℕ → ℕ → ℕ → Level) : Prop := ∀ ⦃L y code v n⦄, Child U L y code v n → L.length ≠ 20 → ∀ s k due,
  Mass (restMass U L s k y code v n due) (f (4096 * code + y) v (pack L 0) (pack L 5) (pack L 10) (pack L 15) L.length n s k due)
end

variable {U : Set Pt} {L : List ℕ} {n y win s k debt fuel depth bare : ℕ} {w window : ℕ → ℕ} {owed : (y win w i n : ℕ) → ℕ} {M N : Masses}
  {X Y : Sample} {branch down : Level} {few : (t c n h k : ℕ) → Sample} {pick : (c n h k u : ℕ) → ℕ} {member : ℕ → ℕ → Level}

theorem level_ok (hf : Few U s debt few) (hd : Down U s debt down) :
    Down U s debt fun a0 a1 a2 a3 c n h k u j d => if c ≤ 5 then few a0 c n h k u j d else down a0 a1 a2 a3 c n h k u j d := by
  intro L n h k
  --> L : List ℕ;  n h k : ℕ
  --> ⊢ Falls U s debt L n k ((fun a0 a1 a2 a3 c n h k u j d => …) (pack L 0) (pack L 5) (pack L 10) (pack L 15) L.length n h k)
  beta_reduce
  --> ⊢ Falls U s debt L n k fun u j d => if L.length ≤ 5 then few (pack L 0) L.length n h k u j d else down (pack L 0) (pack L 5) (pack L 10) (pack L 15) L.length n h k u j d
  split_ifs with e
  --> e : L.length ≤ 5  ⊢ Falls U s debt L n k fun u j d => few (pack L 0) L.length n h k u j d
  exacts [hf L n h k e, hd L n h k]

theorem start_ok (h : State U L n) (hb : Branch U s branch) (hd : Down U s debt down) (t k bare : ℕ) : Start U L n s debt k bare fun u j d =>
    if bare = 0 then down (pack L 0) (pack L 5) (pack L 10) (pack L 15) L.length n t k u j d
    else branch (pack L 0) (pack L 5) (pack L 10) (pack L 15) L.length n t (16 * min k 1152921504606846975 / n) u j d := by
  intro a D o hD
  --> a D : ℝ;  o : Owes s debt L.length n k a D;  hD : bare = 0 ∨ D = 0
  --> ⊢ Mass (a * payoff U L n bare - ↑L.length.factorial * D) …
  unfold payoff
  --> ⊢ Mass ((a * if bare = 0 then F U (tiles L) else gaps U (tiles L) / ↑n) - ↑L.length.factorial * D) …
  split_ifs with e
  --> e : bare = 0  ⊢ Mass (a * F U (tiles L) - ↑L.length.factorial * D) fun u j d => …
  · exact hd L n t k a D h o
  --> e : ¬bare = 0  ⊢ Mass (a * (gaps U (tiles L) / ↑n) - ↑L.length.factorial * D) fun u j d => …
  · exact (hb L n t _ h).mono ((mul_le_mul_of_nonneg_right (o.shrink h.pos _) (gaps_nonneg h.valid)).trans_eq (by rw [hD.resolve_left e]; /-> ⊢ a / ↑n * gaps U (tiles L) = a * (gaps U (tiles L) / ↑n) - ↑L.length.factorial * 0 -/ ring))

theorem Start.bets {s0 k0 g : ℕ} (h : Start U L n s debt k bare X) (hk : k = walk_scale (k0 * g) s0 s) :
    Mass (s0 * k0 * 16 ^ L.length * payoff U L n bare * g) X :=
  (h _ _ (owes_scaled (debt0 := 0) hk (by simp) (by simp)) (by simp)).mono (le_of_eq (by ring))

theorem Chooses.either (hX : Chooses U L n window owed M X) (hY : Chooses U L n window owed N Y) (k : ℕ) :
    Chooses U L n window owed (M + N) fun u j d => if u < k then X u j d else Y u j d := fun e => by
  --> ⊢ Mass (overSites U L n window owed (M + N)) fun u j d => if u < k then X u j d else Y u j d
  simpa only [overSites, overMoves, Pi.add_apply, sum_add_distrib] using (hX e).either (hY e) k

theorem paid_le (c n k debt : ℕ) : paid c n k debt ≤ debt ∧ paid c n k debt * worst c n ≤ k * 16 ^ c := by
  unfold paid
  --> ⊢ (if debt * worst c n ≤ k * 16 ^ c then debt else 0) ≤ debt ∧ (if debt * worst c n ≤ k * 16 ^ c then debt else 0) * worst c n ≤ k * 16 ^ c
  split_ifs with e
  --> e : debt * worst c n ≤ k * 16 ^ c  ⊢ debt ≤ debt ∧ debt * worst c n ≤ k * 16 ^ c
  exacts [⟨le_rfl, e⟩, by simp]

theorem main_ok {family : ℕ → Draw → ℕ} (hm : Member U (fuel = depth) s debt member) (hf : ∀ n, fuel = depth → Family U L n w → Bet (s * total U L w) (family n))
    (n k : ℕ) : Block U L n (fuel = depth) s debt k w fun u j d =>
      if fuel = depth then family n d else member (two L.length - 1) (pack L 0) (pack L 5) (pack L 10) (pack L 15) L.length n k 0 0 u j d :=
  ⟨fun e h => by simpa only [if_pos e] using hf n e h, fun e h => by simpa only [if_neg e] using (hm _ L n k 0 0 h).2 e rfl⟩

theorem given_ok (w : ℕ → ℕ) (n : ℕ) : Given w fun b m => if b = 0 then (List.range 32).foldr (fun k a => if m = k then w k else a) 0 else
    have f k := if w k % 65536 = m then w k / 65536 else 0
    have S a n := (List.range' (a + 1) n).foldl (· + f ·) (f a)
    S 0 5 + if 6 < n then S 6 5 + if 12 < n then S 12 7 + if 20 < n then S 20 11 else 0 else 0 else 0 := by
  refine ⟨fun k hk => (if_pos rfl).trans ?_, fun m => (if_neg one_ne_zero).trans_le ?_⟩
  --> k : ℕ;  hk : k < 32  ⊢ List.foldr (fun k_1 a => if k = k_1 then w k_1 else a) 0 (List.range 32) = w k
  · rw [← List.mem_range] at hk
    --> hk : k ∈ List.range 32
    generalize List.range 32 = l at hk
    --> l : List ℕ;  hk : k ∈ l  ⊢ List.foldr (fun k_1 a => if k = k_1 then w k_1 else a) 0 l = w k
    induction hk with
    --> ⊢ List.foldr (fun k_1 a => if k = k_1 then w k_1 else a) 0 (k :: as✝) = w k
    | head => exact if_pos rfl
    --> a✝ : List.Mem k as✝;  ih : List.foldr (fun k_1 a => if k = k_1 then w k_1 else a) 0 as✝ = w k
    --> ⊢ List.foldr (fun k_1 a => if k = k_1 then w k_1 else a) 0 (b✝ :: as✝) = w k
    | tail _ _ ih => exact ite_eq_iff'.2 ⟨(· ▸ rfl), fun _ => ih⟩
  --> m : ℕ  ⊢ (have f := …; …) ≤ supply w m
  have key {a b c : ℕ} {p} [Decidable p] (h : b ≤ c) : (a + if p then b else 0) ≤ a + c :=
    Nat.add_le_add_left ((ite_le_sup ..).trans (sup_le h c.zero_le)) a
  refine (key (key (key le_rfl))).trans_eq ?_
  simp only [supply, sum_range_succ, sum_range_zero, List.range'_succ, List.range'_zero, List.foldl, Nat.reduceAdd, zero_add, ← add_assoc]

theorem inflow_ten (f : ℕ → ℕ) (i : ℕ) : inflow 10 f i =
    have t a := if i / a % 2 = 1 then f (i - a) - 9223372036854775808 else 0
    t 1 + t 2 + t 4 + t 8 + t 16 + t 32 + t 64 + t 128 + t 256 + t 512 := by
  simp only [inflow, Nat.testBit_eq_decide_div_mod_eq, decide_eq_true_eq, sum_range_succ, sum_range_zero, zero_add, Nat.reducePow]

variable (ok : walk_ok = 1)
include ok

theorem Inner.zero (h : State U L n) (s debt k : ℕ) : Inner U L n s debt k fun _ _ _ => 0 := by
  refine (Falls.zero ok (s * k * 16 ^ L.length) (s * paid L.length n k debt) h ⟨by positivity, le_rfl, le_rfl, ?_⟩).mono (le_of_eq (by ring))
  --> ⊢ ↑s * ↑(paid L.length n k debt) * ↑(worst L.length n) ≤ ↑s * ↑k * 16 ^ L.length
  rw [mul_assoc, mul_assoc]
  --> ⊢ ↑s * (↑(paid L.length n k debt) * ↑(worst L.length n)) ≤ ↑s * (↑k * 16 ^ L.length)
  exact mul_le_mul_of_nonneg_left (mod_cast (paid_le ..).2) s.cast_nonneg

theorem Start.copy {s0 k0 debt0 g : ℕ} (h : Start U L n s debt k bare X) (hL : State U L n) (hk : k = walk_scale (k0 * g) s0 s)
    (hd : debt = if debt0 ≠ 0 then walk_scale (debt0 * g) s0 s + 1 else 0) (hb : bare = 0) (hs : s ≠ 0) :
    Inner U L n s0 debt0 k0 fun u j d => X (if g ≤ 1 then u else u * g + randint d j g) (j + 281474976710656) d := by
  obtain ⟨h1, h2⟩ := paid_le L.length n k0 debt0
  --> h1 : paid L.length n k0 debt0 ≤ debt0
  --> h2 : paid L.length n k0 debt0 * worst L.length n ≤ k0 * 16 ^ L.length
  refine copy_ok ((h _ _ (owes_scaled hk ?_ h2) (.inl hb)).mono (le_of_eq (by rw [payoff, if_pos hb]; ring))) (Inner.zero ok hL s0 debt0 k0).nonneg
  --> ⊢ paid L.length n k0 debt0 * g * s0 ≤ s * debt
  grw [h1, hd]
  --> ⊢ debt0 * g * s0 ≤ s * if debt0 ≠ 0 then walk_scale (debt0 * g) s0 s + 1 else 0
  split
  --> h✝ : debt0 ≠ 0  ⊢ debt0 * g * s0 ≤ s * (walk_scale (debt0 * g) s0 s + 1)
  exacts [le_scale _ _ hs, by simp [not_not.1 ‹¬debt0 ≠ 0›]]

theorem member_ok {s1 fine : ℕ} (h : State U L n) (hX : Bets (s * k * payoff U L n bare / fine) X) (hY : bare = 0 → s1 ≠ 0 → Inner U L n s debt k Y)
    (fuel depth len copies : ℕ) : Plays U L n (fuel = depth) s debt k fine bare fun u j d => if fuel = depth then X u j d else
      if u < len ∧ s1 ≠ 0 then if copies = 1 then Y u j d else ∑ i ∈ range copies, Y (u + len * i) j d else 0 := by
  refine ⟨fun e => by simpa only [if_pos e], fun e hb => ?_⟩
  --> e : ¬fuel = depth;  hb : bare = 0  ⊢ Inner U L n s debt k …
  by_cases hs : s1 = 0 <;> simp only [if_neg e, ne_eq, hs, not_true, and_false, not_false_iff, and_true, if_false]
  --> hs : s1 = 0  ⊢ Inner U L n s debt k fun u j d => 0
  exacts [.zero ok h .., (hY hb hs).copies len copies]

theorem enter_ok (hd : fuel ≤ depth) (f : ℕ → ℕ → Level)
    (h : fuel ≠ 0 → ∀ y code, Inside y → code < 512 → Blocks (U ∪ added y code) (fuel - 1 = depth) w (f (4096 * code + y))) :
    Enter U fun move v a0 a1 a2 a3 c n s k due u j d => if fuel = 0 then 0 else
      have B := 281474976710656
      f move (a0 % B * 4096 + v) (a1 % B * 4096 + a0 / B) (a2 % B * 4096 + a1 / B) (a3 % B * 4096 + a2 / B) (c + 1) n s k due u j d := by
  intro L y code v n hc hl s k due
  --> L : List ℕ;  y code v n : ℕ;  hc : Child U L y code v n;  hl : L.length ≠ 20;  s k due : ℕ
  --> ⊢ Mass (restMass U L s k y code v n due) ((fun move v a0 a1 a2 a3 c n s k due u j d => …) (4096 * code + y) v (pack L 0) (pack L 5) (pack L 10) (pack L 15) L.length n s k due)
  dsimp only
  --> ⊢ Mass (restMass U L s k y code v n due) fun u j d => if fuel = 0 then 0 else f (4096 * code + y) (pack L 0 % 281474976710656 * 4096 + v) (pack L 5 % 281474976710656 * 4096 + pack L 0 / 281474976710656) (pack L 10 % 281474976710656 * 4096 + pack L 5 / 281474976710656) (pack L 15 % 281474976710656 * 4096 + pack L 10 / 281474976710656) (L.length + 1) n s k due u j d
  split_ifs with e
  --> e : fuel = 0  ⊢ Mass (restMass U L s k y code v n due) fun u j d => 0
  · exact Inner.zero ok (hc.state hl) s due k
  --> e : ¬fuel = 0  ⊢ Mass (restMass U L s k y code v n due) fun u j d => …
  · simpa only [hc.pack_cons, List.length_cons, Inner, restMass] using
      (h e y code hc.inside hc.small _ n s k due).2 ((Nat.sub_one_lt e).trans_le hd).ne (hc.state hl)

theorem visit_ok (h : State U L n) (hy : Inside y) (hw : Sees U y win) {w : ℕ} {play : (i code v n due : ℕ) → Sample} (hp : Play U L M y w play)
    (owed : (y win w i n : ℕ) → ℕ) (find : ℕ → ℕ) : Mass (overMoves L n owed M y win w) fun u j d =>
      have i := find u
      have code := walk_code w i
      have v := y + code % 4 + code / 4 % 4 * 64 - 130
      have n := n + pop (bxor (walk_shape code) (band (walk_shape code) win)) - walk_free (walk_cover v (pack L 0) (pack L 5) (pack L 10) (pack L 15) L.length)
      if code ≠ 0 ∧ bit win (walk_spot code) ≠ 1 then play i code v n (owed y win w i n) u j d else 0 := by
  unfold overMoves
  refine .pick (fun i e => hp i _ _ _ _ (h.child ok hy hw (Eq.refl (walk_code w i)) e).2) fun u j d e => ?_
  --> u j : ℕ;  d : Draw
  --> e : (have i := find u; have code := walk_code w i; have v := y + code % 4 + code / 4 % 4 * 64 - 130; have n := n + pop (bxor (walk_shape code) (band (walk_shape code) win)) - walk_free (walk_cover v (pack L 0) (pack L 5) (pack L 10) (pack L 15) L.length); if code ≠ 0 ∧ bit win (walk_spot code) ≠ 1 then play i code v n (owed y win w i n) u j d else 0) ≠ 0
  --> ⊢ (long)
  obtain ⟨e, -⟩ := ite_ne_right_iff.1 e
  --> e : walk_code w (find u) ≠ 0 ∧ bit win (walk_spot (walk_code w (find u))) ≠ 1  ⊢ (long)
  exact ⟨find u, (code_ne e.1).1.2, e, if_pos e⟩

theorem choose_ok (h : State U L n) (hw : ∀ y, Inside y → Sees U y (window y)) {visit : (y win w : ℕ) → Sample} (hv : Visit U L n owed M visit)
    (find : ℕ → ℕ) : Mass (overSites U L n window owed M) fun u j d =>
      have y := find u
      have win := if 4 ≤ y % 64 ∧ y % 64 < 60 ∧ 256 ≤ y ∧ y < 3840 then window y else 0
      if win / 1048576 % 2 = 1 ∧ walk_cover y (pack L 0) (pack L 5) (pack L 10) (pack L 15) L.length / 4096 % 8 = 0
      then visit y win (walk_nine win) u j d else 0 := by
  classical
  rw [overSites, active, filter_filter]
  --> ⊢ Mass (∑ y ∈ range 4096 with pt y ∈ U \ nbhd (tiles L) ∧ Inside y, overMoves L n owed M y (window y) (walk_nine (window y))) …
  refine .pick (fun y e => hv y _ _ e.2 (hw y e.2)) fun u j d e => ?_
  --> u j : ℕ;  d : Draw
  --> e : (have y := find u; have win := if 4 ≤ y % 64 ∧ y % 64 < 60 ∧ 256 ≤ y ∧ y < 3840 then window y else 0; if win / 1048576 % 2 = 1 ∧ walk_cover y (pack L 0) (pack L 5) (pack L 10) (pack L 15) L.length / 4096 % 8 = 0 then visit y win (walk_nine win) u j d else 0) ≠ 0
  --> ⊢ ∃ i < 4096, (pt i ∈ U \ nbhd (tiles L) ∧ Inside i) ∧ (have y := find u; …) = visit i (window i) (walk_nine (window i)) u j d
  generalize find u = y at *
  --> y : ℕ;  e : (have y := y; …) ≠ 0  ⊢ ∃ i < 4096, … ∧ (have y := y; …) = …
  obtain ⟨e, -⟩ := ite_ne_right_iff.1 e
  --> e : (if … then window y else 0) / 1048576 % 2 = 1 ∧ …
  refine ⟨y, ?_⟩
  --> ⊢ y < 4096 ∧ (pt y ∈ U \ nbhd (tiles L) ∧ Inside y) ∧ … = visit y (window y) (walk_nine (window y)) u j d
  simp only [if_pos e]
  --> ⊢ y < 4096 ∧ … ∧ visit y (if … then window y else 0) (walk_nine (if 4 ≤ y % 64 ∧ y % 64 < 60 ∧ 256 ≤ y ∧ y < 3840 then window y else 0)) u j d = …
  split_ifs at e with hy
  --> hy : 4 ≤ y % 64 ∧ y % 64 < 60 ∧ 256 ≤ y ∧ y < 3840;  e : window y / 1048576 % 2 = 1 ∧ …
  · have hU := (hw y hy 20 (by decide)).1 (Nat.testBit_eq_decide_div_mod_eq.trans (decide_eq_true e.1))
    --> hU : spot y 20 ∈ U
    rw [show spot y 20 = pt y from congrArg₂ Prod.mk (by push_cast; ring) (by push_cast; ring)] at hU
    --> hU : pt y ∈ U
    exact ⟨hy.2.2.2.trans (by decide), ⟨⟨hU, h.free ok hy e.2⟩, hy⟩, by rw [if_pos hy]⟩
  --> hy : ¬(4 ≤ y % 64 ∧ y % 64 < 60 ∧ 256 ≤ y ∧ y < 3840)
  --> e : False ∧ walk_cover y (pack L 0) (pack L 5) (pack L 10) (pack L 15) L.length / 4096 % 8 = 0
  · cases e.1

theorem branch_ok (h : State U L n) (hw : ∀ y, Inside y → Sees U y (window y)) {cut : ℕ → ℕ → ℕ}
    (hX : Chooses U L n window owed (sureMass L s min cut (k / 256) + (sureMass L s (· - ·) cut (k / 256) + fun y _ _ => restMass U L s (k / 256) y)) X) :
    Mass (s * k / 16 * 16 ^ L.length * gaps U (tiles L)) fun u j d => if L.length = 20 then 0 else X u j d := by
  have := gaps_nonneg h.valid
  --> this : 0 ≤ gaps U (tiles L)
  by_cases e : L.length = 20
  --> e : L.length = 20
  · simpa only [if_pos e] using Mass.zero (by positivity)
  --> e : ¬L.length = 20
  refine ((hX e).mono ?_).of_le fun u j d => (if_neg e).le
  --> ⊢ overSites U L n window owed (sureMass L s min cut (k / 256) + (sureMass L s (fun x1 x2 => x1 - x2) cut (k / 256) + fun y x x_1 => restMass U L s (k / 256) y)) ≤ ↑s * ↑k / 16 * 16 ^ L.length * gaps U (tiles L)
  trans s * (k / 256 : ℕ) * 16 ^ (L.length + 1) * gaps U (tiles L)
  --> ⊢ … ≤ ↑s * ↑(k / 256) * 16 ^ (L.length + 1) * gaps U (tiles L)
  · rw [overSites, sum_filter, gaps, mul_sum]
    --> ⊢ (∑ a ∈ active U (tiles L), if Inside a then overMoves L n owed … a (window a) (walk_nine (window a)) else 0) ≤ ∑ i ∈ active U (tiles L), … * gap U (tiles L) (pt i)
    refine sum_le_sum fun y _ => ?_
    --> y : ℕ;  x✝ : y ∈ active U (tiles L)
    --> ⊢ (if Inside y then overMoves L n owed … y (window y) (walk_nine (window y)) else 0) ≤ … * gap U (tiles L) (pt y)
    split_ifs with hy
    --> hy : Inside y
    --> ⊢ overMoves L n owed (sureMass L s min cut (k / 256) + (sureMass L s (fun x1 x2 => x1 - x2) cut (k / 256) + fun y x x_1 => restMass U L s (k / 256) y)) y (window y) (walk_nine (window y)) ≤ ↑s * ↑(k / 256) * 16 ^ (L.length + 1) * gap U (tiles L) (pt y)
    · have parts (a b : ℕ) : min a b + (a - b) = a := by omega
      simp only [overMoves, Pi.add_apply, sureMass, restMass, ← add_assoc, ← add_mul, ← Nat.cast_add, parts, Nat.cast_mul, add_sub_cancel, ← mul_sum]
      --> ⊢ … * ∑ i ∈ range 8 with walk_code (walk_nine (window y)) i ≠ 0 ∧ bit (window y) (walk_spot (walk_code (walk_nine (window y)) i)) ≠ 1, F (U ∪ added y (walk_code (walk_nine (window y)) i)) (tiles (target y (walk_code (walk_nine (window y)) i) :: L)) ≤ ↑s * ↑(k / 256) * 16 ^ (L.length + 1) * gap U (tiles L) (pt y)
      exact mul_le_mul_of_nonneg_left (h.moves ok hy (hw y hy) _) (by positivity)
    --> hy : ¬Inside y  ⊢ 0 ≤ ↑s * ↑(k / 256) * 16 ^ (L.length + 1) * gap U (tiles L) (pt y)
    · exact mul_nonneg (by positivity) (gap_nonneg h.valid _)
  --> ⊢ ↑s * ↑(k / 256) * 16 ^ (L.length + 1) * gaps U (tiles L) ≤ ↑s * ↑k / 16 * 16 ^ L.length * gaps U (tiles L)
  · linear_combination (s * 16 ^ (L.length + 1) * gaps U (tiles L)) * Nat.cast_div_le (α := ℝ) (m := k) (n := 256)

theorem few_zero : Few U s debt fun _ _ _ _ _ _ _ _ => 0 := fun _ _ _ _ _ => .zero ok

theorem down_zero : Down U s debt fun _ _ _ _ _ _ _ _ _ _ _ => 0 := fun _ _ _ _ => .zero ok

theorem few_ok (hb : Branch U s branch) (hp : ∀ c n h k, Picks c (pick c n h k)) (after : ℕ → ℕ → ℕ) (hd : Few U s debt few) :
    Few U s debt fun a c n h l u j d =>
      have k := 16 * min l 1152921504606846975 / n
      have e := pick c n h k u
      have x := e % 32
      have b := if x < c then walk_drop a x else 0
      if c = 0 ∧ u < k / 16 - debt then s else if x < c then few (b % 281474976710656) (c - 1) (n + b / 281474976710656) (after h x) k (e / 32) j d
      else if x = c then branch a 0 0 0 c n h k (e / 32) j d else 0 := by
  intro L n t l h5
  --> L : List ℕ;  n t l : ℕ;  h5 : L.length ≤ 5
  --> ⊢ Falls U s debt L n l ((fun a c n h l u j d => …) (pack L 0) L.length n t l)
  let b x := if x < L.length then walk_drop (pack L 0) x else 0
  refine fall_ok ok (hp _ n t) l (fun k x => few (b x % 281474976710656) (L.length - 1) (n + b x / 281474976710656) (after t x) k)
    (branch (pack L 0) 0 0 0 L.length n t) (fun h k x hx => ?_) fun h k => ?_
  --> h : State U L n;  k x : ℕ;  hx : x < L.length
  --> ⊢ Falls U s debt (L.eraseIdx x) (n + walk_free (cover (L.eraseIdx x) (L.getD x 0))) k (few (b x % 281474976710656) (L.length - 1) (n + b x / 281474976710656) (after t x) k)
  · simp only [b, if_pos hx, h.drop_eq ok h5 hx, ← List.length_eraseIdx_of_lt hx]
    --> ⊢ Falls U s debt (L.eraseIdx x) … k (few (pack (L.eraseIdx x) 0) (L.eraseIdx x).length (n + walk_free (cover (L.eraseIdx x) (L.getD x 0))) (after t x) k)
    exact hd _ _ _ _ ((L.length_eraseIdx_le x).trans h5)
  --> h : State U L n;  k : ℕ
  --> ⊢ Mass (↑s * ↑k / 16 * 16 ^ L.length * gaps U (tiles L)) (branch (pack L 0) 0 0 0 L.length n t k)
  · have e k (hk : 5 ≤ k) := pack_zero (h5.trans hk)
    --> e : ∀ (k : ℕ), 5 ≤ k → pack L k = 0
    simpa only [e, Nat.reduceLeDiff] using hb L n t k h

theorem many_ok (hb : Branch U s branch) (hp : ∀ c n h k, Picks c (pick c n h k)) (after : ℕ → ℕ → ℕ) (hd : Down U s debt down) :
    Down U s debt fun a0 a1 a2 a3 c n h l u j d =>
      have k := 16 * min l 1152921504606846975 / n
      have e := pick c n h k u
      have x := e % 32
      if c = 0 ∧ u < k / 16 - debt then s else if x < c then
        down (if 1 < c then walk_erase a0 a1 (x - 0) else 0) (if 6 < c then walk_erase a1 a2 (x - 5) else 0)
          (if 11 < c then walk_erase a2 a3 (x - 10) else 0) (if 16 < c then walk_erase a3 0 (x - 15) else 0) (c - 1)
          (n + walk_free (walk_cover (walk_nth a0 a1 a2 a3 x) a0 a1 a2 a3 c - 19173961)) (after h x) k (e / 32) j d
      else if x = c then branch a0 a1 a2 a3 c n h k (e / 32) j d else 0 := by
  intro L n t l
  --> L : List ℕ;  n t l : ℕ
  --> ⊢ Falls U s debt L n l ((fun a0 a1 a2 a3 c n h l u j d => …) (pack L 0) (pack L 5) (pack L 10) (pack L 15) L.length n t l)
  let next a0 a1 a2 a3 c k x := down (if 1 < c then walk_erase a0 a1 (x - 0) else 0) (if 6 < c then walk_erase a1 a2 (x - 5) else 0)
    (if 11 < c then walk_erase a2 a3 (x - 10) else 0) (if 16 < c then walk_erase a3 0 (x - 15) else 0) (c - 1)
    (n + walk_free (walk_cover (walk_nth a0 a1 a2 a3 x) a0 a1 a2 a3 c - 19173961)) (after t x) k
  refine fall_ok ok (hp _ n t) l (next (pack L 0) (pack L 5) (pack L 10) (pack L 15) L.length)
    (branch (pack L 0) (pack L 5) (pack L 10) (pack L 15) L.length n t) (fun h k x hx => ?_) fun h k => hb L n t k h
  --> h : State U L n;  k x : ℕ;  hx : x < L.length
  --> ⊢ Falls U s debt (L.eraseIdx x) (n + walk_free (cover (L.eraseIdx x) (L.getD x 0))) k (next (pack L 0) (pack L 5) (pack L 10) (pack L 15) L.length k x)
  simpa only [next, h.pack_erase' hx, h.nth (hx.trans_le h.length), List.length_eraseIdx_of_lt hx, Nat.reduceAdd, pack_zero h.length,
    h.cover_eq ok (h.site _ (getD_mem hx)), cover_erase hx] using hd (L.eraseIdx x) _ (after t x) k

theorem Family.run_ok {top : Prop} (h : Family U L n w) (hm : Member U top s debt member) (e : top) (flow nodes : ℕ) :
    Runs U L n flow nodes s fun m e b j d =>
      have c := walk_count m
      have a0 := walk_first (pack L 0) (pack L 5) (pack L 10) m
      have a1 := if 5 < c then walk_first (pack L 0) (pack L 5) (pack L 10) (walk_skip m 5) else 0
      have a2 := if 10 < c then walk_first (pack L 0) (pack L 5) (pack L 10) (walk_skip m 10) else 0
      have n := n - walk_area a0 a1 a2 c
      member m a0 a1 a2 0 c n (if e < 9223372036854775808 then e else (e - 9223372036854775808) * n)
        (if nodes = 0 then 1 else flow * two (4 * (L.length - c))) (e / 9223372036854775808) b j d := by
  intro m x good
  --> m x : ℕ;  good : Good U L m
  --> ⊢ Bets (↑s * load U L n m x / ↑(if nodes = 0 then 1 else unit L flow m)) ((fun m e b j d => …) m x)
  simp only [h.found ok good, load, ← mul_assoc]
  have key k fine bare := (hm m _ _ k fine bare (h.state good)).1 e
  --> key : ∀ (k fine bare : ℕ), Bets (↑s * ↑k * payoff U (select L m) (n - area (select L m)) bare / ↑fine) (member m (pack (select L m) 0) (pack (select L m) 5) (pack (select L m) 10) (pack (select L m) 15) (select L m).length (n - area (select L m)) k fine bare)
  --> ⊢ (long)
  rw [pack_zero ((select_sublist L m).length_le.trans h.short)] at key
  --> key : ∀ (k fine bare : ℕ), Bets … (member m (pack (select L m) 0) (pack (select L m) 5) (pack (select L m) 10) 0 (select L m).length (n - area (select L m)) k fine bare)
  --> ⊢ (long)
  exact key (weighs x _) (if nodes = 0 then 1 else unit L flow m) _

end Walk

end

section -- Walk3.Member



/-! From the engine's states to a family. -/

namespace Walk

open Finset Engine Numerics RSA

variable {L : List ℕ} {j : ℕ → ℕ} {u0 u1 u2 u3 t0 t1 t2 t3 z r w c n : ℕ}

theorem Hit.mem (h : Hit (j 0) (j 1) (j 2) (j 3) z) (hz : OnBoard z) : pt z ∈ sites j := by
  have e k (hk : k < 4) : walk_word (j 0) (j 1) (j 2) (j 3) k = j k := by interval_cases k <;> rfl
  have hk : z % 2 + z / 64 % 2 * 2 < 4 := by omega
  rw [Hit, e _ hk, walk_cell, min_eq_right (le_trans (by decide) hz.2.2.1), one_mul, two64_eq, bxor_eq] at h
  --> h : j (z % 2 + z / 64 % 2 * 2) ^^^ 2 ^ ((z % 64 / 2 + z / 128 * 8 + 20) % 64) < j (z % 2 + z / 64 % 2 * 2)
  have key {a n : ℕ} (h : a ^^^ 2 ^ n < a) : a.testBit n := by
    refine by_contra fun e => h.not_ge (Nat.le_of_testBit fun i hi => ?_)
    --> e : ¬a.testBit n = true;  i : ℕ;  hi : a.testBit i = true  ⊢ (a ^^^ 2 ^ n).testBit i = true
    rw [Nat.testBit_xor, hi, Nat.testBit_two_pow_of_ne fun k : n = i => e (k ▸ hi)]
    --> ⊢ (true ^^ false) = true
    rfl
  replace h := (mem_sites hk).2 (cell_iff.2 ⟨_, key h, rfl, rfl⟩)
  --> h : point (z % 2 + z / 64 % 2 * 2) (↑… % 8) (↑((z % 64 / 2 + z / 128 * 8 + 20) % 64) / 8) ∈ sites j
  refine Set.mem_of_eq_of_mem ?_ h
  --> ⊢ pt z = point (z % 2 + z / 64 % 2 * 2) (↑((z % 64 / 2 + z / 128 * 8 + 20) % 64) % 8) (↑((z % 64 / 2 + z / 128 * 8 + 20) % 64) / 8)
  clear * - hz
  obtain ⟨x, hx⟩ := Nat.le.dest (Nat.div_le_div_right (c := 2) hz.1 : 12 ≤ z % 64 / 2)
  --> x : ℕ;  hx : 24 / 2 + x = z % 64 / 2
  obtain ⟨y, hy⟩ := Nat.le.dest (Nat.div_le_div_right (c := 128) hz.2.2.1 : 12 ≤ z / 128)
  --> y : ℕ;  hy : 1536 / 128 + y = z / 128
  unfold OnBoard at hz
  --> hz : 24 ≤ z % 64 ∧ z % 64 < 40 ∧ 1536 ≤ z ∧ z < 2560
  have : x < 8 ∧ y < 8 := by omega
  have h1 : z % 64 = 2 * (12 + x) + z % 2 := by rw [hx, ← Nat.mod_mul_right_mod z 2 32, Nat.div_add_mod]
  have h2 : z / 64 = 2 * (12 + y) + z / 64 % 2 := by rw [hy, ← Nat.div_div_eq_div_mul z 64 2, Nat.div_add_mod]
  have h3 := z.mod_lt two_pos
  --> h3 : z % 2 < 2
  generalize z % 2 = a, z / 64 % 2 = b at *
  --> a b : ℕ;  h1 : z % 64 = 2 * (12 + x) + a;  h2 : z / 64 = 2 * (12 + y) + b;  h3 : a < 2
  --> ⊢ pt z = point (a + b * 2) … …
  rw [pt_def, ← hx, ← hy, h1, h2]
  --> ⊢ (↑(2 * (12 + x) + a) - 24, ↑(2 * (12 + y) + b) - 24) = point (a + b * 2) (↑((24 / 2 + x + (1536 / 128 + y) * 8 + 20) % 64) % 8) (↑((24 / 2 + x + (1536 / 128 + y) * 8 + 20) % 64) / 8)
  clear * - this h3
  rw [show (12 + x + (12 + y) * 8 + 20) % 64 = x + 8 * y by omega]
  --> ⊢ (↑(2 * (12 + x) + a) - 24, ↑(2 * (12 + y) + b) - 24) = point (a + b * 2) (↑(x + 8 * y) % 8) (↑(x + 8 * y) / 8)
  exact congrArg₂ _ (by omega) (by omega)

theorem sites_card (h : Valid (board u0 u1 u2 u3) (sites j)) : (sites j).ncard ≤ pop (bxor (j 0) (bxor (j 1) (bxor (j 2) (j 3)))) := by
  have mem {k n : ℕ} (h : k < 4 ∧ (j k).testBit n) : point k (n % 8) (n / 8) ∈ sites j := (mem_sites h.1).2 (cell_iff.2 ⟨n, h.2, rfl, rfl⟩)
  have same {a b n : ℕ} (ha : a < 4 ∧ (j a).testBit n) (hb : b < 4 ∧ (j b).testBit n) : a = b := by
    have := h.packing _ (mem ha) _ (mem hb)
    --> this : Near (point a (↑n % 8) (↑n / 8)) (point b (↑n % 8) (↑n / 8)) → point a (↑n % 8) (↑n / 8) = point b (↑n % 8) (↑n / 8)
    generalize (n % 8 : ℤ) = x, (n / 8 : ℤ) = y at this
    --> x y : ℤ;  this : Near (point a x y) (point b x y) → point a x y = point b x y
    simp only [Near, point, Prod.ext_iff, add_right_inj] at this
    --> this : 2 * x + ↑a % 2 ≤ 2 * x + ↑b % 2 + 1 ∧ 2 * x + ↑b % 2 ≤ 2 * x + ↑a % 2 + 1 ∧ 2 * y + ↑a / 2 ≤ 2 * y + ↑b / 2 + 1 ∧ 2 * y + ↑b / 2 ≤ 2 * y + ↑a / 2 + 1 → ↑a % 2 = ↑b % 2 ∧ ↑a / 2 = ↑b / 2
    replace ha := And.intro ha.1 hb.1
    --> ha : a < 4 ∧ b < 4
    clear * - ha this
    specialize this (by clear this; /-> ⊢ 2 * x + ↑a % 2 ≤ 2 * x + ↑b % 2 + 1 ∧ 2 * x + ↑b % 2 ≤ 2 * x + ↑a % 2 + 1 ∧ 2 * y + ↑a / 2 ≤ 2 * y + ↑b / 2 + 1 ∧ 2 * y + ↑b / 2 ≤ 2 * y + ↑a / 2 + 1 -/ omega)
    --> this : ↑a % 2 = ↑b % 2 ∧ ↑a / 2 = ↑b / 2
    omega
  grw [pop_eq, ← card_image_le (f := fun n : ℕ => point (Classical.epsilon fun k => k < 4 ∧ (j k).testBit n) (n % 8) (n / 8)), ← Set.ncard_coe_finset]
  --> ⊢ (sites j).ncard ≤ (↑(image (fun n => point (Classical.epsilon fun k => k < 4 ∧ (j k).testBit n = true) (↑n % 8) (↑n / 8)) ({i ∈ range 64 | ….testBit i = true}))).ncard
  refine Set.ncard_le_ncard (fun p hp => ?_) (finite_toSet _)
  --> p : Pt;  hp : p ∈ sites j
  --> ⊢ p ∈ ↑(image (fun n => point (Classical.epsilon fun k => k < 4 ∧ (j k).testBit n = true) (↑n % 8) (↑n / 8)) ({i ∈ range 64 | (bxor (j 0) (bxor (j 1) (bxor (j 2) (j 3)))).testBit i = true}))
  obtain ⟨k, hk, x, y, rfl⟩ := exists_point p
  --> k : ℕ;  hk : k < 4;  x y : ℤ;  hp : point k x y ∈ sites j  ⊢ point k x y ∈ …
  obtain ⟨n, hn, rfl, rfl⟩ := cell_iff.1 ((mem_sites hk).1 hp)
  --> n : ℕ;  hn : (j k).testBit n = true;  hp : point k (↑n % 8) (↑n / 8) ∈ sites j
  --> ⊢ point k (↑n % 8) (↑n / 8) ∈ …
  refine mem_image.2 ⟨n, mem_filter.2 ⟨mem_range.2 ?_, ?_⟩, ?_⟩
  --> ⊢ n < 64
  · have : 2 * (n / 8 : ℤ) + k / 2 < 16 := (mem_board.1 (h.sub hp)).1.2.2.2
    omega
  --> ⊢ (bxor (j 0) (bxor (j 1) (bxor (j 2) (j 3)))).testBit n = true
  · have e a (ha : a < 4) : (j a).testBit n = (a == k) := Bool.eq_iff_iff.2 (.trans ⟨fun e => same ⟨ha, e⟩ ⟨hk, hn⟩, (· ▸ hn)⟩ beq_iff_eq.symm)
    simp only [bxor_eq, Nat.testBit_xor, e, Nat.reduceLT]
    --> ⊢ (0 == k ^^ (1 == k ^^ (2 == k ^^ 3 == k))) = true
    interval_cases k <;> rfl
  --> ⊢ … = point k (↑n % 8) (↑n / 8)
  · rw [same (Classical.epsilon_spec (p := fun k => k < 4 ∧ (j k).testBit n) ⟨k, hk, hn⟩) ⟨hk, hn⟩]

theorem Listed.member (h : Listed L) (hl : L.length ≤ 15) (hb : ∀ z ∈ L, OnBoard z) (hv : Valid (board u0 u1 u2 u3) (sites j))
    (e : w = walk_member (pack L 0) (pack L 5) (pack L 10) t3 (j 0) (j 1) (j 2) (j 3) r) (hw : w ≠ 0) :
    w / 65536 = r ∧ r < 281474976710656 ∧ w % 65536 < 2 ^ L.length ∧ tiles (select L (w % 65536)) = sites j := by
  simp only [walk_member, h.hits hl] at e
  --> e : w = if 0 < r ∧ r < 281474976710656 ∧ pop (bxor (j 0) (bxor (j 1) (bxor (j 2) (j 3)))) ≤ walk_count (maskOf (Hit (j 0) (j 1) (j 2) (j 3)) L) then maskOf (Hit (j 0) (j 1) (j 2) (j 3)) L + 65536 * r else 0
  obtain ⟨h1, h2⟩ := select_maskOf (Hit (j 0) (j 1) (j 2) (j 3)) L
  --> h1 : maskOf (Hit (j 0) (j 1) (j 2) (j 3)) L < 2 ^ L.length
  --> h2 : select L (maskOf (Hit (j 0) (j 1) (j 2) (j 3)) L) = List.filter (fun x => decide (Hit (j 0) (j 1) (j 2) (j 3) x)) L
  generalize maskOf (Hit (j 0) (j 1) (j 2) (j 3)) L = m at *
  --> m : ℕ;  e : w = if 0 < r ∧ r < 281474976710656 ∧ … ≤ walk_count m then m + 65536 * r else 0
  --> h1 : m < 2 ^ L.length
  --> h2 : select L m = List.filter (fun x => decide (Hit (j 0) (j 1) (j 2) (j 3) x)) L
  obtain ⟨⟨-, hr, hc⟩, e⟩ := (ite_eq_iff.1 e.symm).resolve_right (hw ·.2.symm)
  --> e : m + 65536 * r = w;  hr : r < 281474976710656
  --> hc : pop (bxor (j 0) (bxor (j 1) (bxor (j 2) (j 3)))) ≤ walk_count m
  obtain ⟨h0, rfl⟩ := (Nat.div_mod_unique (by decide)).2 ⟨e, h1.trans (Nat.pow_lt_pow_right one_lt_two (Nat.lt_succ_of_le hl))⟩
  --> h0 : w / 65536 = r
  --> e✝ : w = if 0 < r ∧ r < 281474976710656 ∧ pop (bxor (j 0) (bxor (j 1) (bxor (j 2) (j 3)))) ≤ walk_count (w % 65536) then w % 65536 + 65536 * r else 0
  --> h1 : w % 65536 < 2 ^ L.length
  --> h2 : select L (w % 65536) = List.filter (fun x => decide (Hit (j 0) (j 1) (j 2) (j 3) x)) L
  --> e : w % 65536 + 65536 * r = w
  --> hc : pop (bxor (j 0) (bxor (j 1) (bxor (j 2) (j 3)))) ≤ walk_count (w % 65536)
  refine ⟨h0, hr, h1, Set.eq_of_subset_of_ncard_le (Set.image_subset_iff.2 fun z hz => ?_) ?_ (hv.finite.subset hv.sub)⟩
  --> z : ℕ;  hz : z ∈ {z | z ∈ select L (w % 65536)}  ⊢ z ∈ pt ⁻¹' sites j
  · rw [Set.mem_ofPred, h2, List.mem_filter] at hz
    --> hz : z ∈ L ∧ decide (Hit (j 0) (j 1) (j 2) (j 3) z) = true
    exact Hit.mem (of_decide_eq_true hz.2) (hb z hz.1)
  --> ⊢ (sites j).ncard ≤ (tiles (select L (w % 65536))).ncard
  · rw [tiles, Set.ncard_image_of_injective _ pt_injective, ← List.coe_toFinset, Set.ncard_coe_finset,
      List.toFinset_card_of_nodup ((select_sublist ..).nodup h.nodup), ← count_eq hl h1]
    --> ⊢ (sites j).ncard ≤ walk_count (w % 65536)
    exact (sites_card hv).trans hc

theorem exists_family {j : ℕ → ℕ → ℕ} {r w : ℕ → ℕ} (hv : ∀ k < n, Valid (board u0 u1 u2 u3) (sites (j k)))
    (hw : (fun k => if k < n then walk_member t0 t1 t2 t3 (j k 0) (j k 1) (j k 2) (j k 3) (r k) else 0) = w)
    (e : walk_length t0 t1 t2 15 0 = c) (hz : z = pop u0 + pop u1 + pop u2 + pop u3) (hc : c ≤ 15) :
    ∃ L, Family (board u0 u1 u2 u3) L z w ∧ total (board u0 u1 u2 u3) L w ≤ ∑ k ∈ range n, r k * F (board u0 u1 u2 u3) (sites (j k)) ∧
      c = L.length ∧ t0 = pack L 0 ∧ t1 = pack L 5 ∧ t2 = pack L 10 := by
  obtain ⟨L, h, hb, hl, rfl, rfl, rfl, rfl⟩ := of_length le_rfl e hc
  --> L : List ℕ;  h : Listed L;  hb : ∀ z ∈ L, OnBoard z ∧ 0 < walk_rank z;  hl hc : L.length ≤ 15
  --> hw : (fun k => if k < n then walk_member (pack L 0) (pack L 5) (pack L 10) t3 (j k 0) (j k 1) (j k 2) (j k 3) (r k) else 0) = w
  --> e : walk_length (pack L 0) (pack L 5) (pack L 10) 15 0 = L.length
  --> ⊢ ∃ L_1, Family (board u0 u1 u2 u3) L_1 z w ∧ total (board u0 u1 u2 u3) L_1 w ≤ … ∧ L.length = L_1.length ∧ pack L 0 = pack L_1 0 ∧ pack L 5 = pack L_1 5 ∧ pack L 10 = pack L_1 10
  have lt {k} (e : w k ≠ 0) : k < n := (ite_ne_right_iff.1 ((congrFun hw k).trans_ne e)).1
  have key {k} (e : w k ≠ 0) := h.member hl (fun z e => (hb z e).1) (hv k (lt e)) ((congrFun hw k).symm.trans (if_pos (lt e))) e
  --> key : ∀ {k : ℕ}, w k ≠ 0 → w k / 65536 = r k ∧ r k < 281474976710656 ∧ w k % 65536 < 2 ^ L.length ∧ tiles (select L (w k % 65536)) = sites (j k)
  refine ⟨L, ⟨h, hl, hz ▸ board_card, fun k e => ?_⟩, ?_, rfl, rfl, rfl, rfl⟩
  --> k : ℕ;  e : w k ≠ 0  ⊢ w k / 65536 < 9223372036854775808 ∧ Good (board u0 u1 u2 u3) L (w k % 65536)
  · obtain ⟨h1, h2, h3, h4⟩ := key e
    --> h1 : w k / 65536 = r k;  h2 : r k < 281474976710656;  h3 : w k % 65536 < 2 ^ L.length
    --> h4 : tiles (select L (w k % 65536)) = sites (j k)
    exact ⟨h1.trans_lt (h2.trans (by decide)), h3, h4 ▸ hv k (lt e)⟩
  --> ⊢ total (board u0 u1 u2 u3) L w ≤ ∑ k ∈ range n, ↑(r k) * F (board u0 u1 u2 u3) (sites (j k))
  · rw [total, ← sum_filter_of_ne (p := (w · ≠ 0)) fun k _ e w0 => e (by simp [w0])]
    --> ⊢ ∑ x ∈ range 32 with w x ≠ 0, ↑(w x / 65536) * F (board u0 u1 u2 u3) (tiles (select L (w x % 65536))) ≤ …
    refine (sum_congr rfl fun k hk => ?_).trans_le (sum_le_sum_of_subset_of_nonneg (fun k hk => mem_range.2 (lt (mem_filter.1 hk).2))
      fun _ _ _ => mul_nonneg (Nat.cast_nonneg _) (F_nonneg ..))
    --> k : ℕ;  hk : k ∈ {x ∈ range 32 | w x ≠ 0}
    --> ⊢ ↑(w k / 65536) * F (board u0 u1 u2 u3) (tiles (select L (w k % 65536))) = …
    simp only [key (mem_filter.1 hk).2]

end Walk

end

section -- Walk3.Link6_12





/-! Written by exp/walk/walk3.py, from link3.txt. -/

namespace Walk

open Engine Numerics RSA

theorem block_spec (ok' : walk_ok = 1) (u0 u1 u2 u3 : ℕ) (w' : ℕ → ℕ) (fuel : ℕ) : fuel ≤ 36 → ∀ U' s0 s1 s2 s3 s4 s5 s6 s7 s8 s9 s10 s11 h0 h1 h2 h3 h4 h5,
    Shows U' (walk_base u0 u1 u2 u3) [s0, s1, s2, s3, s4, s5, s6, s7, s8, s9, s10, s11] → Blocks U' (fuel = 36) w' (walk_block u0 u1 u2 u3 (w' 0) (w' 1) (w' 2) (w' 3) (w' 4) (w' 5) (w' 6) (w' 7) (w' 8) (w' 9) (w' 10) (w' 11) (w' 12) (w' 13) (w' 14) (w' 15) (w' 16) (w' 17) (w' 18) (w' 19) (w' 20) (w' 21) (w' 22) (w' 23) (w' 24) (w' 25) (w' 26) (w' 27) (w' 28) (w' 29) (w' 30) (w' 31) fuel s0 s1 s2 s3 s4 s5 s6 s7 s8 s9 s10 s11 h0 h1 h2 h3 h4 h5) := by
  induction fuel using Nat.strong_induction_on with | _ fuel ih'
  intro fuel' U' s0 s1 s2 s3 s4 s5 s6 s7 s8 s9 s10 s11 h0 h1 h2 h3 h4 h5 shows' L' n0 stake0 k0 debt0
  refine (congrArg (Block U' L' n0 _ stake0 debt0 k0 w') (funext₃ (walk_block.eq_def u0 u1 u2 u3 (w' 0) (w' 1) (w' 2) (w' 3) (w' 4) (w' 5) (w' 6) (w' 7) (w' 8) (w' 9) (w' 10) (w' 11) (w' 12) (w' 13) (w' 14) (w' 15) (w' 16) (w' 17) (w' 18) (w' 19) (w' 20) (w' 21) (w' 22) (w' 23) (w' 24) (w' 25) (w' 26) (w' 27) (w' 28) (w' 29) (w' 30) (w' 31) fuel s0 s1 s2 s3 s4 s5 s6 s7 s8 s9 s10 s11 h0 h1 h2 h3 h4 h5
    (pack L' 0) (pack L' 5) (pack L' 10) (pack L' 15) L'.length n0 stake0 k0 debt0))).mpr ?_
  local_spec enter : fun f => ∀ h0 h1 h2 h3 h4 h5, Enter U' (f h0 h1 h2 h3 h4 h5)
  · exact fun h0 h1 h2 h3 h4 h5 => (enter_ok ok' (U := U') (w := w') fuel' (fun move => walk_block u0 u1 u2 u3 (w' 0) (w' 1) (w' 2) (w' 3) (w' 4) (w' 5) (w' 6) (w' 7) (w' 8) (w' 9) (w' 10) (w' 11) (w' 12) (w' 13) (w' 14) (w' 15) (w' 16) (w' 17) (w' 18) (w' 19) (w' 20) (w' 21) (w' 22) (w' 23) (w' 24) (w' 25) (w' 26) (w' 27) (w' 28) (w' 29) (w' 30) (w' 31) (fuel - 1) (s11 * 2097152 + move) s0 s1 s2 s3 s4 s5 s6 s7 s8 s9 s10 h0 h1 h2 h3 h4 h5)
      fun e y code hy hc => (ih' (fuel - 1) (Nat.sub_one_lt e) ((fuel.sub_le 1).trans fuel') (U' ∪ added y code)
        (s11 * 2097152 + (4096 * code + y)) s0 s1 s2 s3 s4 s5 s6 s7 s8 s9 s10 h0 h1 h2 h3 h4 h5 (Shows.push (S := [s0, s1, s2, s3, s4, s5, s6, s7, s8, s9, s10]) (s := s11) ok' shows' hy hc :) :) :)
  clear ih'
  local_spec given : Given w'
  · exact (given_ok w' k0 :)
  delta walk_block.main
  local_spec window : fun f => ∀ y, Inside y → Sees U' y (f y)
  · simpa only [patches, List.foldr] using shows'.2
  local_spec member : Member U' (fuel = 36) stake0 debt0
  · intro mask L' nz kz fine bare state'
    local_spec k1 : (· = walk_scale (kz * g) stake0 stake)
    · rfl
    local_spec debt : (· = if debt0 ≠ 0 then walk_scale (debt0 * g) stake0 stake + 1 else 0)
    · rfl
    local_spec branch : Branch U' stake
    · intro L' n h k state'
      local_spec quick : fun f => Chooses U' L' n window owed (sureMass L' stake min cut (k / 256)) fun u _ _ => f u
      · intro _
        local_spec visit : fun f => Visit U' L' n owed (sureMass L' stake min cut (k / 256)) fun y win w u _ _ => f y win w u
        · intro y win w inside' sees'
          local_spec play : fun f => Play U' L' (sureMass L' stake min cut (k / 256)) y w fun i code v n due u _ _ => f i code v n due u
          · intro i code v n1 due _
            skip_locals
            exact (quick_ok (L'.length + 1) n1 (k / 256) due (cut w i) stake lo :)
          exact (visit_ok ok' state' inside' sees' play' owed find_i :)
        exact (choose_ok ok' state' window' visit' find_y :)
      local_spec slow : Chooses U' L' n window owed (sureMass L' stake (· - ·) cut (k / 256) + fun y _ _ => restMass U' L' stake (k / 256) y)
      · local_spec sure : fun f => Chooses U' L' n window owed (sureMass L' stake (· - ·) cut (k / 256)) fun u _ _ => f u
        · intro _
          local_spec visit : fun f => Visit U' L' n owed (sureMass L' stake (· - ·) cut (k / 256)) fun y win w u _ _ => f y win w u
          · intro y win w inside' sees'
            local_spec play : fun f => Play U' L' (sureMass L' stake (· - ·) cut (k / 256)) y w fun i code v n due u _ _ => f i code v n due u
            · intro i code v n1 due _
              skip_locals
              exact (sure_ok (L'.length + 1) n1 (k / 256) due (cut w i) stake lo :)
            exact (visit_ok ok' state' inside' sees' play' owed find_i :)
          exact (choose_ok ok' state' window' visit' find_y :)
        local_spec unsure : Chooses U' L' n window owed fun y _ _ => restMass U' L' stake (k / 256) y
        · intro short'
          local_spec visit : Visit U' L' n owed fun y _ _ => restMass U' L' stake (k / 256) y
          · intro y win w inside' sees'
            local_spec play : Play U' L' (fun y _ _ => restMass U' L' stake (k / 256) y) y w
            · intro i code v n1 due child'
              skip_locals
              exact ((enter' next0 next1 next2 next3 next4 next5 child' short' stake (k / 256) due).shift lo :)
            exact (visit_ok ok' state' inside' sees' play' owed find_i :)
          exact (choose_ok ok' state' window' visit' find_y :)
        exact (sure'.either unsure' later :)
      exact (branch_ok ok' state' window' (quick'.either slow' early) :)
    local_spec remove : fun f => ∀ c n h k, Picks c (f c n h k)
    · intro c n h k
      skip_locals
      exact (remove_ok (c := c) find_m lo_m :)
    local_spec pick : fun f => ∀ c n h k, Picks c (f c n h k)
    · exact fun c n h k => ((remove' c n h k).pick (k / 16 - debt) :)
    have few' {f} := few_ok (few := f) (debt := debt) ok' branch' pick' after
    have many' {f} := many_ok (down := f) (debt := debt) ok' branch' pick' after
    local_spec down_6 : Few U' stake debt
    local_spec down_5 : Few U' stake debt
    local_spec down_4 : Few U' stake debt
    local_spec down_3 : Few U' stake debt
    local_spec down_2 : Few U' stake debt
    local_spec down_1 : Few U' stake debt
    local_spec down_0 : Few U' stake debt
    exact (few_zero ok' :)
    exact (few' down_0' :)
    exact (few' down_1' :)
    exact (few' down_2' :)
    exact (few' down_3' :)
    exact (few' down_4' :)
    exact (few' down_5' :)
    local_spec level_17 : Down U' stake debt
    local_spec down_17 : Down U' stake debt
    local_spec level_16 : Down U' stake debt
    local_spec down_16 : Down U' stake debt
    local_spec level_15 : Down U' stake debt
    local_spec down_15 : Down U' stake debt
    local_spec level_14 : Down U' stake debt
    local_spec down_14 : Down U' stake debt
    local_spec level_13 : Down U' stake debt
    … (13 more lines like those above)
    local_spec level_6 : Down U' stake debt
    exact (level_ok down_6' (down_zero ok') :)
    exact (many' level_6' :)
    exact (level_ok down_6' down_7' :)
    exact (many' level_7' :)
    exact (level_ok down_6' down_8' :)
    exact (many' level_8' :)
    exact (level_ok down_6' down_9' :)
    exact (many' level_9' :)
    exact (level_ok down_6' down_10' :)
    exact (many' level_10' :)
    … (12 more lines like those above)
    exact (level_ok down_6' down_17' :)
    local_spec start : Start U' L' nz stake debt k1 bare
    · exact (start_ok state' branch' level_17' h_top k1 bare :)
    local_spec wager : Bets (stake0 * kz * payoff U' L' nz bare / fine)
    · exact (wager_ok (start'.bets k1') (payoff_nonneg state'.valid nz bare) stake «end» fine :)
    local_spec copy : fun f => bare = 0 → stake ≠ 0 → Inner U' L' nz stake0 debt0 kz f
    · exact (start'.copy ok' state' k1' debt' :)
    exact (member_ok ok' state' wager' copy' fuel 36 len copies :)
  local_spec family : fun f => ∀ n, fuel = 36 → Family U' L' n w' → Bet (stake0 * total U' L' w') (f n)
  · intro size top' family'
    local_spec nodes : (· = if flow ≠ 0 ∧ L'.length ≤ 10 then two L'.length else 0)
    · rfl
    local_spec clocks : fun f => ∀ m, Good U' L' m → f m = size - area (select L' m)
    · exact fun m good' => by simp only [family'.found ok' good']
    local_spec split : Splits U' L' size w' flow
    · exact (family'.split_ok given' clocks' flow heavy :)
    have node' i := (walk_block.main.node.eq_def nodes split i).trans (congrArg _ (inflow_ten (walk_block.main.node nodes split) i).symm)
    local_spec run : Runs U' L' size flow nodes stake0
    · exact (family'.run_ok ok' member' top' flow nodes :)
    exact (family'.items_ok given' nodes' split' node' run' k0 :)
  exact (main_ok member' family' n0 k0 :)

theorem leaf_bet (ok' : walk_ok = 1) (u0 u1 u2 u3 t0 t1 t2 t3 n : ℕ) (w' : ℕ → ℕ) {m' : ℝ} (pos' : 0 ≤ m')
    (family' : ∀ {c z}, walk_length t0 t1 t2 15 0 = c → z = pop u0 + pop u1 + pop u2 + pop u3 → c ≤ 15 →
      ∃ L, Family (board u0 u1 u2 u3) L z w' ∧ total (board u0 u1 u2 u3) L w' ≤ m' ∧ c = L.length ∧ t0 = pack L 0 ∧ t1 = pack L 5 ∧ t2 = pack L 10) :
    Bet (RATE * m') (leaf u0 u1 u2 u3 t0 t1 t2 t3 n (w' 0) (w' 1) (w' 2) (w' 3) (w' 4) (w' 5) (w' 6) (w' 7) (w' 8) (w' 9) (w' 10) (w' 11) (w' 12) (w' 13) (w' 14) (w' 15) (w' 16) (w' 17) (w' 18) (w' 19) (w' 20) (w' 21) (w' 22) (w' 23) (w' 24) (w' 25) (w' 26) (w' 27) (w' 28) (w' 29) (w' 30) (w' 31)) := by
  delta leaf
  local_spec j : (walk_length t0 t1 t2 15 0 = ·)
  --> ⊢ walk_length t0 t1 t2 15 0 = walk_length t0 t1 t2 15 0
  · rfl
  --> j : ℕ;  j' : walk_length t0 t1 t2 15 0 = j  ⊢ (long)
  local_spec n0 : (· = pop u0 + pop u1 + pop u2 + pop u3)
  --> ⊢ pop u0 + pop u1 + pop u2 + pop u3 = pop u0 + pop u1 + pop u2 + pop u3
  · rfl
  --> n0 : ℕ;  n0' : n0 = pop u0 + pop u1 + pop u2 + pop u3  ⊢ (long)
  skip_locals
  --> UD VD WD XD YD ZD aE bE pg qg cE dE eE fE h0 h5 h1 h2 h3 h4 : ℕ
  --> ⊢ Bet (↑RATE * m') fun d0 => if j ≤ 15 then walk_block u0 u1 u2 u3 (w' 0) (w' 1) (w' 2) (w' 3) (w' 4) (w' 5) (w' 6) (w' 7) (w' 8) (w' 9) (w' 10) (w' 11) (w' 12) (w' 13) (w' 14) (w' 15) (w' 16) (w' 17) (w' 18) (w' 19) (w' 20) (w' 21) (w' 22) (w' 23) (w' 24) (w' 25) (w' 26) (w' 27) (w' 28) (w' 29) (w' 30) (w' 31) 36 0 0 0 0 0 0 0 0 0 0 0 0 h0 h1 h2 h3 h4 h5 t0 t1 t2 0 j n0 RATE n 0 0 0 d0 else 4611686018427387904
  refine .ite (fun short' => ?_) fun _ => .none (mul_nonneg (Nat.cast_nonneg _) pos')
  --> short' : j ≤ 15
  --> ⊢ Bet (↑RATE * m') (walk_block u0 u1 u2 u3 (w' 0) (w' 1) (w' 2) (w' 3) (w' 4) (w' 5) (w' 6) (w' 7) (w' 8) (w' 9) (w' 10) (w' 11) (w' 12) (w' 13) (w' 14) (w' 15) (w' 16) (w' 17) (w' 18) (w' 19) (w' 20) (w' 21) (w' 22) (w' 23) (w' 24) (w' 25) (w' 26) (w' 27) (w' 28) (w' 29) (w' 30) (w' 31) 36 0 0 0 0 0 0 0 0 0 0 0 0 h0 h1 h2 h3 h4 h5 t0 t1 t2 0 j n0 RATE n 0 0 0)
  obtain ⟨L', family', le', eq'⟩ := family' j' n0' short'
  --> L' : List ℕ;  family' : Family (board u0 u1 u2 u3) L' n0 w'
  --> le' : total (board u0 u1 u2 u3) L' w' ≤ m'
  --> eq' : j = L'.length ∧ t0 = pack L' 0 ∧ t1 = pack L' 5 ∧ t2 = pack L' 10
  rw [eq'.1, eq'.2.1, eq'.2.2.1, eq'.2.2.2]
  --> ⊢ Bet (↑RATE * m') (walk_block u0 u1 u2 u3 (w' 0) (w' 1) (w' 2) (w' 3) (w' 4) (w' 5) (w' 6) (w' 7) (w' 8) (w' 9) (w' 10) (w' 11) (w' 12) (w' 13) (w' 14) (w' 15) (w' 16) (w' 17) (w' 18) (w' 19) (w' 20) (w' 21) (w' 22) (w' 23) (w' 24) (w' 25) (w' 26) (w' 27) (w' 28) (w' 29) (w' 30) (w' 31) 36 0 0 0 0 0 0 0 0 0 0 0 0 h0 h1 h2 h3 h4 h5 (pack L' 0) (pack L' 5) (pack L' 10) 0 L'.length n0 RATE n 0 0 0)
  have bet' := (block_spec ok' u0 u1 u2 u3 w' 36 le_rfl _ 0 0 0 0 0 0 0 0 0 0 0 0 h0 h1 h2 h3 h4 h5 (shows_board 11) L' n0 RATE n 0).1 rfl family'
  rw [pack_zero family'.short] at bet'
  exact (bet'.mono (mul_le_mul_of_nonneg_left le' (Nat.cast_nonneg _)) :)

theorem _root_.Engine.leaf_spec (ok : walk_ok = 1) : FamilySpec RATE walk_member fun u0 u1 u2 u3 t0 t1 t2 t3 n w' => leaf u0 u1 u2 u3 t0 t1 t2 t3 n (w' 0) (w' 1) (w' 2) (w' 3) (w' 4) (w' 5) (w' 6) (w' 7) (w' 8) (w' 9) (w' 10) (w' 11) (w' 12) (w' 13) (w' 14) (w' 15) (w' 16) (w' 17) (w' 18) (w' 19) (w' 20) (w' 21) (w' 22) (w' 23) (w' 24) (w' 25) (w' 26) (w' 27) (w' 28) (w' 29) (w' 30) (w' 31) :=
  fun u0 u1 u2 u3 t0 t1 t2 t3 n j r h => leaf_bet ok u0 u1 u2 u3 t0 t1 t2 t3 n (fun k => if k < n then walk_member t0 t1 t2 t3 (j k 0) (j k 1) (j k 2) (j k 3) (r k) else 0)
    (Finset.sum_nonneg fun _ _ => mul_nonneg (Nat.cast_nonneg _) (F_nonneg ..)) (exists_family h rfl)

end Walk

end

theorem main : Facts → Lower (0.74793215124961) := by
  intro h
  --> h : Facts
  repeat obtain ⟨_, h⟩ : _ ∧ _ := h
  --> left✝⁷ : ∀ r < Numerics.rule_count, Numerics.rule_ok (r + 1) = 1
  --> left✝⁶ : Numerics.patch_X 0 = 0 ∧ Numerics.patch_K 0 = 0 ∧ Numerics.rule_size 0 = 1 ∧ Numerics.term_coef (Numerics.rule_term 0 0) = 256 ∧ Numerics.term_coef (Numerics.rule_term 0 1) = 255 ∧ Numerics.term_X (Numerics.rule_term 0 1) = 0 ∧ Numerics.term_K (Numerics.rule_term 0 1) = 16
  --> left✝⁵ : Numerics.base_word 0 0 = 771 ∧ Numerics.base_word 0 1 = 257 ∧ Numerics.base_word 0 2 = 3 ∧ Numerics.base_word 0 3 = 1 ∧ Numerics.base_word 0 4 = 0 ∧ Numerics.base_word 0 5 = 0 ∧ Numerics.base_word 0 6 = 0 ∧ Numerics.base_word 0 7 = 0
  --> left✝⁴ : ∀ e < Numerics.eq_count, Numerics.eq_ok e = 1
  --> left✝³ : 0 < Numerics.eq_count ∧ Numerics.eq_first 0 = 0 ∧ Numerics.item_first 0 = Numerics.eq_count ∧ Numerics.item_first (Numerics.eq_first Numerics.eq_count) = Numerics.occ_count
  --> left✝² : Numerics.walk_ok = 1;  left✝¹ : Numerics.eq_lambda 0 = 35184372088832
  --> left✝ : 1 / 10 ^ 9 < Chance.law.real {d | Passes d};  h : True
  exact Engine.lower ⟨‹_›, ‹_›, ‹_›, ‹_›, ‹_›⟩ (by apply Engine.leaf_spec <;> assumption) ‹_› ‹_›
```

## Numerical facts for the upper bound

The proof assumes some finite numerical facts, as the proposition `Facts`, with their definitions in the namespace `Numerics`. They were checked in ball arithmetic by a generated program, which isn't shown.

Some assertions are random. `Passes d` says that those hold for a draw `d` of independent uniform numbers, whose law is `Chance.law`. Of them, `Facts` says only that they hold with probability above 10⁻⁹.

## Proof for the upper bound

What is the same as in the lower bound's proof, or nearly so, is left out.

```lean
-- Left out here: 743 repetitive declarations (rule_entry, flip_x, flip_y, …, leaf_spec).

theorem main : Facts → Upper (0.74793215125985) := by
  intro h
  --> h : Facts
  repeat obtain ⟨_, h⟩ : _ ∧ _ := h
  --> left✝⁷ : ∀ r < Numerics.rule_count, Numerics.rule_ok (r + 1) = 1
  --> left✝⁶ : Numerics.patch_X 0 = 0 ∧ Numerics.patch_K 0 = 0 ∧ Numerics.rule_size 0 = 1 ∧ Numerics.term_coef (Numerics.rule_term 0 0) = 256 ∧ Numerics.term_coef (Numerics.rule_term 0 1) = 255 ∧ Numerics.term_X (Numerics.rule_term 0 1) = 0 ∧ Numerics.term_K (Numerics.rule_term 0 1) = 16
  --> left✝⁵ : Numerics.base_word 0 0 = 771 ∧ Numerics.base_word 0 1 = 257 ∧ Numerics.base_word 0 2 = 3 ∧ Numerics.base_word 0 3 = 1 ∧ Numerics.base_word 0 4 = 0 ∧ Numerics.base_word 0 5 = 0 ∧ Numerics.base_word 0 6 = 0 ∧ Numerics.base_word 0 7 = 0
  --> left✝⁴ : ∀ e < Numerics.eq_count, Numerics.eq_ok e = 1
  --> left✝³ : 0 < Numerics.eq_count ∧ Numerics.eq_first 0 = 0 ∧ Numerics.item_first 0 = Numerics.eq_count ∧ Numerics.item_first (Numerics.eq_first Numerics.eq_count) = Numerics.occ_count
  --> left✝² : Numerics.walk_ok = 1;  left✝¹ : Numerics.eq_lambda 0 = 35184372088833
  --> left✝ : 1 / 10 ^ 9 < Chance.law.real {d | Passes d};  h : True
  exact Engine.upper ⟨‹_›, ‹_›, ‹_›, ‹_›, ‹_›⟩ (by apply Engine.leaf_spec <;> assumption) ‹_› ‹_›
```
